# Two isomers of CH₂BeN: bounds proved in Lean

## Problem

I want rigorous lower and upper bounds on the ground-state energy of CH₂BeN at a geometry A minus that at a geometry B, in hartree. A is the radical CH₂BeN (SMILES [Be]=[C]N). B is the radical CH₂BeN (SMILES [BeH][N]=[CH]). The Hamiltonian is the nonrelativistic Coulomb one, with fixed point nuclei, and each energy includes their repulsion. The Lean file below gives their positions in bohr. Each energy is the infimum over states of every spin.

## Result

The exact value is between -1.91089 and 1.95441.

## The claim in Lean 4

```lean
import Mathlib

open MeasureTheory

abbrev Space := EuclideanSpace ℝ (Fin 3)

/-- `N` quantum particles: their masses, their potential energy, and a condition on their wave function. -/
structure Particles (N : ℕ) where
  mass : Fin N → ℝ
  potential : (Fin N → Space) → ℝ
  Allowed : ((Fin N → Space) → ℝ) → Prop

def Particles.IsState {N : ℕ} (S : Particles N) (ψ : (Fin N → Space) → ℝ) : Prop :=
  ContDiff ℝ (⊤ : ℕ∞) ψ ∧ HasCompactSupport ψ ∧ S.Allowed ψ ∧ ∫ x, ψ x ^ 2 = 1

noncomputable def kinetic {N : ℕ} (mass : Fin N → ℝ) (ψ : (Fin N → Space) → ℝ)
    (x : Fin N → Space) : ℝ :=
  ∑ i, ∑ k, fderiv ℝ ψ x (Pi.single i (EuclideanSpace.single k 1)) ^ 2 / (2 * mass i)

noncomputable def Particles.energy {N : ℕ} (S : Particles N) (ψ : (Fin N → Space) → ℝ) : ℝ :=
  ∫ x, (kinetic S.mass ψ x + S.potential x * ψ x ^ 2)

noncomputable def Particles.groundEnergy {N : ℕ} (S : Particles N) : ℝ :=
  sInf (S.energy '' {ψ | S.IsState ψ})

/-- The Pauli principle for electrons, of which the first `up` have spin up and the rest spin down. -/
def Pauli {N : ℕ} (up : ℕ) (ψ : (Fin N → Space) → ℝ) : Prop :=
  ∀ i j : Fin N, i ≠ j → (i.val < up ↔ j.val < up) → ∀ x, ψ (x ∘ Equiv.swap i j) = -ψ x

/-- The Coulomb energy of electrons at `x`, among nuclei given as (charge, position). -/
noncomputable def coulomb {N : ℕ} (nuclei : List (ℝ × Space)) (x : Fin N → Space) : ℝ :=
  ∑ i, ((∑ j ∈ Finset.Iio i, 1 / ‖x i - x j‖) - (nuclei.map fun n => n.1 / ‖x i - n.2‖).sum)

/-- The Coulomb repulsion of the nuclei, with each pair counted once. -/
noncomputable def nuclearRepulsion : List (ℝ × Space) → ℝ
  | [] => 0
  | n :: rest => (rest.map fun m => n.1 * m.1 / ‖n.2 - m.2‖).sum + nuclearRepulsion rest

/-- `N` electrons, `up` of them with spin up, among fixed nuclei. -/
noncomputable def molecule (N up : ℕ) (nuclei : List (ℝ × Space)) : Particles N where
  mass _ := 1
  potential x := coulomb nuclei x + nuclearRepulsion nuclei
  Allowed := Pauli up

/-- The same particles, with a further condition on their wave function. -/
def Particles.restrict {N : ℕ} (S : Particles N) (P : ((Fin N → Space) → ℝ) → Prop) : Particles N :=
  { S with Allowed := fun ψ => S.Allowed ψ ∧ P ψ }

/-- The same particles, with `V` added to their potential energy. -/
def Particles.perturb {N : ℕ} (S : Particles N) (V : (Fin N → Space) → ℝ) : Particles N :=
  { S with potential := fun x => S.potential x + V x }

/-- The energy levels, by the min-max principle. They are counted from 0, with multiplicity. -/
noncomputable def Particles.level {N : ℕ} (S : Particles N) (k : ℕ) : ℝ :=
  sInf {E | ∃ ψ : Fin (k + 1) → (Fin N → Space) → ℝ, ∀ c : Fin (k + 1) → ℝ, ∑ a, c a ^ 2 = 1 →
    S.IsState (∑ a, c a • ψ a) ∧ S.energy (∑ a, c a • ψ a) ≤ E}

noncomputable def mean {N : ℕ} (f ψ : (Fin N → Space) → ℝ) : ℝ :=
  ∫ x, f x * ψ x ^ 2

/-- The value of `A` in the ground state, or its least value if there are several: the lower limit of
`A ψ` as the energy of `ψ` tends to the lowest. -/
noncomputable def Particles.groundValue {N : ℕ} (S : Particles N) (A : ((Fin N → Space) → ℝ) → ℝ) : ℝ :=
  sSup {a | ∃ ε > 0, ∀ ψ, S.IsState ψ → S.energy ψ ≤ S.groundEnergy + ε → a ≤ A ψ}

noncomputable def geometryA : List (ℝ × Space) :=
  [(4, !₂[-3.638, -0.015, 0]), (6, !₂[-0.621, 0.024, 0]), (7, !₂[1.789, -0.006, 0]),
   (1, !₂[2.896, 1.6, 0]), (1, !₂[2.855, -1.64, 0])]

noncomputable def geometryB : List (ℝ × Space) :=
  [(4, !₂[-2.889, 0.032, 0]), (7, !₂[-0.037, 0.042, 0]), (6, !₂[2.243, -0.28, 0]),
   (1, !₂[-5.385, 0.062, 0]), (1, !₂[3.741, 1.197, 0])]

noncomputable def quantity : ℝ :=
  (molecule 19 10 geometryA).groundEnergy
    - (molecule 19 10 geometryB).groundEnergy

def Claim (bound : ℝ) : Prop :=
  bound ≤ quantity
```

## Numerical facts

These assertions were checked in ball arithmetic. The proof assumes them, as the proposition `Facts` about exact real numbers, with their definitions in the namespace `Numerics`. A body of `...` stands for an array in the certificate.

```python
# Left out here: 94 repetitive lines, which define qm_gauss_derivative, qm_gauss_coefficient, qm_boys_down, qm_hermite_coulomb, qm_expansion, qm_product, qm_overlap, qm_slopes, qm_triple, qm_oscillator, qm_cell, qm_below_gaussian and more.

@table(20, 11)
def hg1(t: Nat, i: Nat) -> Real:
    return qm_gauss_coefficient(t, t - i, 1)

@table(20)
def hg0(v: Nat) -> Real:
    return qm_gauss_coefficient(v, v // 2, 0)

cpi = pi

def kc_F(p: Real, q: Real, d: Real, n: Nat, L: Nat, top: Real) -> Real:
    w = p * q / (p + q)
    x = w * d
    return 2 * cpi ** 2 * sqrt(cpi / (p + q)) / (p * q) * ((-2 * w) ** n * qm_boys_down(n, L - n, x, exp(-x), top))

def kg_F(p: Real, w: Real, d: Real, n: Nat, a: Real) -> Real:
    v = w * a / (w + a)
    return sqrt(p * (cpi / (w + a))) ** 3 * ((-2 * v) ** n * exp(-v * d))

# The integer part of x, found bit by bit. No proof depends on it.
def flo(x: Real, n: Nat, lo: Nat, s: Nat) -> Nat:
    return lo if n == 0 else flo(x, n - 1, lo if x < lo + s else lo + s, s // 2)

# Four bases b: Cartesian Gaussians, sparse combinations of them, and orthonormal orbitals.
def pmx(i0: Nat) -> Nat: ...
def bNB(i0: Nat) -> Nat: ...
def bNO(i0: Nat) -> Nat: ...
def bM(i0: Nat) -> Nat: ...
def bn(i0: Nat) -> Nat: ...
def bse(i0: Nat, i1: Nat) -> Real: ...
def bsx0(i0: Nat, i1: Nat, i2: Nat) -> Real: ...
def bnu(i0: Nat, i1: Nat) -> Nat: ...
def bsh(i0: Nat, i1: Nat) -> Nat: ...
def bbl(i0: Nat, i1: Nat, i2: Nat) -> Nat: ...
def bcn(i0: Nat, i1: Nat) -> Nat: ...
def boi(i0: Nat, i1: Nat, i2: Nat) -> Nat: ...
def boc0(i0: Nat, i1: Nat, i2: Nat) -> Real: ...
def bpar(i0: Nat, i1: Nat) -> Nat: ...
def bC(i0: Nat, i1: Nat, i2: Nat) -> Real: ...
def nuZ(m: Nat, c: Nat) -> Real:
    return real(4) if c == 0 else (real(6) if m == 0 else real(7)) if c == 1 else (real(7) if m == 0 else real(6)) if c == 2 else real(1)
def nuI(m: Nat, c: Nat, d: Nat) -> Nat:
    return (((6362 if c == 0 else 9379 if c == 1 else 11789 if c == 2 else 12896 if c == 3 else 12855) if m == 0 else
        (7111 if c == 0 else 9963 if c == 1 else 12243 if c == 2 else 4615 if c == 3 else 13741)) if d == 0 else
        ((9985 if c == 0 else 10024 if c == 1 else 9994 if c == 2 else 11600 if c == 3 else 8360) if m == 0 else
        (10032 if c == 0 else 10042 if c == 1 else 9720 if c == 2 else 10062 if c == 3 else 11197)) if d == 1 else 10000)
@table(2, 5, 3)
def nuX(m: Nat, c: Nat, d: Nat) -> Real:
    return (real(nuI(m, c, d)) - 10000) / 1000
def nuE(m: Nat) -> Real:
    return sum(nuZ(m, a) * nuZ(m, b) / sqrt(sum((nuX(m, a, k) - nuX(m, b, k)) ** 2 for k in range(3))) for a in range(5) for b in range(a))
@table(4, pmx(9), 3)
def bsx(b: Nat, s: Nat, d: Nat) -> Real:
    return bsx0(b, s, d) if bnu(b, s) == 5 else nuX(b % 2, bnu(b, s), d)
def bov(b: Nat, a: Nat, c: Nat, d: Nat) -> Real:
    return qm_overlap(bse(b, bsh(b, a)), bsx(b, bsh(b, a), d), bbl(b, a, d), bse(b, bsh(b, c)), bsx(b, bsh(b, c), d), bbl(b, c, d))
def bsl(b: Nat, a: Nat, c: Nat, d: Nat) -> Real:
    return qm_slopes(bse(b, bsh(b, a)), bsx(b, bsh(b, a), d), bbl(b, a, d), bse(b, bsh(b, c)), bsx(b, bsh(b, c), d), bbl(b, c, d))
def bpr(b: Nat, a: Nat, c: Nat, d: Nat, t: Nat) -> Real:
    return qm_product(bse(b, bsh(b, a)), bsx(b, bsh(b, a), d), bbl(b, a, d), bse(b, bsh(b, c)), bsx(b, bsh(b, c), d), bbl(b, c, d), t)
def bPX(b: Nat, s: Nat, r: Nat, c: Nat, d: Nat) -> Real:
    return (bse(b, s) * bsx(b, s, d) + bse(b, r) * bsx(b, r, d)) / (bse(b, s) + bse(b, r)) - nuX(b % 2, c, d)
@table(4, pmx(0), pmx(0), 5, 9)
def bF(b: Nat, s: Nat, r: Nat, c: Nat, n: Nat) -> Real:
    return (-2 * (bse(b, s) + bse(b, r))) ** n * boys(n, (bse(b, s) + bse(b, r)) * (bPX(b, s, r, c, 0) ** 2 + bPX(b, s, r, c, 1) ** 2))
def bV1(b: Nat, a: Nat, e: Nat, c: Nat) -> Real:
    s = bsh(b, a)
    r = bsh(b, e)
    x = bPX(b, s, r, c, 0)
    y = bPX(b, s, r, c, 1)
    return 2 * cpi / (bse(b, s) + bse(b, r)) * sum(bpr(b, a, e, 0, t) * sum(bpr(b, a, e, 1, u) * sum(bpr(b, a, e, 2, v) * (hg0(v) * sum(hg1(t, i) * x ** (t - 2 * i) * sum(hg1(u, j) * y ** (u - 2 * j) * bF(b, s, r, c, t - i + (u - j) + v // 2) for j in range(u // 2 + 1)) for i in range(t // 2 + 1))) for v in range(bbl(b, a, 2) + bbl(b, e, 2) + 1)) for u in range(bbl(b, a, 1) + bbl(b, e, 1) + 1)) for t in range(bbl(b, a, 0) + bbl(b, e, 0) + 1))
def bon(b: Nat, a: Nat, c: Nat) -> Nat:
    return 1 if a < bM(b) and c <= a and bpar(b, a) == bpar(b, c) else 0
@table(4, pmx(1), pmx(1))
def bV0(b: Nat, a: Nat, e: Nat) -> Real:
    return sum(nuZ(b % 2, c) * bV1(b, a, e, c) for c in range(5)) if bon(b, a, e) == 1 else 0
def bV(b: Nat, a: Nat, c: Nat) -> Real:
    return bV0(b, a, c) if c <= a else bV0(b, c, a)
@table(4, pmx(1), pmx(1))
def bS(b: Nat, a: Nat, c: Nat) -> Real:
    return prod(bov(b, a, c, d) for d in range(3)) if a < bM(b) and c < bM(b) else 0
@table(4, pmx(1), pmx(1))
def bT(b: Nat, a: Nat, c: Nat) -> Real:
    return sum(prod(bsl(b, a, c, d) if d == k else bov(b, a, c, d) for d in range(3)) for k in range(3)) / 2 if a < bM(b) and c < bM(b) else 0
@table(4, pmx(2), pmx(2))
def bS1(b: Nat, p: Nat, q: Nat) -> Real:
    return sum(boc0(b, bNB(b) + p, k) * bS(b, boi(b, bNB(b) + p, k), boi(b, bNB(b) + q, l)) * boc0(b, bNB(b) + q, l) for k in range(bcn(b, bNB(b) + p)) for l in range(bcn(b, bNB(b) + q))) if p < bn(b) and q < bn(b) else 0
@table(4, pmx(2), pmx(2))
def bSC(b: Nat, p: Nat, i: Nat) -> Real:
    return sum(bS1(b, p, q) * bC(b, i, q) for q in range(bn(b)))
@table(4, pmx(2), pmx(2))
def bW(b: Nat, i: Nat, j: Nat) -> Real:
    return sum(bC(b, j, p) * bSC(b, p, i) for p in range(bn(b))) - sum(bW(b, k, j) * bW(b, k, i) / bW(b, k, k) for k in range(i))
@table(4, pmx(2), pmx(2))
def bU(b: Nat, i: Nat, p: Nat) -> Real:
    return (bC(b, i, p) - sum(bW(b, k, i) / sqrt(bW(b, k, k)) * bU(b, k, p) for k in range(i))) / sqrt(bW(b, i, i))
@table(4)
def bo2(b: Nat) -> Nat:
    return bNB(b) + bn(b)
@table(4, pmx(3), pmx(4))
def boc(b: Nat, o: Nat, k: Nat) -> Real:
    return bU(b, o - bo2(b), boi(b, o, k) - bNB(b)) if bo2(b) <= o and o < bo2(b) + bn(b) else boc0(b, o, k)
assert all(all(bpar(b, a) == bbl(b, a, 2) % 2 and bsx(b, bsh(b, a), 2) == 0 for a in range(bNB(b))) and all(bpar(b, o) < 2 and all(boi(b, o, k) < o and bpar(b, boi(b, o, k)) == bpar(b, o) for k in range(bcn(b, o))) for o in range(bNO(b))) for b in range(4))
assert all(bM(b) <= bNB(b) and bo2(b) + bn(b) <= bNO(b) and all(0 < bse(b, bsh(b, a)) for a in range(bM(b))) for b in range(4))
assert all(0 < bW(b, p, p) and all(boi(b, bNB(b) + p, k) < bM(b) for k in range(bcn(b, bNB(b) + p))) and all(bNB(b) <= boi(b, bo2(b) + p, k) and boi(b, bo2(b) + p, k) < bo2(b) for k in range(bcn(b, bo2(b) + p))) and all(sum(1 if boi(b, bo2(b) + p, k) - bNB(b) == j else 0 for k in range(bcn(b, bo2(b) + p))) == 1 or bU(b, p, j) == 0 for j in range(bn(b))) for b in range(4) for p in range(bn(b)))

# Six runs e of the two-electron integrals, each with two mirror classes c of densities.
def pNP(i0: Nat) -> Nat: ...
def ps1(i0: Nat, i1: Nat) -> Nat: ...
def ps2(i0: Nat, i1: Nat) -> Nat: ...
def psL(i0: Nat, i1: Nat) -> Nat: ...
def pNH(i0: Nat, i1: Nat) -> Nat: ...
def phs(i0: Nat, i1: Nat, i2: Nat) -> Nat: ...
def phl(i0: Nat, i1: Nat, i2: Nat, i3: Nat) -> Nat: ...
def pN(i0: Nat, i1: Nat, i2: Nat) -> Nat: ...
def ppa(i0: Nat, i1: Nat, i2: Nat, i3: Nat) -> Nat: ...
def ppb(i0: Nat, i1: Nat, i2: Nat, i3: Nat) -> Nat: ...
@table(6, pmx(5))
def ppp(e: Nat, s: Nat) -> Real:
    return bse(e % 4, ps1(e, s)) + bse(e % 4, ps2(e, s))
@table(6, pmx(5), 3)
def ppc(e: Nat, s: Nat, d: Nat) -> Real:
    return (bse(e % 4, ps1(e, s)) * bsx(e % 4, ps1(e, s), d) + bse(e % 4, ps2(e, s)) * bsx(e % 4, ps2(e, s), d)) / ppp(e, s)
def pdd(e: Nat, s: Nat, r: Nat) -> Real:
    return (ppc(e, s, 0) - ppc(e, r, 0)) ** 2 + (ppc(e, s, 1) - ppc(e, r, 1)) ** 2
def pns(e: Nat) -> Nat:
    return 4 if e < 4 else 1
def pll(e: Nat, c: Nat, i: Nat, d: Nat) -> Nat:
    return bbl(e % 4, ppa(e, c, 0, i), d) + bbl(e % 4, ppb(e, c, 0, i), d) + 1
@table(6, 2, pmx(6))
def pcnt(e: Nat, c: Nat, i: Nat) -> Nat:
    return pll(e, c, i, 0) * pll(e, c, i, 1) * pll(e, c, i, 2)
def ptm(e: Nat, c: Nat, i: Nat, k: Nat, d: Nat) -> Nat:
    return k // pll(e, c, i, 2) // pll(e, c, i, 1) if d == 0 else k // pll(e, c, i, 2) % pll(e, c, i, 1) if d == 1 else k % pll(e, c, i, 2)
@table(6, 2, pmx(6), 27)
def pcf(e: Nat, c: Nat, i: Nat, k: Nat) -> Real:
    return prod(bpr(e % 4, ppa(e, c, 0, i), ppb(e, c, 0, i), d, ptm(e, c, i, k, d)) for d in range(3)) if k < pcnt(e, c, i) else 0
# Binary searches, whose results are checked below.
def phk(s: Nat, r: Nat, t: Nat, u: Nat, v: Nat) -> Nat:
    return (((s * 1000 + r) * 10 + t) * 10 + u) * 10 + v
def ppk(a: Nat, b: Nat) -> Nat:
    return max(a, b) * 10000 + min(a, b)
def pkey(e: Nat, c: Nat, s: Nat, i: Nat) -> Nat:
    return ppk(ppa(e, c, s, i), ppb(e, c, s, i)) if s < 5 else phk(ps1(e, phs(e, c, i)), ps2(e, phs(e, c, i)), phl(e, c, i, 0), phl(e, c, i, 1), phl(e, c, i, 2))
def pfind(n: Nat, e: Nat, c: Nat, s: Nat, top: Nat, key: Nat, lo: Nat, st: Nat) -> Nat:
    return lo if n == 0 else pfind(n - 1, e, c, s, top, key, lo + st if lo + st < top and pkey(e, c, s, lo + st) <= key else lo, st // 2)
def pid(e: Nat, c: Nat, s: Nat, a: Nat, b: Nat) -> Nat:
    return pfind(15, e, c, s, pN(e, c, s), ppk(a, b), 0, 16384)
def pih(e: Nat, c: Nat, i: Nat, k: Nat) -> Nat:
    key = phk(bsh(e % 4, ppa(e, c, 0, i)), bsh(e % 4, ppb(e, c, 0, i)), ptm(e, c, i, k, 0), ptm(e, c, i, k, 1), ptm(e, c, i, k, 2))
    h = pfind(15, e, c, 5, pNH(e, c), key, 0, 16384)
    odd = sum(1 if (pll(e, c, i, d) + ptm(e, c, i, k, d)) % 2 == 0 and bsx(e % 4, bsh(e % 4, ppa(e, c, 0, i)), d) == bsx(e % 4, bsh(e % 4, ppb(e, c, 0, i)), d) else 0 for d in range(3))
    return h + 1 if odd == 0 else 0
@table(6, 2, pmx(6), 27)
def pix(e: Nat, c: Nat, i: Nat, k: Nat) -> Nat:
    return pih(e, c, i, k) if k < pcnt(e, c, i) else 0
@table(6, 2, 4, pmx(7), pmx(4))
def pjx(e: Nat, c: Nat, s: Nat, i: Nat, k: Nat) -> Nat:
    return pid(e, c, s, ppa(e, c, s + 1, i), boi(e % 4, ppb(e, c, s + 1, i), k)) if i < pN(e, c, s + 1) and k < bcn(e % 4, ppb(e, c, s + 1, i)) else 0
assert all(0 < ppp(e, s) and ppc(e, s, 2) == 0 for e in range(6) for s in range(pNP(e)))
assert all(phs(e, c, h) < pNP(e) and phl(e, c, h, 2) % 2 == c and phl(e, c, h, 0) + phl(e, c, h, 1) + phl(e, c, h, 2) <= psL(e, phs(e, c, h)) for e in range(6) for c in range(2) for h in range(pNH(e, c)))
assert all(ppa(e, c, 0, i) < bNB(e % 4) and ppb(e, c, 0, i) < bNB(e % 4) and all(pcf(e, c, i, k) == 0 if pix(e, c, i, k) == 0 else pix(e, c, i, k) - 1 < pNH(e, c) and ps1(e, phs(e, c, pix(e, c, i, k) - 1)) == bsh(e % 4, ppa(e, c, 0, i)) and ps2(e, phs(e, c, pix(e, c, i, k) - 1)) == bsh(e % 4, ppb(e, c, 0, i)) and all(phl(e, c, pix(e, c, i, k) - 1, d) == ptm(e, c, i, k, d) for d in range(3)) for k in range(pcnt(e, c, i))) for e in range(6) for c in range(2) for i in range(pN(e, c, 0)))
assert all(0 < bse(e % 4, bsh(e % 4, ppa(e, c, 0, i))) + bse(e % 4, bsh(e % 4, ppb(e, c, 0, i))) for e in range(6) for c in range(2) for i in range(pN(e, c, 0)))
assert all(bNB(e % 4) <= ppb(e, c, s + 1, i) and ppb(e, c, s + 1, i) < bNO(e % 4) and all(pjx(e, c, s, i, k) < pN(e, c, s) and (ppa(e, c, s, pjx(e, c, s, i, k)) == ppa(e, c, s + 1, i) and ppb(e, c, s, pjx(e, c, s, i, k)) == boi(e % 4, ppb(e, c, s + 1, i), k) or ppb(e, c, s, pjx(e, c, s, i, k)) == ppa(e, c, s + 1, i) and ppa(e, c, s, pjx(e, c, s, i, k)) == boi(e % 4, ppb(e, c, s + 1, i), k)) for k in range(bcn(e % 4, ppb(e, c, s + 1, i)))) for e in range(6) for c in range(2) for s in range(pns(e)) for i in range(pN(e, c, s + 1)))
@table(4, pmx(2), pmx(2))
def pcl(e: Nat, p: Nat, q: Nat) -> Nat:
    return (bpar(e, bo2(e) + p) + bpar(e, bo2(e) + q)) % 2
@table(4, pmx(2), pmx(2))
def pmo(e: Nat, p: Nat, q: Nat) -> Nat:
    return pid(e, pcl(e, p, q), 4, bo2(e) + p, bo2(e) + q)
def phas(e: Nat, c: Nat, s: Nat, i: Nat, p: Nat, q: Nat) -> Nat:
    return 1 if i < pN(e, c, s) and (ppa(e, c, s, i) == p and ppb(e, c, s, i) == q or ppb(e, c, s, i) == p and ppa(e, c, s, i) == q) else 0
assert all(phas(e, pcl(e, p, q), 4, pmo(e, p, q), bo2(e) + p, bo2(e) + q) == 1 for e in range(4) for p in range(bn(e)) for q in range(bn(e)))

# Signed products of 16-bit and 32-bit digits, packed in words.
def sp16(a: Nat, b: Nat) -> Nat:
    return a * b + (65536 - a) * (65536 - b)
def sp32(a: Nat, b: Nat) -> Nat:
    return a * b + (65536 - a) * (4294967296 - b)
def w44(x: Nat, y: Nat) -> Nat:
    return sp16(x % 65536, y % 65536) + sp16(x // 65536 % 65536, y // 65536 % 65536) + sp16(x // 4294967296 % 65536, y // 4294967296 % 65536) + sp16(x // 281474976710656 % 65536, y // 281474976710656 % 65536)
def w42(x: Nat, y: Nat, z: Nat) -> Nat:
    return sp32(x % 65536, y % 4294967296) + sp32(x // 65536 % 65536, y // 4294967296 % 4294967296) + sp32(x // 4294967296 % 65536, z % 4294967296) + sp32(x // 281474976710656 % 65536, z // 4294967296 % 4294967296)
def dg16(x: Nat, k: Nat) -> Nat:
    return x // (1 if k % 4 == 0 else 65536 if k % 4 == 1 else 4294967296 if k % 4 == 2 else 281474976710656) % 65536
def dg32(x: Nat, k: Nat) -> Nat:
    return x // (1 if k % 2 == 0 else 4294967296) % 4294967296

# The trial state: a determinant and its double excitations. Spin orbital p is orbital p // 2 with spin p % 2.
def tK(i0: Nat) -> Nat: ...
def tN(i0: Nat, i1: Nat) -> Nat: ...
def tP(i0: Nat, i1: Nat, i2: Nat) -> Nat: ...
def tQ(i0: Nat, i1: Nat, i2: Nat) -> Nat: ...
def tbk(i0: Nat, i1: Nat, i2: Nat) -> Nat: ...
def tpl(i0: Nat, i1: Nat, i2: Nat) -> Nat: ...
def trb(i0: Nat, i1: Nat, i2: Nat) -> Nat: ...
def tro(i0: Nat, i1: Nat, i2: Nat) -> Nat: ...
def twr(i0: Nat) -> Nat: ...
def tam(i0: Nat, i1: Nat) -> Nat: ...
def tof(i0: Nat, i1: Nat, i2: Nat) -> Nat: ...
def tc0(i0: Nat) -> Real: ...
@table(2)
def tM(m: Nat) -> Nat:
    return 2 * bn(m + 2)
def tamp(m: Nat, p: Nat, q: Nat, u: Nat, v: Nat) -> Nat:
    i = min(min(p, q), min(u, v))
    a = max(max(p, q), max(u, v))
    x = max(min(p, q), min(u, v))
    y = min(max(p, q), max(u, v))
    odd = ((1 if q < p else 0) + (1 if u < p else 0) + (1 if v < p else 0) + (1 if u < q else 0) + (1 if v < q else 0) + (1 if v < u else 0)) % 2
    t = 32768 if p == q or p == u or p == v or q == u or q == v or u == v else tam(m, tof(m, min(x, y), i) + tpl(m, a, max(x, y))) - 128
    return t if odd == 0 else 65536 - t
@table(pmx(23))
def tW(w: Nat) -> Nat:
    m = twr(w) % 2
    p = twr(w) // 400
    q = twr(w) // 2 % 200
    b = trb(m, p, q)
    k = 4 * (w - tro(m, p, q))
    return sum((tamp(m, p, q, tP(m, b, k + t), tQ(m, b, k + t)) if k + t < tN(m, b) else 32768) * 65536 ** t for t in range(4))
def tdg(m: Nat, p: Nat, q: Nat, k: Nat) -> Nat:
    return dg16(tW(tro(m, p, q) + k // 4), k)
def tD(m: Nat, p: Nat, q: Nat, u: Nat, v: Nat) -> Nat:
    return tdg(m, p, q, tpl(m, u, v)) if tbk(m, u, v) == trb(m, p, q) else 32768
def tch(s: Nat, p: Nat) -> Nat:
    return 1 if p % 2 != s else 0 if p < 19 else 2
def tok(m: Nat, p: Nat, q: Nat, u: Nat, v: Nat) -> Nat:
    return 1 if tD(m, p, q, u, v) + tD(m, q, p, u, v) == 65536 and tD(m, p, q, u, v) + tD(m, p, u, q, v) == 65536 and tD(m, p, q, u, v) + tD(m, p, q, v, u) == 65536 and tch(0, p) + tch(0, q) + tch(0, u) + tch(0, v) == 4 and tch(1, p) + tch(1, q) + tch(1, u) + tch(1, v) == 4 else 0
assert all(19 <= tM(m) and all(tbk(m, p, q) < tK(m) and tpl(m, p, q) < tN(m, tbk(m, p, q)) and tP(m, tbk(m, p, q), tpl(m, p, q)) == p and tQ(m, tbk(m, p, q), tpl(m, p, q)) == q for p in range(tM(m)) for q in range(tM(m))) and all(tP(m, c, i) < tM(m) and tQ(m, c, i) < tM(m) and tbk(m, tP(m, c, i), tQ(m, c, i)) == c and tpl(m, tP(m, c, i), tQ(m, c, i)) == i for c in range(tK(m)) for i in range(tN(m, c))) for m in range(2))
assert all(trb(m, p, q) < tK(m) and all(tok(m, p, q, tP(m, trb(m, p, q), k), tQ(m, trb(m, p, q), k)) == 1 if k < tN(m, trb(m, p, q)) else tdg(m, p, q, k) == 32768 for k in range(4 * (tN(m, trb(m, p, q)) // 4 + 1))) for m in range(2) for p in range(tM(m)) for q in range(tM(m)))
def tdot(a: Nat, b: Nat, n: Nat) -> Real:
    return (real(sum(w44(tW(a + w), tW(b + w)) for w in range(n))) - 8589934592 * n) * 0.25
def tG2(m: Nat, p: Nat, q: Nat, r: Nat, s: Nat) -> Real:
    return tdot(tro(m, p, q), tro(m, r, s), tN(m, trb(m, p, q)) // 4 + 1) if trb(m, r, s) == trb(m, p, q) else 0
@table(2, tM(0), tM(0))
def tG1(m: Nat, p: Nat, q: Nat) -> Real:
    return sum(tG2(m, p, r, q, r) for r in range(tM(m))) / 3
@table(2)
def tG0(m: Nat) -> Real:
    return tc0(m) ** 2 + sum(tG1(m, p, p) for p in range(tM(m))) / 4
def tk(p: Nat, q: Nat) -> Real:
    return real(1) if p == q else 0
def tX(m: Nat, i: Nat, a: Nat, j: Nat, b: Nat) -> Real:
    return tk(i, j) * tG1(m, a, b) - tG2(m, a, j, b, i)
def tg(m: Nat, p: Nat, q: Nat) -> Real:
    return (tk(p, q) * tG0(m) - tG1(m, q, p) if q < 19 else 0) if p < 19 else 0 if q < 19 else tG1(m, p, q)
def tG(m: Nat, p: Nat, r: Nat, q: Nat, s: Nat) -> Real:
    return ((((
        (tk(r, s) * tk(p, q) - tk(r, q) * tk(s, p)) * tG0(m) - tk(r, s) * tG1(m, q, p) - tk(p, q) * tG1(m, s, r) + tk(r, q) * tG1(m, s, p) + tk(s, p) * tG1(m, q, r) + tG2(m, s, q, r, p) if s < 19 else 0) if q < 19 else
        (0 if s < 19 else tc0(m) * (real(tD(m, q, s, r, p)) - 32768))) if r < 19 else
        ((0 if s < 19 else tX(m, p, r, q, s)) if q < 19 else (-tX(m, p, r, s, q) if s < 19 else 0))) if p < 19 else
        (((0 if s < 19 else -tX(m, r, p, q, s)) if q < 19 else (tX(m, r, p, s, q) if s < 19 else 0)) if r < 19 else
        ((tc0(m) * (real(tD(m, p, r, s, q)) - 32768) if s < 19 else 0) if q < 19 else (0 if s < 19 else tG2(m, p, r, q, s)))))
def th0(b: Nat, p: Nat, q: Nat) -> Real:
    return sum(boc0(b, bNB(b) + p, k) * (bT(b, boi(b, bNB(b) + p, k), boi(b, bNB(b) + q, l)) - bV(b, boi(b, bNB(b) + p, k), boi(b, bNB(b) + q, l))) * boc0(b, bNB(b) + q, l) for k in range(bcn(b, bNB(b) + p)) for l in range(bcn(b, bNB(b) + q)))
@table(2, bn(2), bn(2))
def th1(m: Nat, p: Nat, q: Nat) -> Real:
    return th0(m + 2, p, q)
@table(2, bn(2), bn(2))
def th(m: Nat, i: Nat, j: Nat) -> Real:
    return sum(bU(m + 2, i, p) * sum(th1(m, p, q) * bU(m + 2, j, q) for q in range(bn(m + 2))) for p in range(bn(m + 2)))
def ttwo(m: Nat, e: Nat) -> Real:
    @table(pNP(e), pNP(e))
    def top(s: Nat, r: Nat) -> Real:
        return boys(psL(e, s) + psL(e, r), ppp(e, s) * ppp(e, r) / (ppp(e, s) + ppp(e, r)) * pdd(e, s, r)) if r <= s else 0
    @table(pNP(e), pNP(e), 13)
    def F(s: Nat, r: Nat, n: Nat) -> Real:
        return kc_F(ppp(e, s), ppp(e, r), pdd(e, s, r), n, psL(e, s) + psL(e, r), top(s, r)) if r <= s and n <= psL(e, s) + psL(e, r) else 0
    def cer0(h: Nat, g: Nat) -> Real:
        s = phs(e, 0, h)
        r = phs(e, 0, g)
        t = phl(e, 0, h, 0) + phl(e, 0, g, 0)
        u = phl(e, 0, h, 1) + phl(e, 0, g, 1)
        v = phl(e, 0, h, 2) + phl(e, 0, g, 2)
        x = ppc(e, s, 0) - ppc(e, r, 0)
        y = ppc(e, s, 1) - ppc(e, r, 1)
        z = hg0(v) * sum(hg1(t, i) * x ** (t - 2 * i) * sum(hg1(u, j) * y ** (u - 2 * j) * F(s, r, t - i + (u - j) + v // 2) for j in range(u // 2 + 1)) for i in range(t // 2 + 1))
        return z if (phl(e, 0, g, 0) + phl(e, 0, g, 1) + phl(e, 0, g, 2)) % 2 == 0 else -z
    def cer2(h: Nat, g: Nat) -> Real:
        return cer0(h, g) if phs(e, 0, g) <= phs(e, 0, h) else cer0(g, h)
    @table(pNH(e, 0), pNH(e, 0) // 2 + 1)
    def cer1(h: Nat, i: Nat) -> Real:
        return cer2(h, h - i if i <= h else h + pNH(e, 0) - i)
    def cer3(h: Nat, g: Nat) -> Real:
        return cer1(h, h - g) if 2 * (h - g) <= pNH(e, 0) else cer1(g, pNH(e, 0) - (h - g))
    def cer(h: Nat, g: Nat) -> Real:
        return cer3(max(h, g), min(h, g))
    @table(pNH(e, 0), pN(e, 0, 0))
    def cea0(h: Nat, i: Nat) -> Real:
        return sum(0 if pix(e, 0, i, k) == 0 else pcf(e, 0, i, k) * cer(h, pix(e, 0, i, k) - 1) for k in range(pcnt(e, 0, i)))
    @table(pNH(e, 0), pN(e, 0, 1))
    def cea1(h: Nat, i: Nat) -> Real:
        return sum(boc(e % 4, ppb(e, 0, 0 + 1, i), k) * cea0(h, pjx(e, 0, 0, i, k)) for k in range(bcn(e % 4, ppb(e, 0, 0 + 1, i))))
    @table(pNH(e, 0), pN(e, 0, 2))
    def cea2(h: Nat, i: Nat) -> Real:
        return sum(boc(e % 4, ppb(e, 0, 1 + 1, i), k) * cea1(h, pjx(e, 0, 1, i, k)) for k in range(bcn(e % 4, ppb(e, 0, 1 + 1, i))))
    @table(pN(e, 0, 2), pN(e, 0, 0))
    def ceb0(h: Nat, i: Nat) -> Real:
        return sum(0 if pix(e, 0, i, k) == 0 else pcf(e, 0, i, k) * cea2(pix(e, 0, i, k) - 1, h) for k in range(pcnt(e, 0, i)))
    @table(pN(e, 0, 2), pN(e, 0, 1))
    def ceb1(h: Nat, i: Nat) -> Real:
        return sum(boc(e % 4, ppb(e, 0, 0 + 1, i), k) * ceb0(h, pjx(e, 0, 0, i, k)) for k in range(bcn(e % 4, ppb(e, 0, 0 + 1, i))))
    @table(pN(e, 0, 2), pN(e, 0, 2))
    def ceb2(h: Nat, i: Nat) -> Real:
        return sum(boc(e % 4, ppb(e, 0, 1 + 1, i), k) * ceb1(h, pjx(e, 0, 1, i, k)) for k in range(bcn(e % 4, ppb(e, 0, 1 + 1, i))))
    @table(pN(e, 0, 2), pN(e, 0, 3))
    def ceb3(h: Nat, i: Nat) -> Real:
        return sum(boc(e % 4, ppb(e, 0, 2 + 1, i), k) * ceb2(h, pjx(e, 0, 2, i, k)) for k in range(bcn(e % 4, ppb(e, 0, 2 + 1, i))))
    @table(pN(e, 0, 2), pN(e, 0, 4))
    def ceb4(h: Nat, i: Nat) -> Real:
        return sum(boc(e % 4, ppb(e, 0, 3 + 1, i), k) * ceb3(h, pjx(e, 0, 3, i, k)) for k in range(bcn(e % 4, ppb(e, 0, 3 + 1, i))))
    @table(pN(e, 0, 4), pN(e, 0, 3))
    def cec3(h: Nat, i: Nat) -> Real:
        return sum(boc(e % 4, ppb(e, 0, 2 + 1, i), k) * ceb4(pjx(e, 0, 2, i, k), h) for k in range(bcn(e % 4, ppb(e, 0, 2 + 1, i))))
    @table(pN(e, 0, 4), pN(e, 0, 4))
    def cez(h: Nat, i: Nat) -> Real:
        return sum(boc(e % 4, ppb(e, 0, 3 + 1, i), k) * cec3(h, pjx(e, 0, 3, i, k)) for k in range(bcn(e % 4, ppb(e, 0, 3 + 1, i))))
    def cor0(h: Nat, g: Nat) -> Real:
        s = phs(e, 1, h)
        r = phs(e, 1, g)
        t = phl(e, 1, h, 0) + phl(e, 1, g, 0)
        u = phl(e, 1, h, 1) + phl(e, 1, g, 1)
        v = phl(e, 1, h, 2) + phl(e, 1, g, 2)
        x = ppc(e, s, 0) - ppc(e, r, 0)
        y = ppc(e, s, 1) - ppc(e, r, 1)
        z = hg0(v) * sum(hg1(t, i) * x ** (t - 2 * i) * sum(hg1(u, j) * y ** (u - 2 * j) * F(s, r, t - i + (u - j) + v // 2) for j in range(u // 2 + 1)) for i in range(t // 2 + 1))
        return z if (phl(e, 1, g, 0) + phl(e, 1, g, 1) + phl(e, 1, g, 2)) % 2 == 0 else -z
    def cor2(h: Nat, g: Nat) -> Real:
        return cor0(h, g) if phs(e, 1, g) <= phs(e, 1, h) else cor0(g, h)
    @table(pNH(e, 1), pNH(e, 1) // 2 + 1)
    def cor1(h: Nat, i: Nat) -> Real:
        return cor2(h, h - i if i <= h else h + pNH(e, 1) - i)
    def cor3(h: Nat, g: Nat) -> Real:
        return cor1(h, h - g) if 2 * (h - g) <= pNH(e, 1) else cor1(g, pNH(e, 1) - (h - g))
    def cor(h: Nat, g: Nat) -> Real:
        return cor3(max(h, g), min(h, g))
    @table(pNH(e, 1), pN(e, 1, 0))
    def coa0(h: Nat, i: Nat) -> Real:
        return sum(0 if pix(e, 1, i, k) == 0 else pcf(e, 1, i, k) * cor(h, pix(e, 1, i, k) - 1) for k in range(pcnt(e, 1, i)))
    @table(pNH(e, 1), pN(e, 1, 1))
    def coa1(h: Nat, i: Nat) -> Real:
        return sum(boc(e % 4, ppb(e, 1, 0 + 1, i), k) * coa0(h, pjx(e, 1, 0, i, k)) for k in range(bcn(e % 4, ppb(e, 1, 0 + 1, i))))
    @table(pNH(e, 1), pN(e, 1, 2))
    def coa2(h: Nat, i: Nat) -> Real:
        return sum(boc(e % 4, ppb(e, 1, 1 + 1, i), k) * coa1(h, pjx(e, 1, 1, i, k)) for k in range(bcn(e % 4, ppb(e, 1, 1 + 1, i))))
    @table(pN(e, 1, 2), pN(e, 1, 0))
    def cob0(h: Nat, i: Nat) -> Real:
        return sum(0 if pix(e, 1, i, k) == 0 else pcf(e, 1, i, k) * coa2(pix(e, 1, i, k) - 1, h) for k in range(pcnt(e, 1, i)))
    @table(pN(e, 1, 2), pN(e, 1, 1))
    def cob1(h: Nat, i: Nat) -> Real:
        return sum(boc(e % 4, ppb(e, 1, 0 + 1, i), k) * cob0(h, pjx(e, 1, 0, i, k)) for k in range(bcn(e % 4, ppb(e, 1, 0 + 1, i))))
    @table(pN(e, 1, 2), pN(e, 1, 2))
    def cob2(h: Nat, i: Nat) -> Real:
        return sum(boc(e % 4, ppb(e, 1, 1 + 1, i), k) * cob1(h, pjx(e, 1, 1, i, k)) for k in range(bcn(e % 4, ppb(e, 1, 1 + 1, i))))
    @table(pN(e, 1, 2), pN(e, 1, 3))
    def cob3(h: Nat, i: Nat) -> Real:
        return sum(boc(e % 4, ppb(e, 1, 2 + 1, i), k) * cob2(h, pjx(e, 1, 2, i, k)) for k in range(bcn(e % 4, ppb(e, 1, 2 + 1, i))))
    @table(pN(e, 1, 2), pN(e, 1, 4))
    def cob4(h: Nat, i: Nat) -> Real:
        return sum(boc(e % 4, ppb(e, 1, 3 + 1, i), k) * cob3(h, pjx(e, 1, 3, i, k)) for k in range(bcn(e % 4, ppb(e, 1, 3 + 1, i))))
    @table(pN(e, 1, 4), pN(e, 1, 3))
    def coc3(h: Nat, i: Nat) -> Real:
        return sum(boc(e % 4, ppb(e, 1, 2 + 1, i), k) * cob4(pjx(e, 1, 2, i, k), h) for k in range(bcn(e % 4, ppb(e, 1, 2 + 1, i))))
    @table(pN(e, 1, 4), pN(e, 1, 4))
    def coz(h: Nat, i: Nat) -> Real:
        return sum(boc(e % 4, ppb(e, 1, 3 + 1, i), k) * coc3(h, pjx(e, 1, 3, i, k)) for k in range(bcn(e % 4, ppb(e, 1, 3 + 1, i))))
    return sum(sum(((cez(pmo(e, p // 2, q // 2), pmo(e, r // 2, s // 2)) if pcl(e, p // 2, q // 2) == 0 else coz(pmo(e, p // 2, q // 2), pmo(e, r // 2, s // 2))) * tG(m, p, r, q, s) if r % 2 == s % 2 and pcl(e, p // 2, q // 2) == pcl(e, r // 2, s // 2) else 0) for r in range(tM(m)) for s in range(tM(m))) if p % 2 == q % 2 else 0 for p in range(tM(m)) for q in range(tM(m)))
def upper(m: Nat) -> Real:
    return (nuE(m) * tG0(m) + sum((th(m, p // 2, q // 2) if p % 2 == q % 2 else 0) * tg(m, p, q) for p in range(tM(m)) for q in range(tM(m))) + ttwo(m, m + 2) / 2) / tG0(m)
def tE(i0: Nat) -> Real: ...
assert all(0 < tG0(m) and show(upper(m)) <= tE(m) for m in range(2))

# Sums w of Gaussians that are nonnegative everywhere. Positions are whole multiples of 1 / 32768000.
def cvn(i0: Nat) -> Nat: ...
def cvk(i0: Nat) -> Real: ...
def cvc(i0: Nat, i1: Nat) -> Real: ...
def cva(i0: Nat, i1: Nat) -> Real: ...
def cvz(i0: Nat, i1: Nat, i2: Nat) -> Nat: ...
def cvR(i0: Nat, i1: Nat) -> Nat: ...
def cvh(i0: Nat, i1: Nat) -> Nat: ...
def cvm(i0: Nat, i1: Nat) -> Nat: ...
@table(4, pmx(8))
def cvb(w: Nat, j: Nat) -> Real:
    return cva(w, j) / 1073741824000000
def cad(x: Nat, z: Nat) -> Nat:
    return (x - z) + (z - x)
def cd2(w: Nat, j: Nat, X: Nat, Y: Nat, Z: Nat) -> Nat:
    return cad(X, cvz(w, j, 0)) ** 2 + cad(Y, cvz(w, j, 1)) ** 2 + cad(Z, cvz(w, j, 2)) ** 2
def cuse(w: Nat, j: Nat, X: Nat, Y: Nat, Z: Nat, H: Nat) -> Nat:
    return 0 if (cvR(w, j) + (7 * H // 4 + 1)) ** 2 <= cd2(w, j, X, Y, Z) else 1
@table(4)
def ck0(w: Nat) -> Real:
    return cvk(w) + sum(min(cvc(w, j), 0) * exp(-(cvb(w, j) * (cvR(w, j) ** 2))) for j in range(cvn(w) * 16))
# Values at the nodes of a piecewise linear function below or above a Gaussian.
def ctan(b: Real, H: Real, d: Real) -> Real:
    return exp(-(b * (d * d))) * (1 - b * H * (H + (d + d))) if b * (H * H + abs(H * (d + d))) < 0.9999 else 0
def cnode(s: Nat, b: Real, H: Real, d: Real) -> Real:
    return (exp(b * (H * H - d * d)) if b * (H * H) < 0.5001 else 1) if s == 0 else min(ctan(b, -H, d + H), ctan(b, H, d - H))
def clow(w: Nat, X: Nat, Y: Nat, Z: Nat, H: Nat) -> Nat:
    h = real(H) / 8
    @table(cvn(w) * 16)
    def u(j: Nat) -> Nat:
        return cuse(w, j, X + H, Y + H, Z + H, H)
    @table(cvn(w))
    def ng(g: Nat) -> Nat:
        return sum(u(g * 16 + i) for i in range(16))
    @table(cvn(w) + 1)
    def pre(g: Nat) -> Nat:
        return sum(ng(i) for i in range(g))
    @table(cvn(w) * 16)
    def rk(j: Nat) -> Nat:
        return pre(j // 16) + sum(u(j // 16 * 16 + i) for i in range(j % 16))
    n = pre(cvn(w))
    @table(n)
    def ix(k: Nat) -> Nat:
        g = sum(1 if pre(i + 1) <= k else 0 for i in range(cvn(w)))
        return g * 16 + sum(1 if rk(g * 16 + i + 1) <= k else 0 for i in range(15))
    def grid(z: Nat) -> Nat:
        @table(9, n)
        def px(i: Nat, k: Nat) -> Real:
            return cvc(w, ix(k)) * cnode(cvh(w, ix(k)), cvb(w, ix(k)), h, real(X) - cvz(w, ix(k), 0) + (2 * i) * h)
        @table(9, n)
        def py(i: Nat, k: Nat) -> Real:
            return cnode(cvh(w, ix(k)), cvb(w, ix(k)), h, real(Y) - cvz(w, ix(k), 1) + (2 * i) * h)
        @table(9, n)
        def pz(i: Nat, k: Nat) -> Real:
            return cnode(cvh(w, ix(k)), cvb(w, ix(k)), h, real(Z) - cvz(w, ix(k), 2) + (2 * i) * h)
        @table(9, 9, n)
        def pxy(i: Nat, j: Nat, k: Nat) -> Real:
            return px(i, k) * py(j, k)
        return sum(0 if 0 < ck0(w) + sum(pxy(i, j, k) * pz(l, k) for k in range(n)) else 1 for i in range(9) for j in range(9) for l in range(9))
    return grid(0) if n < 600 and sum(0 if u(j) == 0 or rk(j) < n and ix(rk(j)) == j else 1 for j in range(cvn(w) * 16)) == 0 and sum(0 if ix(k) < cvn(w) * 16 and u(ix(k)) != 0 and rk(ix(k)) == k else 1 for k in range(n)) == 0 else 1
def cbad(n: Nat, w: Nat, X: Nat, Y: Nat, Z: Nat) -> Nat:
    return 0 if clow(w, X, Y, Z, 2 ** n) == 0 else cvn(99) + 1 if n == 0 else sum(cbad(n - 1, w, X + i * 2 ** n, Y + j * 2 ** n, Z + k * 2 ** n) for i in range(2) for j in range(2) for k in range(2))
assert all(0 < cva(w, j) and (cvc(w, j) <= 0 if cvh(w, j) == 0 else 0 <= cvc(w, j)) and all(cvR(w, j) <= cvz(w, j, d) and cvz(w, j, d) + cvR(w, j) <= 2147483648 for d in range(3)) for w in range(4) for j in range(cvn(w) * 16))
assert all(cvm(w, j) < cvn(w) * 16 and cvm(w, cvm(w, j)) == j and cvc(w, cvm(w, j)) == cvc(w, j) and cva(w, cvm(w, j)) == cva(w, j) and cvz(w, cvm(w, j), 0) == cvz(w, j, 0) and cvz(w, cvm(w, j), 1) == cvz(w, j, 1) and cvz(w, cvm(w, j), 2) + cvz(w, j, 2) == 2147483648 for w in range(4) for j in range(cvn(w) * 16))
assert all(0 <= ck0(w) for w in range(4)) and all(cbad(26, i // 256, i % 16 * 134217728, i // 16 % 16 * 134217728, 1073741824 + k * 134217728) == 0 for i in range(1024) for k in range(8))

# The long-range part of the repulsion is a sum of Gaussians k. The first three use the uncertainty principle.
def lK(i0: Nat) -> Nat: ...
def lc(i0: Nat) -> Real: ...
def la(i0: Nat) -> Real: ...
def lq(i0: Nat, i1: Nat, i2: Nat) -> Real: ...
def ls(i0: Nat, i1: Nat, i2: Nat) -> Real: ...
def d1s(i0: Nat, i1: Nat) -> Nat: ...
def d1l(i0: Nat, i1: Nat) -> Nat: ...
def d1i(i0: Nat, i1: Nat, i2: Nat) -> Nat: ...
def xN(i0: Nat, i1: Nat) -> Nat: ...
def xG(i0: Nat) -> Nat: ...
def xpt(i0: Nat, i1: Nat, i2: Nat) -> Nat: ...
def xpr(i0: Nat, i1: Nat, i2: Nat, i3: Nat) -> Nat: ...
def xa(i0: Nat, i1: Nat) -> Real: ...
def xz(i0: Nat, i1: Nat, i2: Nat) -> Real: ...
def xid(i0: Nat, i1: Nat, i2: Nat) -> Nat: ...
def x1a(i0: Nat, i1: Nat) -> Real: ...
def x1z(i0: Nat, i1: Nat) -> Real: ...
def x1d(i0: Nat, i1: Nat) -> Nat: ...
def xB(i0: Nat, i1: Nat, i2: Nat, i3: Nat) -> Real: ...
def xA0(i0: Nat, i1: Nat, i2: Nat, i3: Nat, i4: Nat) -> Real: ...
def xbe(i0: Nat, i1: Nat, i2: Nat, i3: Nat) -> Real: ...
def lkc(a: Real, s: Real) -> Real:
    return 1 / sqrt(1 + a * s) ** 3
def lka(a: Real, s: Real) -> Real:
    return a / (1 + a * s)
def lD(m: Nat, k: Nat) -> Real:
    return sum(lq(m, k, c) * (lkc(la(k), ls(m, k, c) + ls(m, k, e)) * exp(-lka(la(k), ls(m, k, c) + ls(m, k, e)) * sum((nuX(m, c, d) - nuX(m, e, d)) ** 2 for d in range(3)))) * lq(m, k, e) for c in range(5) for e in range(5))
assert all(0 < lc(k) and 0 < la(k) and all(0 <= ls(m, k, c) for m in range(2) for c in range(5)) for k in range(3 + lK(0)))
def tri(m: Nat, i: Nat, j: Nat, d: Nat, a: Real, z: Real) -> Real:
    return qm_triple(bse(m, d1s(m, i)), bsx(m, d1s(m, i), d), d1l(m, i), bse(m, d1s(m, j)), bsx(m, d1s(m, j), d), d1l(m, j), a, z, 0)
assert all(d1s(m, d1i(m, a, d)) == bsh(m, a) and d1l(m, d1i(m, a, d)) == bbl(m, a, d) for m in range(2) for a in range(bM(m)) for d in range(3))
assert all(0 < xa(m, t) and all(x1a(m, xid(m, t, d)) == xa(m, t) and x1z(m, xid(m, t, d)) == xz(m, t, d) and x1d(m, xid(m, t, d)) == d for d in range(3)) for m in range(2) for t in range(xG(m)))
assert all(xpt(m, k, i) < xG(m) and xa(m, xpt(m, k, i)) == la(k) and all(xpr(m, k, i, j) < xG(m) and xa(m, xpr(m, k, i, j)) == 2 * la(k) and all(2 * xz(m, xpr(m, k, i, j), d) == xz(m, xpt(m, k, i), d) + xz(m, xpt(m, k, j), d) for d in range(3)) for j in range(xN(m, k))) for m in range(2) for k in range(3) for i in range(xN(m, k)))
def xd2(m: Nat, k: Nat, i: Nat, j: Nat) -> Real:
    return sum((xz(m, xpt(m, k, i), d) - xz(m, xpt(m, k, j), d)) ** 2 for d in range(3))
@table(2, 3, pmx(10), pmx(10))
def xK(m: Nat, k: Nat, i: Nat, j: Nat) -> Real:
    return exp(-la(k) * xd2(m, k, i, j))
@table(2, 3, pmx(10), pmx(10))
def xKh(m: Nat, k: Nat, i: Nat, j: Nat) -> Real:
    return exp(-la(k) / 2 * xd2(m, k, i, j))
assert all(psd(xN(m, k), lambda a, b: (real(1) if a == b else 0) - sum(sum(xB(m, k, a, i) * xK(m, k, i, j) for i in range(xN(m, k))) * xB(m, k, b, j) for j in range(xN(m, k)))) for m in range(2) for k in range(3))
@table(2, pmx(11), pmx(12), pmx(12))
def xJ(m: Nat, e: Nat, i: Nat, j: Nat) -> Real:
    return tri(m, i, j, x1d(m, e), x1a(m, e), x1z(m, e))
def xH(m: Nat, t: Nat, a: Nat, p: Nat) -> Real:
    return sum(boc0(m, bNB(m) + p, l) * (xJ(m, xid(m, t, 0), d1i(m, boi(m, bNB(m) + p, l), 0), d1i(m, a, 0)) * xJ(m, xid(m, t, 1), d1i(m, boi(m, bNB(m) + p, l), 1), d1i(m, a, 1)) * xJ(m, xid(m, t, 2), d1i(m, boi(m, bNB(m) + p, l), 2), d1i(m, a, 2))) for l in range(bcn(m, bNB(m) + p)))
@table(2, pmx(13), pmx(14), bn(0))
def xH1(m: Nat, t: Nat, a: Nat, p: Nat) -> Real:
    return xH(m, t, a, p)
@table(2, pmx(13), bn(0), bn(0))
def xH2(m: Nat, t: Nat, p: Nat, q: Nat) -> Real:
    return sum(boc0(m, bNB(m) + q, l) * xH1(m, t, boi(m, bNB(m) + q, l), p) for l in range(bcn(m, bNB(m) + q)))
@table(2, pmx(15), pmx(1), bn(0))
def xH3(m: Nat, t: Nat, a: Nat, p: Nat) -> Real:
    return xH(m, t, a, p)
def xA1(m: Nat, k: Nat, a: Nat, q: Nat, p: Nat) -> Real:
    return xA0(m, k, a, q, p) if q < lK(1) else 0
def xA(m: Nat, k: Nat, a: Nat, q: Nat, p: Nat) -> Real:
    return xA1(m, k, a, q, p) - xA1(m, k, a, p, q)
@table(2, 3, pmx(10), bn(0), bn(0))
def xb1(m: Nat, k: Nat, a: Nat, q: Nat, i: Nat) -> Real:
    return sum(xA(m, k, a, q, p) * bU(m, p, i) for p in range(bn(m))) if a < xN(m, k) else 0
@table(2, 3, bn(0), pmx(10), bn(0))
def xb(m: Nat, k: Nat, q: Nat, j: Nat, i: Nat) -> Real:
    return sum(xB(m, k, a, j) * xb1(m, k, a, q, i) for a in range(xN(m, k)))
@table(2, 3, bn(0), pmx(10), bn(0))
def xT(m: Nat, k: Nat, q: Nat, j: Nat, i: Nat) -> Real:
    return sum(xKh(m, k, l, j) * sum(xb(m, k, q, l, p) * xH2(m, xpr(m, k, l, j), i, p) for p in range(bn(m))) for l in range(xN(m, k))) if j < xN(m, k) else 0
def xKK(m: Nat, k: Nat, q: Nat, r: Nat) -> Real:
    return sum(xb(m, k, r, j, i) * xT(m, k, q, j, i) for j in range(xN(m, k)) for i in range(bn(m)))
@table(2, 3, bn(0), pmx(1))
def xKC(m: Nat, k: Nat, q: Nat, a: Nat) -> Real:
    return sum(xb(m, k, q, j, i) * xH3(m, xpt(m, k, j), a, i) for j in range(xN(m, k)) for i in range(bn(m)))
@table(2, 3, bn(0), pmx(1))
def xBS(m: Nat, k: Nat, q: Nat, b: Nat) -> Real:
    return sum(xbe(m, k, q, a) * bS(m, a, b) for a in range(bM(m)))
@table(2, 3, bn(0), bn(0))
def xRG(m: Nat, k: Nat, q: Nat, r: Nat) -> Real:
    return xKK(m, k, q, r) - 2 * sum(xKC(m, k, q, a) * xbe(m, k, r, a) for a in range(bM(m))) + sum(xBS(m, k, q, a) * xbe(m, k, r, a) for a in range(bM(m)))

# Six more pair functions c. Each is a sum of squares of tight orbitals j, and corrects the core pair c // 2.
def uK(i0: Nat) -> Nat: ...
def uc(i0: Nat) -> Real: ...
def ua(i0: Nat) -> Real: ...
def eK(i0: Nat) -> Nat: ...
def en(i0: Nat) -> Nat: ...
def eo(i0: Nat, i1: Nat, i2: Nat) -> Nat: ...
def es(i0: Nat, i1: Nat) -> Nat: ...
def ec(i0: Nat, i1: Nat, i2: Nat) -> Real: ...
def ee(i0: Nat, i1: Nat, i2: Nat) -> Real: ...
assert all(0 <= ua(j) for j in range(uK(0)))
assert all(3 <= bn(m) and all(boi(m, bNB(m) + p, k) < eK(0) for p in range(bn(m)) for k in range(bcn(m, bNB(m) + p))) for m in range(2))
assert all(bNB(m) <= eo(m, c, j) and eo(m, c, j) < bNO(m) and 0 < ee(m, c, j) and sum(boc(m, eo(m, c, j), k) * boc(m, eo(m, c, j), l) * bS(m, boi(m, eo(m, c, j), k), boi(m, eo(m, c, j), l)) for k in range(bcn(m, eo(m, c, j))) for l in range(bcn(m, eo(m, c, j)))) <= 1 and all(boi(m, eo(m, c, j), k) < bM(m) and eK(0) <= boi(m, eo(m, c, j), k) and bsh(m, boi(m, eo(m, c, j), k)) == es(m, c) for k in range(bcn(m, eo(m, c, j)))) for m in range(2) for c in range(6) for j in range(en(c)))
def uF1(p: Real, w: Real, d: Real, n: Nat) -> Real:
    return sum(uc(k) * kg_F(p, w, d, n, ua(k)) for k in range(uK(0)))
def eP(m: Nat, s: Nat, r: Nat, d: Nat) -> Real:
    return (bse(m, s) * bsx(m, s, d) + bse(m, r) * bsx(m, r, d)) / (bse(m, s) + bse(m, r))
def eD(m: Nat, c: Nat, s: Nat, r: Nat, d: Nat) -> Real:
    return eP(m, es(m, c), s, d) - eP(m, es(m, c), r, d)
def eF1(p: Real, q: Real, d: Real, n: Nat) -> Real:
    return uF1(cpi / (p + q), p * q / (p + q), d, n)
@table(2, 6, eK(2), eK(2), 17)
def eF(m: Nat, c: Nat, s: Nat, r: Nat, n: Nat) -> Real:
    return eF1(bse(m, es(m, c)) + bse(m, s), bse(m, es(m, c)) + bse(m, r), eD(m, c, s, r, 0) ** 2 + eD(m, c, s, r, 1) ** 2, n)
def eE(m: Nat, c: Nat, a: Nat, d: Nat, i: Nat, t: Nat) -> Real:
    return qm_product(bse(m, es(m, c)), bsx(m, es(m, c), d), i, bse(m, bsh(m, a)), bsx(m, bsh(m, a), d), bbl(m, a, d), t)
@table(2, 6, eK(1), 3, 3, 6)
def eEa(m: Nat, c: Nat, a: Nat, d: Nat, i: Nat, t: Nat) -> Real:
    return eE(m, c, a, d, i, t)
@table(2, 6, eK(1), 3, 3, 6)
def eEb(m: Nat, c: Nat, a: Nat, d: Nat, i: Nat, t: Nat) -> Real:
    return eE(m, c, a, d, i, t) * (-1) ** t
def eX1(m: Nat, c: Nat, a: Nat, b: Nat) -> Real:
    x = eD(m, c, bsh(m, a), bsh(m, b), 0)
    y = eD(m, c, bsh(m, a), bsh(m, b), 1)
    @table(5 + bbl(m, a, 0) + bbl(m, b, 0), 5 + bbl(m, a, 1) + bbl(m, b, 1), 5 + bbl(m, a, 2) + bbl(m, b, 2))
    def R(t: Nat, u: Nat, v: Nat) -> Real:
        return 0 if hg0(v) == 0 else hg0(v) * sum(hg1(t, i) * x ** (t - 2 * i) * sum(hg1(u, j) * y ** (u - 2 * j) * eF(m, c, bsh(m, a), bsh(m, b), t - i + (u - j) + v // 2) for j in range(u // 2 + 1)) for i in range(t // 2 + 1))
    def ket(j: Nat, t: Nat, u: Nat, v: Nat) -> Real:
        return sum(0 if eEb(m, c, b, 2, bbl(m, j, 2), r) == 0 else eEb(m, c, b, 2, bbl(m, j, 2), r) * sum(eEb(m, c, b, 0, bbl(m, j, 0), p) * sum(eEb(m, c, b, 1, bbl(m, j, 1), q) * R(t + p, u + q, v + r) for q in range(bbl(m, j, 1) + bbl(m, b, 1) + 1)) for p in range(bbl(m, j, 0) + bbl(m, b, 0) + 1)) for r in range(bbl(m, j, 2) + bbl(m, b, 2) + 1))
    def both(i: Nat, j: Nat) -> Real:
        return sum(0 if eEa(m, c, a, 2, bbl(m, i, 2), v) == 0 else eEa(m, c, a, 2, bbl(m, i, 2), v) * sum(eEa(m, c, a, 0, bbl(m, i, 0), t) * sum(eEa(m, c, a, 1, bbl(m, i, 1), u) * ket(j, t, u, v) for u in range(bbl(m, i, 1) + bbl(m, a, 1) + 1)) for t in range(bbl(m, i, 0) + bbl(m, a, 0) + 1)) for v in range(bbl(m, i, 2) + bbl(m, a, 2) + 1))
    return sum(ec(m, c, j) * sum(boc(m, eo(m, c, j), k) * boc(m, eo(m, c, j), l) * both(boi(m, eo(m, c, j), k), boi(m, eo(m, c, j), l)) for k in range(bcn(m, eo(m, c, j))) for l in range(bcn(m, eo(m, c, j)))) for j in range(en(c)))
@table(2, 6, eK(1), eK(1))
def eX0(m: Nat, c: Nat, a: Nat, b: Nat) -> Real:
    return eX1(m, c, a, b) if bpar(m, a) == bpar(m, b) and b <= a and (a < eK(0) or eK(0) <= b) else 0
def eX(m: Nat, c: Nat, a: Nat, b: Nat) -> Real:
    return eX0(m, c, max(a, b), min(a, b))
@table(2, 6, bn(0), bn(0))
def eB1(m: Nat, c: Nat, p: Nat, q: Nat) -> Real:
    return sum(boc0(m, bNB(m) + p, k) * boc0(m, bNB(m) + q, l) * eX(m, c, boi(m, bNB(m) + p, k), boi(m, bNB(m) + q, l)) for k in range(bcn(m, bNB(m) + p)) for l in range(bcn(m, bNB(m) + q)))
@table(2, 6, bn(0), bn(0))
def eB2(m: Nat, c: Nat, i: Nat, q: Nat) -> Real:
    return sum(bU(m, q, j) * eB1(m, c, i, j) for j in range(bn(m)))
@table(2, 6, bn(0), bn(0))
def eB(m: Nat, c: Nat, p: Nat, q: Nat) -> Real:
    return sum(bU(m, p, i) * eB2(m, c, i, q) for i in range(bn(m)))
def eU(m: Nat, c: Nat, e: Nat) -> Real:
    return sum(ec(m, e, j) * sum(boc(m, eo(m, e, j), k) * boc(m, eo(m, e, j), l) * eX(m, c, boi(m, eo(m, e, j), k), boi(m, eo(m, e, j), l)) for k in range(bcn(m, eo(m, e, j))) for l in range(bcn(m, eo(m, e, j)))) for j in range(en(e)))
assert all(pcl(m, p, q) == 0 or eB(m, c, p, q) == 0 for m in range(2) for c in range(6) for p in range(bn(m)) for q in range(bn(m)))
@table(2, 6, pmx(1), 5)
def eC(m: Nat, c: Nat, a: Nat, j: Nat) -> Real:
    return sum(boc(m, eo(m, c, j), k) if boi(m, eo(m, c, j), k) == a else 0 for k in range(bcn(m, eo(m, c, j))))
def eM(m: Nat, a: Nat, b: Nat) -> Real:
    return sum(ee(m, c, j) * (eC(m, c, a, j) * eC(m, c, b, j)) for c in range(6) for j in range(en(c)))

# The one-body inequality. oP holds its constants.
def oP(i0: Nat, i1: Nat) -> Real: ...
def oh(i0: Nat, i1: Nat, i2: Nat) -> Real: ...
def oB(i0: Nat, i1: Nat, i2: Nat) -> Real: ...
def oG0(i0: Nat, i1: Nat, i2: Nat) -> Real: ...
def oGw(i0: Nat, i1: Nat) -> Real: ...
def owo(i0: Nat, i1: Nat) -> Nat: ...
def own(i0: Nat, i1: Nat) -> Nat: ...
def oco(i0: Nat, i1: Nat) -> Nat: ...
def ocn(i0: Nat, i1: Nat) -> Nat: ...
def rg(i0: Nat) -> Real: ...
def rM(i0: Nat) -> Nat: ...
def oW(m: Nat) -> Nat:
    return bo2(m) + bn(m)
def owc(m: Nat, c: Nat, j: Nat) -> Real:
    return boc(m, oW(m), owo(m, c) + j)
def owa(m: Nat, c: Nat, j: Nat) -> Real:
    return bse(m, bsh(m, boi(m, oW(m), owo(m, c) + j)))
def olc(i0: Nat, i1: Nat, i2: Nat) -> Real: ...
def ola(i0: Nat, i1: Nat, i2: Nat) -> Real: ...
@table(2, 5, 3 + lK(0))
def otc(m: Nat, c: Nat, k: Nat) -> Real:
    return lc(k) * (lq(m, k, c) * lkc(la(k), ls(m, k, c)))
@table(2, 5, 3 + lK(0))
def ota(m: Nat, c: Nat, k: Nat) -> Real:
    return lka(la(k), ls(m, k, c))
assert all(all(0 < oP(m, i) for i in range(9)) and cvk(2 * m + 1) + oP(m, 5) + oP(m, 6) + oP(m, 7) + 40 * oP(m, 3) <= 1 for m in range(2))
assert all(oW(m) + 1 < bNO(m) and bcn(m, oW(m) + 1) == 1 and boc(m, oW(m) + 1, 0) == 1 and boi(m, oW(m) + 1, 0) < bNB(m) and bse(m, bsh(m, boi(m, oW(m) + 1, 0))) == 0 and all(bbl(m, boi(m, oW(m) + 1, 0), d) == 0 for d in range(3)) for m in range(2))
assert all(owo(m, 0) == 0 and owo(m, 5) == bcn(m, oW(m)) and all(owo(m, c + 1) == owo(m, c) + own(m, c) and all(boi(m, oW(m), owo(m, c) + j) < bNB(m) and 0 < owa(m, c, j) and bnu(m, bsh(m, boi(m, oW(m), owo(m, c) + j))) == c and all(bbl(m, boi(m, oW(m), owo(m, c) + j), d) == 0 for d in range(3)) for j in range(own(m, c))) for c in range(5)) for m in range(2))
assert all(oco(m, 0) == cvn(2 * m + 1) * 16 and oco(m, 5) == cvn(2 * m) * 16 and all(oco(m, c + 1) == oco(m, c) + ocn(m, c) and all(0 < cva(2 * m, oco(m, c) + j) and all(cvz(2 * m, oco(m, c) + j, d) + 327680000 == 1073741824 + nuI(m, c, d) * 32768 for d in range(3)) for j in range(ocn(m, c))) for c in range(5)) for m in range(2))
assert all(0 < cva(2 * m, j) and 0 < cvc(2 * m, j) and cva(2 * m + 1, j) == cva(2 * m, j) and cvc(2 * m + 1, j) <= -(cvc(2 * m, j) / cva(2 * m, j)) and all(cvz(2 * m + 1, j, d) == cvz(2 * m, j, d) for d in range(3)) for m in range(2) for j in range(oco(m, 0)))
def otau(m: Nat) -> Real:
    return 1 + 1 / oP(m, 0)
def or1(m: Nat, c: Nat, r: Real, s: Real, k: Nat) -> Real:
    return qm_below_poles(0, nuZ(m, c), 5, r, s, k) + sum(qm_below_gaussian(-1 * olc(m, c, j), ola(m, c, j), 5, r, s, k) for j in range(lK(2))) + sum(qm_below_gaussian(-1 * owc(m, c, j), owa(m, c, j), 5, r, s, k) for j in range(own(m, c)))
def or2(m: Nat, c: Nat, r: Real, s: Real, k: Nat) -> Real:
    return qm_below_poles(oP(m, 3), -otau(m) * nuZ(m, c), 5, r, s, k) + sum(qm_below_gaussian(otau(m) * olc(m, c, j), ola(m, c, j), 5, r, s, k) for j in range(lK(2))) + sum(qm_below_gaussian((otau(m) - 1) * owc(m, c, j), owa(m, c, j), 5, r, s, k) for j in range(own(m, c))) + sum(qm_below_gaussian(-1 * cvc(2 * m, oco(m, c) + j), cva(2 * m, oco(m, c) + j), 5, r, s, k) for j in range(ocn(m, c)))
assert all(-oP(m, 1) <= or1(m, c, rg(i), rg(i + 1), 0) + sum(min(0, or1(m, c, rg(i), rg(i + 1), k + 1)) for k in range(5)) for m in range(2) for c in range(5) for i in range(rM(0)))
assert all(-oP(m, 2) <= or2(m, c, rg(i), rg(i + 1), 0) + sum(min(0, or2(m, c, rg(i), rg(i + 1), k + 1)) for k in range(5)) for m in range(2) for c in range(5) for i in range(rM(0)))
assert 0 < rM(0) and rg(0) == 0 and rg(rM(0)) == 0
@table(2, 5, lK(2), 3, pmx(12), pmx(12))
def oJl(m: Nat, c: Nat, k: Nat, d: Nat, i: Nat, j: Nat) -> Real:
    return tri(m, i, j, d, ola(m, c, k), nuX(m, c, d))
@table(2, 5, pmx(16), 3, pmx(12), pmx(12))
def oJw(m: Nat, c: Nat, k: Nat, d: Nat, i: Nat, j: Nat) -> Real:
    return tri(m, i, j, d, owa(m, c, k), nuX(m, c, d)) if k < own(m, c) else 0
@table(2, pmx(1), pmx(1))
def oL(m: Nat, a: Nat, b: Nat) -> Real:
    return sum(olc(m, c, k) * (oJl(m, c, k, 0, d1i(m, a, 0), d1i(m, b, 0)) * oJl(m, c, k, 1, d1i(m, a, 1), d1i(m, b, 1)) * oJl(m, c, k, 2, d1i(m, a, 2), d1i(m, b, 2))) for c in range(5) for k in range(lK(2)))
@table(2, pmx(1), pmx(1))
def oV(m: Nat, a: Nat, b: Nat) -> Real:
    return sum(owc(m, c, k) * (oJw(m, c, k, 0, d1i(m, a, 0), d1i(m, b, 0)) * oJw(m, c, k, 1, d1i(m, a, 1), d1i(m, b, 1)) * oJw(m, c, k, 2, d1i(m, a, 2), d1i(m, b, 2))) for c in range(5) for k in range(own(m, c)))
def oda(m: Nat, j: Nat) -> Nat:
    return j if j < bM(m) else j - bM(m)
def odb(m: Nat, j: Nat) -> Nat:
    return oW(m) + 1 if j < bM(m) else oW(m)
def ocl(m: Nat, j: Nat) -> Nat:
    return (bpar(m, oda(m, j)) + bpar(m, odb(m, j))) % 2
@table(2, 2 * pmx(1))
def oid(m: Nat, j: Nat) -> Nat:
    return pid(m + 4, ocl(m, j), 1, oda(m, j), odb(m, j))
def oG1(m: Nat, i: Nat, j: Nat) -> Real:
    return oG0(m, max(i, j), min(i, j))
def oerr(m: Nat, e: Nat) -> Real:
    @table(pNP(e), pNP(e))
    def pw(s: Nat, r: Nat) -> Real:
        return ppp(e, s) * ppp(e, r) / (ppp(e, s) + ppp(e, r))
    @table(pNP(e), pNP(e))
    def px(s: Nat, r: Nat) -> Real:
        return pw(s, r) * pdd(e, s, r)
    @table(pNP(e), pNP(e))
    def top(s: Nat, r: Nat) -> Real:
        return boys(psL(e, s) + psL(e, r), px(s, r)) if r <= s else 0
    @table(pNP(e), pNP(e))
    def pf(s: Nat, r: Nat) -> Real:
        return 2 * cpi ** 2 * sqrt(cpi / (ppp(e, s) + ppp(e, r))) / (ppp(e, s) * ppp(e, r))
    @table(pNP(e), pNP(e))
    def ex(s: Nat, r: Nat) -> Real:
        return exp(-px(s, r))
    @table(pNP(e), pNP(e), pmx(17))
    def F(s: Nat, r: Nat, n: Nat) -> Real:
        return pf(s, r) * ((-2 * pw(s, r)) ** n * qm_boys_down(n, psL(e, s) + psL(e, r) - n, px(s, r), ex(s, r), top(s, r))) if r <= s and n <= psL(e, s) + psL(e, r) else 0
    def cer0(h: Nat, g: Nat) -> Real:
        s = phs(e, 0, h)
        r = phs(e, 0, g)
        t = phl(e, 0, h, 0) + phl(e, 0, g, 0)
        u = phl(e, 0, h, 1) + phl(e, 0, g, 1)
        v = phl(e, 0, h, 2) + phl(e, 0, g, 2)
        x = ppc(e, s, 0) - ppc(e, r, 0)
        y = ppc(e, s, 1) - ppc(e, r, 1)
        z = hg0(v) * sum(hg1(t, i) * x ** (t - 2 * i) * sum(hg1(u, j) * y ** (u - 2 * j) * F(s, r, t - i + (u - j) + v // 2) for j in range(u // 2 + 1)) for i in range(t // 2 + 1))
        return z if (phl(e, 0, g, 0) + phl(e, 0, g, 1) + phl(e, 0, g, 2)) % 2 == 0 else -z
    def cer2(h: Nat, g: Nat) -> Real:
        return cer0(h, g) if phs(e, 0, g) <= phs(e, 0, h) else cer0(g, h)
    @table(pNH(e, 0), pNH(e, 0) // 2 + 1)
    def cer1(h: Nat, i: Nat) -> Real:
        return cer2(h, h - i if i <= h else h + pNH(e, 0) - i)
    def cer3(h: Nat, g: Nat) -> Real:
        return cer1(h, h - g) if 2 * (h - g) <= pNH(e, 0) else cer1(g, pNH(e, 0) - (h - g))
    def cer(h: Nat, g: Nat) -> Real:
        return cer3(max(h, g), min(h, g))
    def cea0(h: Nat, i: Nat) -> Real:
        return sum(0 if pix(e, 0, i, k) == 0 else pcf(e, 0, i, k) * cer(h, pix(e, 0, i, k) - 1) for k in range(pcnt(e, 0, i)))
    @table(pNH(e, 0), pN(e, 0, 1))
    def cea1(h: Nat, i: Nat) -> Real:
        return sum(boc(e % 4, ppb(e, 0, 0 + 1, i), k) * cea0(h, pjx(e, 0, 0, i, k)) for k in range(bcn(e % 4, ppb(e, 0, 0 + 1, i))))
    def ceb0(h: Nat, i: Nat) -> Real:
        return sum(0 if pix(e, 0, i, k) == 0 else pcf(e, 0, i, k) * cea1(pix(e, 0, i, k) - 1, h) for k in range(pcnt(e, 0, i)))
    @table(pN(e, 0, 1), pN(e, 0, 1))
    def cez(h: Nat, i: Nat) -> Real:
        return sum(boc(e % 4, ppb(e, 0, 0 + 1, i), k) * ceb0(h, pjx(e, 0, 0, i, k)) for k in range(bcn(e % 4, ppb(e, 0, 0 + 1, i))))
    def cor0(h: Nat, g: Nat) -> Real:
        s = phs(e, 1, h)
        r = phs(e, 1, g)
        t = phl(e, 1, h, 0) + phl(e, 1, g, 0)
        u = phl(e, 1, h, 1) + phl(e, 1, g, 1)
        v = phl(e, 1, h, 2) + phl(e, 1, g, 2)
        x = ppc(e, s, 0) - ppc(e, r, 0)
        y = ppc(e, s, 1) - ppc(e, r, 1)
        z = hg0(v) * sum(hg1(t, i) * x ** (t - 2 * i) * sum(hg1(u, j) * y ** (u - 2 * j) * F(s, r, t - i + (u - j) + v // 2) for j in range(u // 2 + 1)) for i in range(t // 2 + 1))
        return z if (phl(e, 1, g, 0) + phl(e, 1, g, 1) + phl(e, 1, g, 2)) % 2 == 0 else -z
    def cor2(h: Nat, g: Nat) -> Real:
        return cor0(h, g) if phs(e, 1, g) <= phs(e, 1, h) else cor0(g, h)
    @table(pNH(e, 1), pNH(e, 1) // 2 + 1)
    def cor1(h: Nat, i: Nat) -> Real:
        return cor2(h, h - i if i <= h else h + pNH(e, 1) - i)
    def cor3(h: Nat, g: Nat) -> Real:
        return cor1(h, h - g) if 2 * (h - g) <= pNH(e, 1) else cor1(g, pNH(e, 1) - (h - g))
    def cor(h: Nat, g: Nat) -> Real:
        return cor3(max(h, g), min(h, g))
    def coa0(h: Nat, i: Nat) -> Real:
        return sum(0 if pix(e, 1, i, k) == 0 else pcf(e, 1, i, k) * cor(h, pix(e, 1, i, k) - 1) for k in range(pcnt(e, 1, i)))
    @table(pNH(e, 1), pN(e, 1, 1))
    def coa1(h: Nat, i: Nat) -> Real:
        return sum(boc(e % 4, ppb(e, 1, 0 + 1, i), k) * coa0(h, pjx(e, 1, 0, i, k)) for k in range(bcn(e % 4, ppb(e, 1, 0 + 1, i))))
    def cob0(h: Nat, i: Nat) -> Real:
        return sum(0 if pix(e, 1, i, k) == 0 else pcf(e, 1, i, k) * coa1(pix(e, 1, i, k) - 1, h) for k in range(pcnt(e, 1, i)))
    @table(pN(e, 1, 1), pN(e, 1, 1))
    def coz(h: Nat, i: Nat) -> Real:
        return sum(boc(e % 4, ppb(e, 1, 0 + 1, i), k) * cob0(h, pjx(e, 1, 0, i, k)) for k in range(bcn(e % 4, ppb(e, 1, 0 + 1, i))))
    return sum(((1 / (2 * cpi) * (0 if ocl(m, i) != ocl(m, j) else cez(oid(m, j), oid(m, i)) if ocl(m, i) == 0 else coz(oid(m, j), oid(m, i))) - oG1(m, i, j)) / (oGw(m, i) * oGw(m, j))) ** 2 for i in range(bM(m) + bM(m)) for j in range(bM(m) + bM(m)))
assert all(all(0 < oGw(m, j) and phas(m + 4, ocl(m, j), 1, oid(m, j), oda(m, j), odb(m, j)) == 1 for j in range(bM(m) + bM(m))) and show(oerr(m, m + 4)) <= 1 for m in range(2))
@table(2, pmx(1), pmx(1))
def oBT(m: Nat, i: Nat, b: Nat) -> Real:
    return sum(oB(m, i, a) * bT(m, a, b) for a in range(bM(m)))
assert all(psd(bM(m), lambda a, b: bT(m, a, b) - (oP(m, 8) if a == b else 0)) and psd(bM(m), lambda i, j: (real(1) if i == j else 0) - sum(oBT(m, i, b) * oB(m, j, b) for b in range(bM(m)))) for m in range(2))
@table(2, 2 * pmx(1), pmx(1))
def oDV(m: Nat, j: Nat, i: Nat) -> Real:
    return sum(oB(m, i, a) * (bS(m, j, a) if j < bM(m) else oV(m, j - bM(m), a)) for a in range(bM(m)))
@table(2, 2 * pmx(1), 2 * pmx(1))
def oG(m: Nat, i: Nat, j: Nat) -> Real:
    return oG1(m, i, j) + (oGw(m, i) ** 2 if i == j else 0) - sum(oDV(m, i, k) * oDV(m, j, k) for k in range(bM(m)))
@table(2, pmx(8), 3)
def ocx(m: Nat, j: Nat, d: Nat) -> Real:
    return (real(cvz(2 * m, j, d)) - 1073741824) / 32768000
@table(2, pmx(18), pmx(1))
def ocS(m: Nat, j: Nat, a: Nat) -> Real:
    return prod(qm_overlap(cva(2 * m, j), ocx(m, j, d), 0, bse(m, bsh(m, a)), bsx(m, bsh(m, a), d), bbl(m, a, d)) for d in range(3))
@table(2, pmx(18), pmx(1))
def ocV(m: Nat, j: Nat, i: Nat) -> Real:
    return sum(oB(m, i, a) * ocS(m, j, a) for a in range(bM(m)))
def ocB(x: Real) -> Real:
    return sqrt(cpi) / 2 * erf(sqrt(x)) / sqrt(x) if 0.0001 < x else boys(0, x)
def ocC(p: Real, q: Real, d: Real) -> Real:
    return 2 * cpi ** 2 * sqrt(cpi / (p + q)) / (p * q) * ocB(p * q / (p + q) * d)
@table(2, pmx(18), pmx(18))
def ocG(m: Nat, i: Nat, j: Nat) -> Real:
    return 1 / (2 * cpi) * ocC(cva(2 * m, i), cva(2 * m, j), sum((ocx(m, i, d) - ocx(m, j, d)) ** 2 for d in range(3))) if j <= i else 0
@table(2, pmx(18))
def ocs(m: Nat, j: Nat) -> Real:
    return sqrt(sum(ocV(m, j, k) ** 2 for k in range(bM(m)))) / 32000 if j < oco(m, 0) else 1
@table(2, pmx(18), pmx(1) // 4 + 1)
def ocP(m: Nat, j: Nat, w: Nat) -> Nat:
    return sum((flo(ocV(m, j, 4 * w + t) / ocs(m, j) + 32768.5, 16, 0, 32768) if j < oco(m, 0) and 4 * w + t < bM(m) else 32768) * 65536 ** t for t in range(4))
def ocA(m: Nat, j: Nat, k: Nat) -> Real:
    return ocs(m, j) * (real(dg16(ocP(m, j, k // 4), k)) - 32768)
@table(2, pmx(18), pmx(1) // 2 + 2)
def ocQ(m: Nat, j: Nat, w: Nat) -> Nat:
    return sum((flo((2 * ocV(m, j, 2 * w + t) - 1.0000001 * ocA(m, j, 2 * w + t)) / ocs(m, j) * 65536 + 2147483648.5, 32, 0, 2147483648) if j < oco(m, 0) and 2 * w + t < bM(m) else 2147483648) * 4294967296 ** t for t in range(2))
def ocW(m: Nat, j: Nat, k: Nat) -> Real:
    return ocs(m, j) / 65536 * (real(dg32(ocQ(m, j, k // 2), k)) - 2147483648)
def ocD(m: Nat, i: Nat, j: Nat, n: Nat) -> Real:
    return ocs(m, i) * (ocs(m, j) / 65536) * ((real(sum(w42(ocP(m, i, w), ocQ(m, j, 2 * w), ocQ(m, j, 2 * w + 1)) for w in range(n))) - 562949953421312 * n) / 2)
def ocE(m: Nat, j: Nat) -> Real:
    return sum((ocW(m, j, k) - 2 * ocV(m, j, k) + 1.0000001 * ocA(m, j, k)) ** 2 for k in range(4 * (bM(m) // 4)))
assert all(psd(oco(m, 0), lambda i, j: (oP(m, 5) / (cvc(2 * m, i) * sqrt(cva(2 * m, i) / cpi) ** 3) if i == j else 0) - (ocG(m, max(i, j), min(i, j)) - (ocD(m, i, j, bM(m) // 4) - (2500000 * real(oco(m, 0)) * ocE(m, i) if i == j else 0)))) for m in range(2))
@table(2, pmx(1), bn(0))
def oE(m: Nat, a: Nat, j: Nat) -> Real:
    return sum(boc0(m, bNB(m) + j, k) if boi(m, bNB(m) + j, k) == a else 0 for k in range(bcn(m, bNB(m) + j)))
@table(2, pmx(1), bn(0))
def oC(m: Nat, a: Nat, p: Nat) -> Real:
    return sum(oE(m, a, j) * bU(m, p, j) for j in range(bn(m)))
@table(2, bn(0), bn(0))
def oh2(m: Nat, p: Nat, q: Nat) -> Real:
    return oh(m, p, q) + lc(0) * (1 / (4 * oP(m, 4)) * xRG(m, 0, p, q)) + lc(1) * (1 / (4 * oP(m, 4)) * xRG(m, 1, p, q)) + lc(2) * (1 / (4 * oP(m, 4)) * xRG(m, 2, p, q))
@table(2, pmx(1), bn(0))
def oCh(m: Nat, a: Nat, q: Nat) -> Real:
    return sum(oC(m, a, p) * oh2(m, p, q) for p in range(bn(m)))
@table(2, pmx(1), pmx(1))
def oF0(m: Nat, a: Nat, b: Nat) -> Real:
    return lc(0) * sum(xbe(m, 0, q, a) * oC(m, b, q) for q in range(bn(m))) + lc(1) * sum(xbe(m, 1, q, a) * oC(m, b, q) for q in range(bn(m))) + lc(2) * sum(xbe(m, 2, q, a) * oC(m, b, q) for q in range(bn(m))) - sum(oCh(m, a, q) * oC(m, b, q) for q in range(bn(m))) - eM(m, a, b)
@table(2, pmx(1), pmx(1))
def oF(m: Nat, a: Nat, b: Nat) -> Real:
    return (oF0(m, a, b) + oF0(m, b, a)) / 2
@table(2, pmx(1), pmx(1))
def oZ(m: Nat, a: Nat, b: Nat) -> Real:
    return -1 / oP(m, 6) * oF(m, a, b)
@table(2, pmx(1), pmx(1))
def oGZ(m: Nat, i: Nat, k: Nat) -> Real:
    return sum(oG(m, i, l) * oZ(m, l, k) for l in range(bM(m)))
assert all(psd(bM(m), lambda i, j: oG(m, i, j) - sum(oGZ(m, i, k) * oG(m, j, k) for k in range(bM(m))) - (oP(m, 8) if i == j else 0)) for m in range(2))
def ok1(m: Nat) -> Real:
    return 5 * (oP(m, 2) + otau(m) * oP(m, 1)) + cvk(2 * m)
@table(2, pmx(1), pmx(1))
def oSF(m: Nat, i: Nat, k: Nat) -> Real:
    return sum(bS(m, i, l) * oF(m, l, k) for l in range(bM(m)))
@table(2, pmx(1), 2 * pmx(1))
def oR(m: Nat, a: Nat, j: Nat) -> Real:
    return -((ok1(m) if a == j else 0) + oSF(m, a, j)) if j < bM(m) else real(1) if a == j - bM(m) else 0
@table(2, pmx(1), 2 * pmx(1))
def oRG(m: Nat, a: Nat, k: Nat) -> Real:
    return sum(oR(m, a, l) * oG(m, l, k) for l in range(bM(m) + bM(m)))
def oN(m: Nat, a: Nat, b: Nat) -> Real:
    return bV(m, a, b) - oL(m, a, b) - oV(m, a, b) + 5 * oP(m, 1) * bS(m, a, b)
assert all(psd(bM(m), lambda a, b: bT(m, a, b) - oV(m, a, b) - (1 + oP(m, 0)) * oN(m, a, b) + ok1(m) * bS(m, a, b) + sum(oSF(m, a, k) * bS(m, b, k) for k in range(bM(m))) - 1 / oP(m, 7) * sum(oRG(m, a, k) * oR(m, b, k) for k in range(bM(m) + bM(m)))) for m in range(2))
assert all(0 < ola(m, c, k) for m in range(2) for c in range(5) for k in range(lK(2)))
def or3(m: Nat, c: Nat, r: Real, s: Real, k: Nat) -> Real:
    return sum(qm_below_gaussian(1 * otc(m, c, j), ota(m, c, j), 5, r, s, k) for j in range(3 + lK(0))) + sum(qm_below_gaussian(-1 * olc(m, c, j), ola(m, c, j), 5, r, s, k) for j in range(lK(2)))
assert all(-oP(m, 9 + c) <= or3(m, c, rg(i), rg(i + 1), 0) + sum(min(0, or3(m, c, rg(i), rg(i + 1), k + 1)) for k in range(5)) for m in range(2) for c in range(5) for i in range(rM(0)))
def okap(m: Nat) -> Real:
    return sum(oP(m, 9 + c) for c in range(5)) + ok1(m) - 5 * oP(m, 1) + (lc(0) + lc(1) + lc(2)) * oP(m, 4)

# The short-range part of the repulsion lies above 1 / U, and U is a sum of Gaussians.
def vc(i0: Nat) -> Real: ...
def va(i0: Nat) -> Real: ...
def udl(i0: Nat) -> Real: ...
def ur1(r: Real, s: Real, k: Nat) -> Real:
    return qm_below_poles(0, 1, 7, r, s, k) + sum(qm_below_gaussian(-1 * lc(j), la(j), 7, r, s, k) for j in range(3 + lK(0))) + sum(qm_below_gaussian(-1 * vc(j), va(j), 7, r, s, k) for j in range(uK(1)))
def ur3(c: Real, a: Real, r: Real, s: Real, k: Nat) -> Real:
    return (c if k == 0 else 0) if a == 0 else qm_below_gaussian(c, a, 7, r, s, k)
def ur2(r: Real, s: Real, k: Nat) -> Real:
    return sum(ur3(uc(i) * vc(j), ua(i) + va(j), r, s, k) for i in range(uK(0)) for j in range(uK(1)))
assert all(0 <= ua(j) for j in range(uK(0))) and all(0 <= va(j) and 0 <= vc(j) for j in range(uK(1)))
assert all(-udl(0) <= ur1(rg(i), rg(i + 1), 0) + sum(min(0, ur1(rg(i), rg(i + 1), k + 1)) for k in range(7)) for i in range(rM(0)))
assert all(1 <= ur2(rg(i), rg(i + 1), 0) + sum(min(0, ur2(rg(i), rg(i + 1), k + 1)) for k in range(7)) for i in range(rM(0)))
@table(2, max(pNP(0), pNP(1)), max(pNP(0), pNP(1)), 13)
def uF(m: Nat, s: Nat, r: Nat, n: Nat) -> Real:
    return uF1(cpi / (ppp(m, s) + ppp(m, r)), ppp(m, s) * ppp(m, r) / (ppp(m, s) + ppp(m, r)), pdd(m, s, r), n) if r <= s and n <= psL(m, s) + psL(m, r) else 0
def uer0(m: Nat, h: Nat, g: Nat) -> Real:
    s = phs(m, 0, h)
    r = phs(m, 0, g)
    t = phl(m, 0, h, 0) + phl(m, 0, g, 0)
    u = phl(m, 0, h, 1) + phl(m, 0, g, 1)
    v = phl(m, 0, h, 2) + phl(m, 0, g, 2)
    x = ppc(m, s, 0) - ppc(m, r, 0)
    y = ppc(m, s, 1) - ppc(m, r, 1)
    z = hg0(v) * sum(hg1(t, i) * x ** (t - 2 * i) * sum(hg1(u, j) * y ** (u - 2 * j) * uF(m, s, r, t - i + (u - j) + v // 2) for j in range(u // 2 + 1)) for i in range(t // 2 + 1))
    return z if (phl(m, 0, g, 0) + phl(m, 0, g, 1) + phl(m, 0, g, 2)) % 2 == 0 else -z
def uer2(m: Nat, h: Nat, g: Nat) -> Real:
    return uer0(m, h, g) if phs(m, 0, g) <= phs(m, 0, h) else uer0(m, g, h)
@table(2, max(pNH(0, 0), pNH(1, 0)), max(pNH(0, 0) // 2 + 1, pNH(1, 0) // 2 + 1))
def uer1(m: Nat, h: Nat, i: Nat) -> Real:
    return uer2(m, h, h - i if i <= h else h + pNH(m, 0) - i)
def uer3(m: Nat, h: Nat, g: Nat) -> Real:
    return uer1(m, h, h - g) if 2 * (h - g) <= pNH(m, 0) else uer1(m, g, pNH(m, 0) - (h - g))
def uer(m: Nat, h: Nat, g: Nat) -> Real:
    return uer3(m, max(h, g), min(h, g))
@table(2, max(pNH(0, 0), pNH(1, 0)), max(pN(0, 0, 0), pN(1, 0, 0)))
def uea0(m: Nat, h: Nat, i: Nat) -> Real:
    return sum(0 if pix(m, 0, i, k) == 0 else pcf(m, 0, i, k) * uer(m, h, pix(m, 0, i, k) - 1) for k in range(pcnt(m, 0, i)))
@table(2, max(pNH(0, 0), pNH(1, 0)), max(pN(0, 0, 1), pN(1, 0, 1)))
def uea1(m: Nat, h: Nat, i: Nat) -> Real:
    return sum(boc(m % 4, ppb(m, 0, 0 + 1, i), k) * uea0(m, h, pjx(m, 0, 0, i, k)) for k in range(bcn(m % 4, ppb(m, 0, 0 + 1, i))))
@table(2, max(pNH(0, 0), pNH(1, 0)), max(pN(0, 0, 2), pN(1, 0, 2)))
def uea2(m: Nat, h: Nat, i: Nat) -> Real:
    return sum(boc(m % 4, ppb(m, 0, 1 + 1, i), k) * uea1(m, h, pjx(m, 0, 1, i, k)) for k in range(bcn(m % 4, ppb(m, 0, 1 + 1, i))))
@table(2, max(pN(0, 0, 2), pN(1, 0, 2)), max(pN(0, 0, 0), pN(1, 0, 0)))
def ueb0(m: Nat, h: Nat, i: Nat) -> Real:
    return sum(0 if pix(m, 0, i, k) == 0 else pcf(m, 0, i, k) * uea2(m, pix(m, 0, i, k) - 1, h) for k in range(pcnt(m, 0, i)))
@table(2, max(pN(0, 0, 2), pN(1, 0, 2)), max(pN(0, 0, 1), pN(1, 0, 1)))
def ueb1(m: Nat, h: Nat, i: Nat) -> Real:
    return sum(boc(m % 4, ppb(m, 0, 0 + 1, i), k) * ueb0(m, h, pjx(m, 0, 0, i, k)) for k in range(bcn(m % 4, ppb(m, 0, 0 + 1, i))))
@table(2, max(pN(0, 0, 2), pN(1, 0, 2)), max(pN(0, 0, 2), pN(1, 0, 2)))
def ueb2(m: Nat, h: Nat, i: Nat) -> Real:
    return sum(boc(m % 4, ppb(m, 0, 1 + 1, i), k) * ueb1(m, h, pjx(m, 0, 1, i, k)) for k in range(bcn(m % 4, ppb(m, 0, 1 + 1, i))))
@table(2, max(pN(0, 0, 2), pN(1, 0, 2)), max(pN(0, 0, 3), pN(1, 0, 3)))
def ueb3(m: Nat, h: Nat, i: Nat) -> Real:
    return sum(boc(m % 4, ppb(m, 0, 2 + 1, i), k) * ueb2(m, h, pjx(m, 0, 2, i, k)) for k in range(bcn(m % 4, ppb(m, 0, 2 + 1, i))))
@table(2, max(pN(0, 0, 2), pN(1, 0, 2)), max(pN(0, 0, 4), pN(1, 0, 4)))
def ueb4(m: Nat, h: Nat, i: Nat) -> Real:
    return sum(boc(m % 4, ppb(m, 0, 3 + 1, i), k) * ueb3(m, h, pjx(m, 0, 3, i, k)) for k in range(bcn(m % 4, ppb(m, 0, 3 + 1, i))))
@table(2, max(pN(0, 0, 4), pN(1, 0, 4)), max(pN(0, 0, 3), pN(1, 0, 3)))
def uec3(m: Nat, h: Nat, i: Nat) -> Real:
    return sum(boc(m % 4, ppb(m, 0, 2 + 1, i), k) * ueb4(m, pjx(m, 0, 2, i, k), h) for k in range(bcn(m % 4, ppb(m, 0, 2 + 1, i))))
@table(2, max(pN(0, 0, 4), pN(1, 0, 4)), max(pN(0, 0, 4), pN(1, 0, 4)))
def uez(m: Nat, h: Nat, i: Nat) -> Real:
    return sum(boc(m % 4, ppb(m, 0, 3 + 1, i), k) * uec3(m, h, pjx(m, 0, 3, i, k)) for k in range(bcn(m % 4, ppb(m, 0, 3 + 1, i))))
def uor0(m: Nat, h: Nat, g: Nat) -> Real:
    s = phs(m, 1, h)
    r = phs(m, 1, g)
    t = phl(m, 1, h, 0) + phl(m, 1, g, 0)
    u = phl(m, 1, h, 1) + phl(m, 1, g, 1)
    v = phl(m, 1, h, 2) + phl(m, 1, g, 2)
    x = ppc(m, s, 0) - ppc(m, r, 0)
    y = ppc(m, s, 1) - ppc(m, r, 1)
    z = hg0(v) * sum(hg1(t, i) * x ** (t - 2 * i) * sum(hg1(u, j) * y ** (u - 2 * j) * uF(m, s, r, t - i + (u - j) + v // 2) for j in range(u // 2 + 1)) for i in range(t // 2 + 1))
    return z if (phl(m, 1, g, 0) + phl(m, 1, g, 1) + phl(m, 1, g, 2)) % 2 == 0 else -z
def uor2(m: Nat, h: Nat, g: Nat) -> Real:
    return uor0(m, h, g) if phs(m, 1, g) <= phs(m, 1, h) else uor0(m, g, h)
@table(2, max(pNH(0, 1), pNH(1, 1)), max(pNH(0, 1) // 2 + 1, pNH(1, 1) // 2 + 1))
def uor1(m: Nat, h: Nat, i: Nat) -> Real:
    return uor2(m, h, h - i if i <= h else h + pNH(m, 1) - i)
def uor3(m: Nat, h: Nat, g: Nat) -> Real:
    return uor1(m, h, h - g) if 2 * (h - g) <= pNH(m, 1) else uor1(m, g, pNH(m, 1) - (h - g))
def uor(m: Nat, h: Nat, g: Nat) -> Real:
    return uor3(m, max(h, g), min(h, g))
def uoa0(m: Nat, h: Nat, i: Nat) -> Real:
    return sum(0 if pix(m, 1, i, k) == 0 else pcf(m, 1, i, k) * uor(m, h, pix(m, 1, i, k) - 1) for k in range(pcnt(m, 1, i)))
@table(2, max(pNH(0, 1), pNH(1, 1)), max(pN(0, 1, 1), pN(1, 1, 1)))
def uoa1(m: Nat, h: Nat, i: Nat) -> Real:
    return sum(boc(m % 4, ppb(m, 1, 0 + 1, i), k) * uoa0(m, h, pjx(m, 1, 0, i, k)) for k in range(bcn(m % 4, ppb(m, 1, 0 + 1, i))))
@table(2, max(pNH(0, 1), pNH(1, 1)), max(pN(0, 1, 2), pN(1, 1, 2)))
def uoa2(m: Nat, h: Nat, i: Nat) -> Real:
    return sum(boc(m % 4, ppb(m, 1, 1 + 1, i), k) * uoa1(m, h, pjx(m, 1, 1, i, k)) for k in range(bcn(m % 4, ppb(m, 1, 1 + 1, i))))
def uob0(m: Nat, h: Nat, i: Nat) -> Real:
    return sum(0 if pix(m, 1, i, k) == 0 else pcf(m, 1, i, k) * uoa2(m, pix(m, 1, i, k) - 1, h) for k in range(pcnt(m, 1, i)))
@table(2, max(pN(0, 1, 2), pN(1, 1, 2)), max(pN(0, 1, 1), pN(1, 1, 1)))
def uob1(m: Nat, h: Nat, i: Nat) -> Real:
    return sum(boc(m % 4, ppb(m, 1, 0 + 1, i), k) * uob0(m, h, pjx(m, 1, 0, i, k)) for k in range(bcn(m % 4, ppb(m, 1, 0 + 1, i))))
@table(2, max(pN(0, 1, 2), pN(1, 1, 2)), max(pN(0, 1, 2), pN(1, 1, 2)))
def uob2(m: Nat, h: Nat, i: Nat) -> Real:
    return sum(boc(m % 4, ppb(m, 1, 1 + 1, i), k) * uob1(m, h, pjx(m, 1, 1, i, k)) for k in range(bcn(m % 4, ppb(m, 1, 1 + 1, i))))
@table(2, max(pN(0, 1, 2), pN(1, 1, 2)), max(pN(0, 1, 3), pN(1, 1, 3)))
def uob3(m: Nat, h: Nat, i: Nat) -> Real:
    return sum(boc(m % 4, ppb(m, 1, 2 + 1, i), k) * uob2(m, h, pjx(m, 1, 2, i, k)) for k in range(bcn(m % 4, ppb(m, 1, 2 + 1, i))))
@table(2, max(pN(0, 1, 2), pN(1, 1, 2)), max(pN(0, 1, 4), pN(1, 1, 4)))
def uob4(m: Nat, h: Nat, i: Nat) -> Real:
    return sum(boc(m % 4, ppb(m, 1, 3 + 1, i), k) * uob3(m, h, pjx(m, 1, 3, i, k)) for k in range(bcn(m % 4, ppb(m, 1, 3 + 1, i))))
@table(2, max(pN(0, 1, 4), pN(1, 1, 4)), max(pN(0, 1, 3), pN(1, 1, 3)))
def uoc3(m: Nat, h: Nat, i: Nat) -> Real:
    return sum(boc(m % 4, ppb(m, 1, 2 + 1, i), k) * uob4(m, pjx(m, 1, 2, i, k), h) for k in range(bcn(m % 4, ppb(m, 1, 2 + 1, i))))
@table(2, max(pN(0, 1, 4), pN(1, 1, 4)), max(pN(0, 1, 4), pN(1, 1, 4)))
def uoz(m: Nat, h: Nat, i: Nat) -> Real:
    return sum(boc(m % 4, ppb(m, 1, 3 + 1, i), k) * uoc3(m, h, pjx(m, 1, 3, i, k)) for k in range(bcn(m % 4, ppb(m, 1, 3 + 1, i))))
def uU(m: Nat, p: Nat, q: Nat, r: Nat, t: Nat) -> Real:
    return 0 if pcl(m, p, q) != pcl(m, r, t) else uez(m, pmo(m, p, q), pmo(m, r, t)) if pcl(m, p, q) == 0 else uoz(m, pmo(m, p, q), pmo(m, r, t))

# The sums of squares: a Gram matrix of rows of 16-bit numbers.
def ghi(i0: Nat) -> Nat: ...
def glo(i0: Nat) -> Nat: ...
def gb(i0: Nat, i1: Nat) -> Nat: ...
def gl(i0: Nat, i1: Nat) -> Nat: ...
def go(i0: Nat, i1: Nat) -> Nat: ...
def gs(i0: Nat, i1: Nat) -> Real: ...
def gI(i0: Nat, i1: Nat, i2: Nat, i3: Nat) -> Nat: ...
def gone(i0: Nat) -> Nat: ...
def gMq(i0: Nat, i1: Nat, i2: Nat) -> Real: ...
@table(pmx(19))
def gP(w: Nat) -> Nat:
    return sum((256 * ghi(4 * w + t) + glo(4 * w + t) - 128) * 65536 ** t for t in range(4))
def gd1(a: Nat, b: Nat, n: Nat) -> Nat:
    return sum(w44(gP(a + w), gP(b + w)) for w in range(n))
@table(2, pmx(20), pmx(21))
def gD(m: Nat, i: Nat, t: Nat) -> Nat:
    return gd1(go(m, i), go(m, i - t), min(gl(m, i), gl(m, i - t))) if t <= i and gb(m, i) == gb(m, i - t) else 0
def gK(m: Nat, i: Nat, j: Nat) -> Real:
    return 0 if gb(m, i) != gb(m, j) or gl(m, i) == 0 else gs(m, i) * gs(m, j) * ((real(gD(m, max(i, j), max(i, j) - min(i, j))) - 8589934592 * min(gl(m, i), gl(m, j))) / 2)
@table(2, lK(1), bn(0), lK(1), bn(0))
def gA0(m: Nat, p: Nat, q: Nat, r: Nat, s: Nat) -> Real:
    return sum(lc(k) * sum(xA0(m, k, a, p, q) * xA0(m, k, a, r, s) for a in range(xN(m, k))) for k in range(3))
def gA1(m: Nat, p: Nat, q: Nat, r: Nat, s: Nat) -> Real:
    return gA0(m, p, q, r, s) if p < lK(1) and r < lK(1) else 0
def gA(m: Nat, p: Nat, q: Nat, r: Nat, s: Nat) -> Real:
    return 0 if lK(1) <= max(min(p, q), min(r, s)) else gA1(m, p, q, r, s) - gA1(m, q, p, r, s) - gA1(m, p, q, s, r) + gA1(m, q, p, s, r)
def gsg(p: Nat, q: Nat, x: Real) -> Real:
    return x if q <= p else -x
def gQ(m: Nat, p: Nat, q: Nat, r: Nat, s: Nat) -> Real:
    return gK(m, gI(m, 2, p, q), gI(m, 2, r, s)) + gsg(p, q, gsg(r, s, gK(m, gI(m, 3, p, q), gI(m, 3, r, s))))
def gV(m: Nat, p: Nat, q: Nat, r: Nat, s: Nat) -> Real:
    return gK(m, gI(m, 0, p, r), gI(m, 0, s, q)) - gK(m, gI(m, 1, p, s), gI(m, 1, r, q)) + gQ(m, p, q, r, s) + 0.5 * (gA(m, p, r, s, q) - gK(m, gI(m, 1, p, r), gI(m, 1, s, q)))
def gQ1(m: Nat, p: Nat, r: Nat) -> Real:
    return sum(2 * (gQ(m, p, q, r, q) + gQ(m, q, p, q, r)) - gQ(m, q, p, r, q) - gQ(m, p, q, q, r) for q in range(bn(m)))
def gh(m: Nat, p: Nat, r: Nat) -> Real:
    return 2 * gK(m, gI(m, 0, p, r), gone(m)) + sum(gK(m, gI(m, 0, p, q), gI(m, 0, r, q)) for q in range(bn(m))) + 1.5 * sum(gK(m, gI(m, 1, p, q), gI(m, 1, r, q)) for q in range(bn(m))) + 0.5 * sum(gA(m, p, q, r, q) for q in range(bn(m))) - gQ1(m, p, r)
assert all(gb(m, gI(m, t, p, q)) % 2 == pcl(m, p, q) for m in range(2) for t in range(4) for p in range(bn(m)) for q in range(bn(m)))
assert all(pcl(m, p, q) == pcl(m, r, s) or gA0(m, p, q, r, s) == 0 for m in range(2) for p in range(lK(1)) for q in range(bn(m)) for r in range(lK(1)) for s in range(bn(m)))
assert all(psd(bn(m), lambda p, q: gMq(m, p, q)) and psd(bn(m), lambda p, q: oh(m, p, q) - gh(m, p, q) + gMq(m, p, q)) for m in range(2))

# Pairs of orbitals fall in four blocks. In each, the two-body part lies below the inverse of U.
def yN(i0: Nat, i1: Nat) -> Nat: ...
def yP(i0: Nat, i1: Nat, i2: Nat) -> Nat: ...
def yQ(i0: Nat, i1: Nat, i2: Nat) -> Nat: ...
def ypl(i0: Nat, i1: Nat, i2: Nat) -> Nat: ...
def yd(i0: Nat, i1: Nat, i2: Nat) -> Real: ...
def ye(i0: Nat) -> Real: ...
def ycl(m: Nat, p: Nat, q: Nat) -> Nat:
    return pcl(m, p, q) if p < bn(m) and q < bn(m) else 0 if p == q else 2
def ybk(m: Nat, p: Nat, q: Nat) -> Nat:
    return 2 * ycl(m, p, q) + (0 if q <= p else 1)
assert all(all(ybk(m, p, q) < 6 and ypl(m, p, q) < yN(m, ybk(m, p, q)) and yP(m, ybk(m, p, q), ypl(m, p, q)) == p and yQ(m, ybk(m, p, q), ypl(m, p, q)) == q for p in range(bn(m) + 6) for q in range(bn(m) + 6)) and all(yP(m, c, i) < bn(m) + 6 and yQ(m, c, i) < bn(m) + 6 and ybk(m, yP(m, c, i), yQ(m, c, i)) == c and ypl(m, yP(m, c, i), yQ(m, c, i)) == i for c in range(6) for i in range(yN(m, c))) and all(0 < yd(m, c, i) for c in range(6) for i in range(yN(m, c))) for m in range(2))
def yU0(m: Nat, p: Nat, q: Nat, r: Nat, s: Nat) -> Real:
    return (uU(m, p, r, q, s) if r < bn(m) else eB(m, r - bn(m), p, q)) if p < bn(m) else eB(m, p - bn(m), r, s) if r < bn(m) else eU(m, p - bn(m), r - bn(m))
def yU1(m: Nat, p: Nat, q: Nat, r: Nat, s: Nat) -> Real:
    return yU0(m, p, q, r, s) + gsg(r, s, yU0(m, p, q, s, r))
def yU(m: Nat, c: Nat, i: Nat, j: Nat) -> Real:
    return 2 * yd(m, c, i) * yd(m, c, j) * yU1(m, yP(m, c, i), yQ(m, c, i), yP(m, c, j), yQ(m, c, j))
@table(2, 4, pmx(22))
def yw(m: Nat, c: Nat, i: Nat) -> Real:
    return (0.25 if yP(m, c, i) == yQ(m, c, i) else 0.5) / yd(m, c, i)
def yZ0(m: Nat, p: Nat, q: Nat, r: Nat, s: Nat) -> Real:
    return (gV(m, p, q, r, s) + gV(m, q, p, s, r) if r < bn(m) and s < bn(m) else real(2) if s == r and p == (r - bn(m)) // 2 and q == (r - bn(m)) // 2 else 0) if p < bn(m) and q < bn(m) else 0
def yZ1(m: Nat, p: Nat, q: Nat, r: Nat, s: Nat) -> Real:
    return yZ0(m, p, q, r, s) + gsg(r, s, yZ0(m, p, q, s, r))
def yZ(m: Nat, c: Nat, i: Nat, j: Nat) -> Real:
    return 2 * yw(m, c, i) * yw(m, c, j) * yZ1(m, yP(m, c, i), yQ(m, c, i), yP(m, c, j), yQ(m, c, j))
def yZt(m: Nat, c: Nat, l: Nat, k: Nat) -> Real:
    return yZ(m, c, l, k) + yZ(m, c, k, l) if l < k else yZ(m, c, l, k) + (ye(3) + ye(4) / 2) if l == k else 0
def yYp0(m: Nat, c: Nat, i: Nat, w: Nat) -> Nat:
    return sum((flo(yU(m, c, i, 4 * w + t) / ye(0) + 32768.5, 16, 0, 32768) if i < yN(m, c) and 4 * w + t < yN(m, c) else 32768) * 65536 ** t for t in range(4))
@table(8 * pmx(22), pmx(22) // 4)
def yYp1(r: Nat, w: Nat) -> Nat:
    return yYp0(r % 2, r // 2 % 4, r // 8, w)
def yZp0(m: Nat, c: Nat, k: Nat, w: Nat) -> Nat:
    return sum((flo(yZt(m, c, 2 * w + t, k) / ye(1) + 2147483648.5, 32, 0, 2147483648) if k < yN(m, c) and 2 * w + t <= k else 2147483648) * 4294967296 ** t for t in range(2))
@table(8 * pmx(22), pmx(22) // 2)
def yZp1(r: Nat, w: Nat) -> Nat:
    return yZp0(r % 2, r // 2 % 4, r // 8, w)
def yd1(a: Nat, b: Nat, n: Nat) -> Nat:
    return sum(w42(yYp1(a, w), yZp1(b, 2 * w), yZp1(b, 2 * w + 1)) for w in range(n))
@table(2, 4, pmx(22), pmx(22))
def yYZ0(m: Nat, c: Nat, i: Nat, k: Nat) -> Nat:
    return yd1(8 * i + 2 * c + m, 8 * k + 2 * c + m, k // 4 + 1) if i < yN(m, c) and k < yN(m, c) else 0
def yYZ(m: Nat, c: Nat, i: Nat, k: Nat) -> Real:
    return ye(0) * ye(1) * ((real(yYZ0(m, c, i, k)) - 562949953421312 * (k // 4 + 1)) / 2)
def yTp0(m: Nat, c: Nat, i: Nat, w: Nat) -> Nat:
    return sum((flo(yYZ(m, c, i, 2 * w + t) / ye(2) + 2147483648.5001, 32, 0, 2147483648) if i < yN(m, c) and 2 * w + t < yN(m, c) else 2147483648) * 4294967296 ** t for t in range(2))
@table(8 * pmx(22), pmx(22) // 2)
def yTp1(r: Nat, w: Nat) -> Nat:
    return yTp0(r % 2, r // 2 % 4, r // 8, w)
def yd2(a: Nat, b: Nat, n: Nat) -> Nat:
    return sum(w42(yYp1(a, w), yTp1(b, 2 * w), yTp1(b, 2 * w + 1)) for w in range(n))
def yY(m: Nat, c: Nat, i: Nat, l: Nat) -> Real:
    return ye(0) * (real(dg16(yYp1(8 * i + 2 * c + m, l // 4), l)) - 32768)
def yZd(m: Nat, c: Nat, l: Nat, k: Nat) -> Real:
    return ye(1) * (real(dg32(yZp1(8 * k + 2 * c + m, l // 2), l)) - 2147483648)
def yT(m: Nat, c: Nat, i: Nat, k: Nat) -> Real:
    return ye(2) * (real(dg32(yTp1(8 * i + 2 * c + m, k // 2), k)) - 2147483648)
def yTY(m: Nat, c: Nat, i: Nat, j: Nat) -> Real:
    return ye(0) * ye(2) * ((real(yd2(8 * j + 2 * c + m, 8 * i + 2 * c + m, yN(m, c) // 4 + 1)) - 562949953421312 * (yN(m, c) // 4 + 1)) / 2)
assert 0 < ye(3) and 0 < ye(4)
assert all((l < yN(m, c) or dg16(yYp1(8 * k + 2 * c + m, l // 4), l) == 32768) and (l <= k or dg32(yZp1(8 * k + 2 * c + m, l // 2), l) == 2147483648) for m in range(2) for c in range(4) for k in range(yN(m, c)) for l in range(4 * (yN(m, c) // 4 + 1)))
assert all(show(sum((yZt(m, c, l, k) - yZd(m, c, l, k)) ** 2 for l in range(yN(m, c)) for k in range(yN(m, c)))) <= ye(3) ** 2 and show(sum((yYZ(m, c, i, k) - yT(m, c, i, k)) ** 2 for i in range(yN(m, c)) for k in range(yN(m, c)))) <= ye(4) ** 2 for m in range(2) for c in range(4))
assert all(psd(yN(m, c), lambda i, j: 2 * yY(m, c, i, j) - yU(m, c, i, j) - yTY(m, c, i, j) - (ye(4) if i == j else 0)) for m in range(2) for c in range(4))
def lower(m: Nat) -> Real:
    return nuE(m) - sum(ec(m, c, j) ** 2 / (2 * ee(m, c, j)) for c in range(6) for j in range(en(c))) - 171 * udl(0) - sum(lc(k) * ((19 + lD(m, k)) / 2) for k in range(3 + lK(0))) - 19 * okap(m) - gK(m, gone(m), gone(m)) - sum(gQ1(m, p, p) for p in range(bn(m))) - 2 * sum(gMq(m, p, p) for p in range(bn(m)))
def lE(i0: Nat) -> Real: ...
assert all(lE(m) <= show(lower(m)) for m in range(2))

assert -1.91089 <= lE(0) - tE(1) and tE(0) - lE(1) < 1.95441
```

## Proof

Comments that start with `-->` or `/->` are Lean's own output: what is new in the first goal and its hypotheses before the next tactic, apart from very long entries. In them, … is a subterm that hasn't changed since that goal or hypothesis was last shown.

```lean
-- Left out here: 1342 repetitive declarations (Config, unit, unitOf, …, overlap_wave).
section
noncomputable section
namespace Eng
open QM Finset Real Numerics

def BB (k : ℝ → ℝ) (ρ σ : Fn) : ℝ := ∫ x, ∫ y, ρ x * σ y * k ‖x - y‖

def IsLin (L : Fn → ℝ) : Prop := ∀ (n : ℕ) (c : ℕ → ℝ) (ρ : ℕ → Fn), (∀ k < n, Rapid (ρ k)) →
  L (fun x => ∑ k ∈ range n, c k * ρ k x) = ∑ k ∈ range n, c k * L (ρ k)

theorem rapid_comb {n : ℕ} (c : ℕ → ℝ) {ρ : ℕ → Fn} (h : ∀ k < n, Rapid (ρ k)) :
    Rapid fun x => ∑ k ∈ range n, c k * ρ k x := by
  apply Rapid.sum; intro k hk; have := h k (mem_range.1 hk); /-> k : ℕ;  hk : k ∈ range n;  this : Rapid (ρ k)  ⊢ Rapid fun x => c k * ρ k x -/ fun_prop

theorem trial_comb {n : ℕ} (c : ℕ → ℝ) {ρ : ℕ → Fn} (h : ∀ k < n, Trial (ρ k)) :
    Trial fun x => ∑ k ∈ range n, c k * ρ k x := by
  apply Trial.sum; intro k hk; have := h k (mem_range.1 hk); fun_prop

theorem isLin_right {k : ℝ → ℝ} (hk : Weight fun z : Space => k ‖z‖) {ρ : Fn} (hρ : Rapid ρ) :
    IsLin (BB k ρ) := by
  intro n c σ h
  --> n : ℕ;  c : ℕ → ℝ;  σ : ℕ → Space → ℝ;  h : ∀ k < n, Rapid (σ k)
  --> ⊢ (BB k ρ fun x => ∑ k ∈ range n, c k * σ k x) = ∑ k_1 ∈ range n, c k_1 * BB k ρ (σ k_1)
  simpa [BB] using interaction_sum_sum (ρ := fun _ : ℕ => ρ) hk {0} (range n) (fun _ => 1) c
    (fun _ _ => hρ) (fun j hj => h j (mem_range.1 hj))

theorem isLin_left {k : ℝ → ℝ} (hk : Weight fun z : Space => k ‖z‖) {ρ : Fn} (hρ : Rapid ρ) :
    IsLin (BB k · ρ) := by
  intro n c σ h
  --> n : ℕ;  c : ℕ → ℝ;  σ : ℕ → Space → ℝ;  h : ∀ k < n, Rapid (σ k)
  --> ⊢ ((fun x => BB k x ρ) fun x => ∑ k ∈ range n, c k * σ k x) = ∑ k_1 ∈ range n, c k_1 * (fun x => BB k x ρ) (σ k_1)
  simpa [BB] using interaction_sum_sum (σ := fun _ : ℕ => ρ) hk (range n) {0} c (fun _ => 1)
    (fun j hj => h j (mem_range.1 hj)) (fun _ _ => hρ)

theorem isLin_int {V : Fn} (hV : Weight V) : IsLin fun ρ => ∫ x, ρ x * V x := by
  intro n c σ h
  --> n : ℕ;  c : ℕ → ℝ;  σ : ℕ → Space → ℝ;  h : ∀ k < n, Rapid (σ k)
  --> ⊢ ((fun ρ => ∫ (x : Space), ρ x * V x) fun x => ∑ k ∈ range n, c k * σ k x) = ∑ k ∈ range n, c k * (fun ρ => ∫ (x : Space), ρ x * V x) (σ k)
  simp only [sum_mul, mul_assoc, ← integral_const_mul]
  --> ⊢ ∫ (x : Space), ∑ x_1 ∈ range n, c x_1 * (σ x_1 x * V x) = ∑ x ∈ range n, ∫ (a : Space), c x * (σ x a * V a)
  exact integral_finsetSum _ fun k hk => by have := h k (mem_range.1 hk); /-> k : ℕ;  hk : k ∈ range n;  this : Rapid (σ k)  ⊢ Integrable (fun x => c k * (σ k x * V x)) volume -/ fun_prop

theorem BB_comm {k : ℝ → ℝ} (hk : Weight fun z : Space => k ‖z‖) {ρ σ : Fn} (hρ : Rapid ρ)
    (hσ : Rapid σ) : BB k ρ σ = BB k σ ρ := by
  rw [BB, integral_integral_swap ((HermiteGaussian.integrable_pair hk hρ hσ).congr (ae_of_all _ fun _ => mul_comm _ _))]
  unfold BB; congr 1; ext x; congr 1; ext y
  rw [norm_sub_rev]; ring

def mir : Space ≃ₗᵢ[ℝ] Space := LinearIsometryEquiv.piLpCongrRight 2 fun k =>
  if k = 2 then LinearIsometryEquiv.neg ℝ else LinearIsometryEquiv.refl ℝ ℝ

theorem mir_apply (x : Space) (k : Fin 3) : mir x k = if k = 2 then -x k else x k := by
  fin_cases k <;> simp [mir]

theorem mir_int (f : Fn) : ∫ x, f (mir x) = ∫ x, f x :=
  mir.measurePreserving.integral_comp mir.toHomeomorph.measurableEmbedding f

def Par (n : ℕ) (f : Fn) : Prop := ∀ x, f (mir x) = (-1) ^ n * f x

theorem Par.mul {n m : ℕ} {f g : Fn} (hf : Par n f) (hg : Par m g) : Par (n + m) fun x => f x * g x := by
  intro x; simp only [hf x, hg x]; /-> x : Space  ⊢ (-1) ^ n * f x * ((-1) ^ m * g x) = (-1) ^ (n + m) * (f x * g x) -/ ring

theorem BB_zero (k : ℝ → ℝ) {n m : ℕ} {f g : Fn} (hf : Par n f) (hg : Par m g) (h : n % 2 ≠ m % 2) :
    BB k f g = 0 := by
  have h1 : BB k f g = (-1) ^ (n + m) * BB k f g := by
    simp only [BB, ← integral_const_mul]
    --> ⊢ ∫ (x : Space) (y : Space), f x * g y * k ‖x - y‖ = ∫ (a : Space) (a_1 : Space), (-1) ^ (n + m) * (f a * g a_1 * k ‖a - a_1‖)
    rw [← mir_int]; congr 1; ext x
    --> x : Space
    --> ⊢ ∫ (y : Space), f (mir x) * g y * k ‖mir x - y‖ = ∫ (a : Space), (-1) ^ (n + m) * (f x * g a * k ‖x - a‖)
    rw [← mir_int]; congr 1; ext y
    --> y : Space  ⊢ f (mir x) * g (mir y) * k ‖mir x - mir y‖ = (-1) ^ (n + m) * (f x * g y * k ‖x - y‖)
    rw [← map_sub, mir.norm_map, hf, hg]; /-> ⊢ (-1) ^ n * f x * ((-1) ^ m * g y) * k ‖x - y‖ = (-1) ^ (n + m) * (f x * g y * k ‖x - y‖) -/ ring
  rw [Odd.neg_one_pow (Nat.odd_iff.2 (by omega))] at h1
  --> h1 : BB k f g = -1 * BB k f g
  linarith

def hsum (F : ℕ → ℝ) (t u v : ℕ) (x y : ℝ) : ℝ :=
  hg0 v * ∑ i ∈ range (t / 2 + 1), hg1 t i * x ^ (t - 2 * i) *
    ∑ j ∈ range (u / 2 + 1), hg1 u j * y ^ (u - 2 * j) * F (t - i + (u - j) + v / 2)

def hfull (F : ℕ → ℝ) (l : Fin 3 → ℕ) (X : Space) : ℝ :=
  ∑ i ∈ range (l 0 + 1), qm_gauss_coefficient (l 0) i (X 0) *
  ∑ j ∈ range (l 1 + 1), qm_gauss_coefficient (l 1) j (X 1) *
  ∑ k ∈ range (l 2 + 1), qm_gauss_coefficient (l 2) k (X 2) * F (i + j + k)

open HermiteGaussian in
theorem coef_hom (x : ℝ) (n t : ℕ) :
    qm_gauss_coefficient t n x = qm_gauss_coefficient t n 1 * x ^ (2 * n - t) := …  -- left out, as it's proved elsewhere

open HermiteGaussian in
theorem coef_sum (x : ℝ) (t : ℕ) (F : ℕ → ℝ) : ∑ i ∈ range (t + 1), qm_gauss_coefficient t i x * F i =
    ∑ i ∈ range (t / 2 + 1), hg1 t i * x ^ (t - 2 * i) * F (t - i) := by
  rw [← sum_range_reflect, ← sum_subset (range_mono (show t / 2 + 1 ≤ t + 1 by omega))]
  --> ⊢ ∑ x_1 ∈ range (t / 2 + 1), qm_gauss_coefficient t (t + 1 - 1 - x_1) x * F (t + 1 - 1 - x_1) = …
  · refine sum_congr rfl fun i hi => ?_
    --> i : ℕ;  hi : i ∈ range (t / 2 + 1)
    --> ⊢ qm_gauss_coefficient t (t + 1 - 1 - i) x * F (t + 1 - 1 - i) = hg1 t i * x ^ (t - 2 * i) * F (t - i)
    have := mem_range.1 hi
    --> this : i < t / 2 + 1
    rw [coef_hom, hg1, Nat.add_sub_cancel, show 2 * (t - i) - t = t - 2 * i by omega]
  --> ⊢ ∀ x_1 ∈ range (t + 1), x_1 ∉ range (t / 2 + 1) → qm_gauss_coefficient t (t + 1 - 1 - x_1) x * F (t + 1 - 1 - x_1) = 0
  · intro i h1 h2
    --> i : ℕ;  h1 : i ∈ range (t + 1);  h2 : i ∉ range (t / 2 + 1)
    --> ⊢ qm_gauss_coefficient t (t + 1 - 1 - i) x * F (t + 1 - 1 - i) = 0
    simp only [mem_range] at h1 h2
    --> h1 : i < t + 1;  h2 : ¬i < t / 2 + 1
    rw [coefficient_eq_zero (by omega), zero_mul]

open HermiteGaussian in
theorem coef_sum0 {v : ℕ} (F : ℕ → ℝ) :
    ∑ i ∈ range (v + 1), qm_gauss_coefficient v i 0 * F i = hg0 v * F (v / 2) := by
  refine sum_eq_single_of_mem (v / 2) (mem_range.2 (by omega)) fun i _ hi => ?_
  by_cases h : 2 * i < v
  · rw [coefficient_eq_zero (by omega), zero_mul]
  · rw [coef_hom, zero_pow (by omega)]; simp

theorem hfull_eq (F : ℕ → ℝ) {l : Fin 3 → ℕ} {X : Space} (hX : X 2 = 0) :
    hfull F l X = hsum F (l 0) (l 1) (l 2) (X 0) (X 1) := by
  simp only [hfull, hX, coef_sum0]
  --> ⊢ ∑ x ∈ range (l 0 + 1), qm_gauss_coefficient (l 0) x (X.ofLp 0) * ∑ x_1 ∈ range (l 1 + 1), qm_gauss_coefficient (l 1) x_1 (X.ofLp 1) * (hg0 (l 2) * F (x + x_1 + l 2 / 2)) = …
  simp only [coef_sum, hsum]
  --> ⊢ ∑ i ∈ range (l 0 / 2 + 1), hg1 (l 0) i * X.ofLp 0 ^ (l 0 - 2 * i) * ∑ i_1 ∈ range (l 1 / 2 + 1), hg1 (l 1) i_1 * X.ofLp 1 ^ (l 1 - 2 * i_1) * (hg0 (l 2) * F (l 0 - i + (l 1 - i_1) + l 2 / 2)) = hg0 (l 2) * ∑ i ∈ range (l 0 / 2 + 1), hg1 (l 0) i * X.ofLp 0 ^ (l 0 - 2 * i) * ∑ j ∈ range (l 1 / 2 + 1), hg1 (l 1) j * X.ofLp 1 ^ (l 1 - 2 * j) * F (l 0 - i + (l 1 - j) + l 2 / 2)
  simp only [mul_sum]
  --> ⊢ ∑ x ∈ range (l 0 / 2 + 1), ∑ i ∈ range (l 1 / 2 + 1), hg1 (l 0) x * X.ofLp 0 ^ (l 0 - 2 * x) * (hg1 (l 1) i * X.ofLp 1 ^ (l 1 - 2 * i) * (hg0 (l 2) * F (l 0 - x + (l 1 - i) + l 2 / 2))) = ∑ x ∈ range (l 0 / 2 + 1), ∑ i ∈ range (l 1 / 2 + 1), hg0 (l 2) * (hg1 (l 0) x * X.ofLp 0 ^ (l 0 - 2 * x) * (hg1 (l 1) i * X.ofLp 1 ^ (l 1 - 2 * i) * F (l 0 - x + (l 1 - i) + l 2 / 2)))
  exact sum_congr rfl fun _ _ => sum_congr rfl fun _ _ => by ring

theorem hfull_mul (c : ℝ) (F : ℕ → ℝ) (l X) : hfull (fun n => c * F n) l X = c * hfull F l X := by
  simp only [hfull, mul_sum]
  exact sum_congr rfl fun _ _ => sum_congr rfl fun _ _ => sum_congr rfl fun _ _ => by ring

theorem hfull_sum (K : ℕ) (F : ℕ → ℕ → ℝ) (l X) :
    hfull (fun n => ∑ k ∈ range K, F k n) l X = ∑ k ∈ range K, hfull (F k) l X := by
  induction K with
  --> ⊢ hfull (fun n => ∑ k ∈ range 0, F k n) l X = ∑ k ∈ range 0, hfull (F k) l X
  | zero => simp [hfull]
  --> ih : hfull (fun n => ∑ k ∈ range K, F k n) l X = ∑ k ∈ range K, hfull (F k) l X
  --> ⊢ hfull (fun n => ∑ k ∈ range (K + 1), F k n) l X = ∑ k ∈ range (K + 1), hfull (F k) l X
  | succ K ih => rw [sum_range_succ, ← ih]; /-> ⊢ hfull (fun n => ∑ k ∈ range (K + 1), F k n) l X = hfull (fun n => ∑ k ∈ range K, F k n) l X + hfull (F K) l X -/ simp only [hfull, sum_range_succ _ K, mul_add, sum_add_distrib]

theorem nsq (X : Space) : ‖X‖ ^ 2 = X 0 ^ 2 + X 1 ^ 2 + X 2 ^ 2 := by
  simp [EuclideanSpace.norm_sq_eq, Fin.sum_univ_three]

open HermiteGaussian in
theorem herm_full (p : ℝ) (l X) :
    hermiteGauss p l X = hfull (fun n => (-2 * p) ^ n * exp (-p * ‖X‖ ^ 2)) l X := by
  rw [hermiteGauss_eq_prod, Fin.prod_univ_three, mul_assoc]
  --> ⊢ D (l 0) p (X.ofLp 0) * (D (l 1) p (X.ofLp 1) * D (l 2) p (X.ofLp 2)) = …
  simp only [D_eq_sum (Nat.lt_add_one _), hfull, exp_norm_sq, Fin.prod_univ_three]
  simp only [sum_mul]
  simp only [mul_sum]
  exact sum_congr rfl fun _ _ => sum_congr rfl fun _ _ => sum_congr rfl fun _ _ => by
    --> x✝⁵ : ℕ;  x✝⁴ : x✝⁵ ∈ range (l 0 + 1);  x✝³ : ℕ;  x✝² : x✝³ ∈ range (l 1 + 1);  x✝¹ : ℕ
    --> x✝ : x✝¹ ∈ range (l 2 + 1)  ⊢ (long)
    simp only [pow_add]; ring

structure Ker (k : ℝ → ℝ) (KF : ℝ → ℝ → ℝ → ℕ → ℝ) : Prop where
  w : Weight fun z : Space => k ‖z‖
  eq : ∀ p q, 0 < p → 0 < q → ∀ l m P Q,
    BB k (fun x => hermiteGauss p l (P - x)) (fun x => hermiteGauss q m (Q - x)) =
    (-1) ^ (m 0 + m 1 + m 2) * hfull (KF p q (‖P - Q‖ ^ 2)) (l + m) (P - Q)

def KC (p q d : ℝ) (n : ℕ) : ℝ := 2 * π ^ 2 * √(π / (p + q)) / (p * q) *
  ((-2 * (p * q / (p + q))) ^ n * boys n (p * q / (p + q) * d))

theorem ker_coulomb : Ker (fun r => 1 / r) KC := by
  refine ⟨HermiteGaussian.weight_coulomb, fun p q hp hq l m P Q => ?_⟩
  --> p q : ℝ;  hp : 0 < p;  hq : 0 < q;  l m : Fin 3 → ℕ;  P Q : Space
  --> ⊢ (BB (fun r => 1 / r) (fun x => hermiteGauss p l (P - x)) fun x => hermiteGauss q m (Q - x)) = (-1) ^ (m 0 + m 1 + m 2) * hfull (KC p q (‖P - Q‖ ^ 2)) (l + m) (P - Q)
  unfold KC
  --> ⊢ … = (-1) ^ (m 0 + m 1 + m 2) * hfull (fun n => 2 * π ^ 2 * √(π / (p + q)) / (p * q) * ((-2 * (p * q / (p + q))) ^ n * boys n (p * q / (p + q) * ‖P - Q‖ ^ 2))) (l + m) (P - Q)
  simp only [BB, mul_one_div]
  --> ⊢ ∫ (x : Space) (y : Space), hermiteGauss p l (P - x) * hermiteGauss q m (Q - y) / ‖x - y‖ = …
  rw [hermiteGauss_repulsion hp hq, hfull_mul, hermiteCoulomb_eq_sum, nsq, mul_left_comm]
  simp only [zero_add, hfull]

def gsum (K : ℕ) (c a : ℕ → ℝ) (r : ℝ) : ℝ := ∑ k ∈ range K, c k * exp (-a k * r ^ 2)

theorem slow_gauss {a : ℝ} (ha : 0 ≤ a) (C : Space) : Slow fun z : Space => exp (-a * ‖z - C‖ ^ 2) :=
  Slow.of_bounded (by fun_prop) 1 fun x => by
    rw [abs_exp, exp_le_one_iff]; nlinarith [sq_nonneg ‖x - C‖]

theorem slow_gsum {K : ℕ} (c : ℕ → ℝ) {a : ℕ → ℝ} (ha : ∀ k < K, 0 ≤ a k) (C : Space) :
    Slow fun z : Space => gsum K c a ‖z - C‖ := by
  apply Slow.sum; intro k hk
  --> k : ℕ;  hk : k ∈ range K  ⊢ Slow fun x => c k * rexp (-a k * ‖x - C‖ ^ 2)
  exact Slow.mul (by fun_prop) (slow_gauss (ha k (mem_range.1 hk)) C)

theorem ker_gauss {K : ℕ} (c : ℕ → ℝ) {a : ℕ → ℝ} (ha : ∀ k < K, 0 ≤ a k) :
    Ker (gsum K c a) fun p q d n => ∑ k ∈ range K, c k * kg_F (cpi / (p + q)) (p * q / (p + q)) d n (a k) := by
  have hw : Weight fun z : Space => gsum K c a ‖z‖ := by simpa using (slow_gsum c ha 0).weight
  refine ⟨hw, fun p q hp hq l m P Q => ?_⟩
  --> p q : ℝ;  hp : 0 < p;  hq : 0 < q;  l m : Fin 3 → ℕ;  P Q : Space
  --> ⊢ (BB (gsum K c a) (fun x => hermiteGauss p l (P - x)) fun x => hermiteGauss q m (Q - x)) = (-1) ^ (m 0 + m 1 + m 2) * hfull (fun n => ∑ k ∈ range K, c k * kg_F (cpi / (p + q)) (p * q / (p + q)) (‖P - Q‖ ^ 2) n (a k)) (l + m) (P - Q)
  have h0 : 0 < p * q / (p + q) := by positivity
  rw [BB, hermiteGauss_interaction hp hq hw, hfull_sum, mul_assoc]
  --> ⊢ (-1) ^ (m 0 + m 1 + m 2) * (√(π / (p + q)) ^ 3 * ∫ (x : Space), gsum K c a ‖x - Q‖ * hermiteGauss (p * q / (p + q)) (l + m) (P - x)) = (-1) ^ (m 0 + m 1 + m 2) * ∑ k ∈ range K, hfull (fun n => …) (l + m) (P - Q)
  congr 1
  --> ⊢ √(π / (p + q)) ^ 3 * … = …
  simp only [gsum, sum_mul]
  --> ⊢ √(π / (p + q)) ^ 3 * ∫ (x : Space), ∑ i ∈ range K, c i * rexp (-a i * ‖x - Q‖ ^ 2) * … = …
  rw [integral_finsetSum, mul_sum]
  --> ⊢ ∑ i ∈ range K, √(π / (p + q)) ^ 3 * ∫ (a_1 : Space), c i * rexp (-a i * ‖a_1 - Q‖ ^ 2) * hermiteGauss (p * q / (p + q)) (l + m) (P - a_1) = …
  · refine sum_congr rfl fun k hk => ?_
    --> k : ℕ;  hk : k ∈ range K
    --> ⊢ √(π / (p + q)) ^ 3 * ∫ (a_1 : Space), c k * rexp (-a k * ‖a_1 - Q‖ ^ 2) * … = …
    simp only [mul_assoc (c k), integral_const_mul, kg_F]
    --> ⊢ √(π / (p + q)) ^ 3 * (c k * ∫ (a_1 : Space), rexp (-a k * ‖a_1 - Q‖ ^ 2) * …) = hfull (fun n => c k * (√(cpi / (p + q) * (cpi / (p * q / (p + q) + a k))) ^ 3 * ((-2 * (p * q / (p + q) * a k / (p * q / (p + q) + a k))) ^ n * rexp (-(p * q / (p + q) * a k / (p * q / (p + q) + a k)) * ‖P - Q‖ ^ 2)))) (l + m) (P - Q)
    rw [hermiteGauss_gaussian h0 (ha k (mem_range.1 hk)), hfull_mul, hfull_mul, herm_full, cpi,
      sqrt_mul (by positivity)]
    --> ⊢ √(π / (p + q)) ^ 3 * (c k * (√(π / (p * q / (p + q) + a k)) ^ 3 * hfull (fun n => … * …) (l + m) (P - Q))) = c k * ((√(π / (p + q)) * √(π / (p * q / (p + q) + a k))) ^ 3 * hfull (fun n => (-2 * (p * q / (p + q) * a k / (p * q / (p + q) + a k))) ^ n * rexp (-(p * q / (p + q) * a k / (p * q / (p + q) + a k)) * ‖P - Q‖ ^ 2)) (l + m) (P - Q))
    ring
  --> ⊢ ∀ i ∈ range K, Integrable (fun x => …) volume
  · intro k hk
    --> k : ℕ;  hk : k ∈ range K
    --> ⊢ Integrable (fun x => c k * rexp (-a k * ‖x - Q‖ ^ 2) * hermiteGauss (p * q / (p + q)) (l + m) (P - x)) volume
    have := slow_gauss (ha k (mem_range.1 hk)) Q
    --> this : Slow fun z => rexp (-a k * ‖z - Q‖ ^ 2)
    generalize hg : (fun z : Space => exp (-a k * ‖z - Q‖ ^ 2)) = g at this
    --> g : Space → ℝ;  hg : (fun z => rexp (-a k * ‖z - Q‖ ^ 2)) = g;  this : Slow g
    simp only [congrFun hg]
    --> ⊢ Integrable (fun x => c k * g x * hermiteGauss (p * q / (p + q)) (l + m) (P - x)) volume
    fun_prop (disch := assumption)

structure Bas where
  (NB NO : ℕ) (se : ℕ → ℝ) (sx : ℕ → ℕ → ℝ) (sh : ℕ → ℕ) (bl : ℕ → ℕ → ℕ)
  (cn : ℕ → ℕ) (oi : ℕ → ℕ → ℕ) (oc : ℕ → ℕ → ℝ) (par : ℕ → ℕ)

def vec (x : ℕ → ℝ) : Space := .toLp 2 fun k => x k

namespace Bas
variable (B : Bas)
def chi (a : ℕ) : Fn := gto (B.se (B.sh a)) (vec (B.sx (B.sh a))) fun k => B.bl a k
def orb (o : ℕ) : Fn := if o < B.NB then B.chi o else fun x =>
  ∑ k ∈ range (B.cn o), B.oc o k * if _h : B.oi o k < o then orb (B.oi o k) x else 0

structure OK : Prop where
  h1 : ∀ a < B.NB, B.par a = B.bl a 2 % 2 ∧ B.sx (B.sh a) 2 = 0
  h2 : ∀ o < B.NO, B.par o < 2 ∧ ∀ k < B.cn o, B.oi o k < o ∧ B.par (B.oi o k) = B.par o

variable {B}
theorem orb_lo {a : ℕ} (h : a < B.NB) : B.orb a = B.chi a := by rw [orb, if_pos h]

theorem OK.orb_hi (h : B.OK) {o : ℕ} (h1 : B.NB ≤ o) (h2 : o < B.NO) :
    B.orb o = fun x => ∑ k ∈ range (B.cn o), B.oc o k * B.orb (B.oi o k) x := by
  rw [orb, if_neg (by omega)]
  --> ⊢ (fun x => ∑ k ∈ range (B.cn o), B.oc o k * if _h : B.oi o k < o then B.orb (B.oi o k) x else 0) = …
  ext x
  --> x : Space  ⊢ (∑ k ∈ range (B.cn o), …) = …
  exact sum_congr rfl fun k hk => by rw [dif_pos ((h.h2 o h2).2 k (mem_range.1 hk)).1]

theorem OK.par (h : B.OK) (o : ℕ) (ho : o < B.NO) : Par (B.par o) (B.orb o) := by
  induction o using Nat.strong_induction_on with | _ o ih => ?_
  --> ih : ∀ m < o, m < B.NO → Par (B.par m) (B.orb m)
  intro x
  --> x : Space  ⊢ B.orb o (mir x) = (-1) ^ B.par o * B.orb o x
  rcases lt_or_ge o B.NB with h1 | h1
  --> h1 : o < B.NB
  · rw [orb_lo h1, (h.h1 o h1).1, ← neg_one_pow_eq_pow_mod_two]
    --> ⊢ B.chi o (mir x) = (-1) ^ B.bl o 2 * B.chi o x
    simp [chi, gto, nsq, Fin.prod_univ_three, mir_apply, vec, (h.h1 o h1).2]
    rw [neg_pow]; ring
  --> h1 : B.NB ≤ o
  · rw [h.orb_hi h1 ho]; simp only [mul_sum]
    --> ⊢ ∑ k ∈ range (B.cn o), B.oc o k * B.orb (B.oi o k) (mir x) = ∑ i ∈ range (B.cn o), (-1) ^ B.par o * (B.oc o i * B.orb (B.oi o i) x)
    refine sum_congr rfl fun k hk => ?_
    --> k : ℕ;  hk : k ∈ range (B.cn o)
    --> ⊢ B.oc o k * B.orb (B.oi o k) (mir x) = (-1) ^ B.par o * (B.oc o k * B.orb (B.oi o k) x)
    obtain ⟨a, b⟩ := (h.h2 o ho).2 k (mem_range.1 hk)
    --> a : B.oi o k < o;  b : B.par (B.oi o k) = B.par o
    rw [ih _ a (by omega), b]; /-> ⊢ B.oc o k * ((-1) ^ B.par o * B.orb (B.oi o k) x) = (-1) ^ B.par o * (B.oc o k * B.orb (B.oi o k) x) -/ ring
end Bas

structure Shp extends Bas where
  (NP : ℕ) (s1 s2 sL : ℕ → ℕ)

namespace Shp
variable (P : Shp)
def pp (s : ℕ) : ℝ := P.se (P.s1 s) + P.se (P.s2 s)
def pc (s d : ℕ) : ℝ := (P.se (P.s1 s) * P.sx (P.s1 s) d + P.se (P.s2 s) * P.sx (P.s2 s) d) / P.pp s
def dd (s r : ℕ) : ℝ := (P.pc s 0 - P.pc r 0) ^ 2 + (P.pc s 1 - P.pc r 1) ^ 2
def Tab (KF : ℝ → ℝ → ℝ → ℕ → ℝ) (F : ℕ → ℕ → ℕ → ℝ) : Prop :=
  ∀ s r n, r ≤ s ∧ n ≤ P.sL s + P.sL r → F s r n = KF (P.pp s) (P.pp r) (P.dd s r) n
def FC (s r n : ℕ) : ℝ := if r ≤ s ∧ n ≤ P.sL s + P.sL r then kc_F (P.pp s) (P.pp r) (P.dd s r) n (P.sL s + P.sL r)
  (if r ≤ s then boys (P.sL s + P.sL r) (P.pp s * P.pp r / (P.pp s + P.pp r) * P.dd s r) else 0) else 0
theorem tab_FC : P.Tab KC P.FC := by
  intro s r n h
  --> s r n : ℕ;  h : r ≤ s ∧ n ≤ P.sL s + P.sL r  ⊢ P.FC s r n = KC (P.pp s) (P.pp r) (P.dd s r) n
  simp only [FC, if_pos h, if_pos h.1, kc_F, boys_down h.2]; /-> ⊢ 2 * cpi ^ 2 * √(cpi / (P.pp s + P.pp r)) / (P.pp s * P.pp r) * ((-2 * (P.pp s * P.pp r / (P.pp s + P.pp r))) ^ n * boys n (P.pp s * P.pp r / (P.pp s + P.pp r) * P.dd s r)) = KC (P.pp s) (P.pp r) (P.dd s r) n -/ rfl
end Shp

structure Cls extends Shp where
  (NH c ns : ℕ) (hs : ℕ → ℕ) (hl : ℕ → ℕ → ℕ) (N : ℕ → ℕ) (pa pb ix : ℕ → ℕ → ℕ) (jx : ℕ → ℕ → ℕ → ℕ)

def Span (N : ℕ) (d : ℕ → Fn) (N' : ℕ) (d' : ℕ → Fn) (T : (ℕ → ℝ) → ℕ → ℝ) : Prop :=
  (∀ i < N', Rapid (d' i)) ∧ ∀ L, IsLin L → ∀ X, (∀ h < N, X h = L (d h)) → ∀ i < N', T X i = L (d' i)

theorem Span.comp {N d N' d' T N'' d'' T'} (h : Span N d N' d' T) (h' : Span N' d' N'' d'' T') :
    Span N d N'' d'' fun X => T' (T X) :=
  ⟨h'.1, fun L hL X hX => h'.2 L hL _ (h.2 L hL X hX)⟩

namespace Cls
variable (C : Cls)
def ll (i d : ℕ) : ℕ := C.bl (C.pa 0 i) d + C.bl (C.pb 0 i) d + 1
def cnt (i : ℕ) : ℕ := C.ll i 0 * C.ll i 1 * C.ll i 2
def tm (i k d : ℕ) : ℕ := if d = 0 then k / C.ll i 2 / C.ll i 1 else if d = 1 then k / C.ll i 2 % C.ll i 1 else k % C.ll i 2
def cf (i k : ℕ) : ℝ := if k < C.cnt i then ∏ d ∈ range 3,
  qm_product (C.se (C.sh (C.pa 0 i))) (C.sx (C.sh (C.pa 0 i)) d) (C.bl (C.pa 0 i) d)
    (C.se (C.sh (C.pb 0 i))) (C.sx (C.sh (C.pb 0 i)) d) (C.bl (C.pb 0 i) d) (C.tm i k d) else 0
def her (h : ℕ) : Fn := fun x => hermiteGauss (C.pp (C.hs h)) (fun d => C.hl h d) (vec (C.pc (C.hs h)) - x)
def den (s i : ℕ) : Fn := fun x => C.orb (C.pa s i) x * C.orb (C.pb s i) x
def R0 (F : ℕ → ℕ → ℕ → ℝ) (h g : ℕ) : ℝ :=
  let z := hsum (F (C.hs h) (C.hs g)) (C.hl h 0 + C.hl g 0) (C.hl h 1 + C.hl g 1) (C.hl h 2 + C.hl g 2)
    (C.pc (C.hs h) 0 - C.pc (C.hs g) 0) (C.pc (C.hs h) 1 - C.pc (C.hs g) 1)
  if (C.hl g 0 + C.hl g 1 + C.hl g 2) % 2 = 0 then z else -z
def R2 (F : ℕ → ℕ → ℕ → ℝ) (h g : ℕ) : ℝ := if C.hs g ≤ C.hs h then C.R0 F h g else C.R0 F g h
def R1 (F : ℕ → ℕ → ℕ → ℝ) (h t : ℕ) : ℝ := C.R2 F h (if t ≤ h then h - t else h + C.NH - t)
def R3 (F : ℕ → ℕ → ℕ → ℝ) (h g : ℕ) : ℝ := if 2 * (h - g) ≤ C.NH then C.R1 F h (h - g) else C.R1 F g (C.NH - (h - g))
def R (F : ℕ → ℕ → ℕ → ℝ) (h g : ℕ) : ℝ := C.R3 F (max h g) (min h g)
def t0 (X : ℕ → ℝ) (i : ℕ) : ℝ := ∑ k ∈ range (C.cnt i), if C.ix i k = 0 then 0 else C.cf i k * X (C.ix i k - 1)
def ts (s : ℕ) (X : ℕ → ℝ) (i : ℕ) : ℝ :=
  ∑ k ∈ range (C.cn (C.pb (s + 1) i)), C.oc (C.pb (s + 1) i) k * X (C.jx s i k)

structure OK : Prop where
  b : C.toBas.OK
  p : ∀ s < C.NP, 0 < C.pp s ∧ C.pc s 2 = 0
  h : ∀ h < C.NH, C.hs h < C.NP ∧ C.hl h 2 % 2 = C.c ∧ C.hl h 0 + C.hl h 1 + C.hl h 2 ≤ C.sL (C.hs h)
  a : ∀ i < C.N 0, C.pa 0 i < C.NB ∧ C.pb 0 i < C.NB ∧ ∀ k < C.cnt i, if C.ix i k = 0 then C.cf i k = 0 else
    C.ix i k - 1 < C.NH ∧ C.s1 (C.hs (C.ix i k - 1)) = C.sh (C.pa 0 i) ∧
    C.s2 (C.hs (C.ix i k - 1)) = C.sh (C.pb 0 i) ∧ ∀ d < 3, C.hl (C.ix i k - 1) d = C.tm i k d
  e : ∀ i < C.N 0, 0 < C.se (C.sh (C.pa 0 i)) + C.se (C.sh (C.pb 0 i))
  s : ∀ s < C.ns, ∀ i < C.N (s + 1), C.NB ≤ C.pb (s + 1) i ∧ C.pb (s + 1) i < C.NO ∧
    ∀ k < C.cn (C.pb (s + 1) i), C.jx s i k < C.N s ∧
      (C.pa s (C.jx s i k) = C.pa (s + 1) i ∧ C.pb s (C.jx s i k) = C.oi (C.pb (s + 1) i) k ∨
       C.pb s (C.jx s i k) = C.pa (s + 1) i ∧ C.pa s (C.jx s i k) = C.oi (C.pb (s + 1) i) k)

variable {C} {k : ℝ → ℝ} {KF : ℝ → ℝ → ℝ → ℕ → ℝ} {F : ℕ → ℕ → ℕ → ℝ}

theorem OK.rapid (H : C.OK) (h : ℕ) (hh : h < C.NH) : Rapid (C.her h) := by
  have := (H.p _ (H.h h hh).1).1
  --> this : 0 < C.pp (C.hs h)
  unfold her; /-> ⊢ Rapid fun x => hermiteGauss (C.pp (C.hs h)) (fun d => C.hl h ↑d) (vec (C.pc (C.hs h)) - x) -/ fun_prop (disch := assumption)

theorem OK.R_eq (H : C.OK) (hk : Ker k KF) (hF : C.Tab KF F) (h : ℕ) (hh : h < C.NH) (g : ℕ) (hg : g < C.NH) :
    C.R F h g = BB k (C.her h) (C.her g) := by
  have key (h g : ℕ) (hh : h < C.NH) (hg : g < C.NH) (le : C.hs g ≤ C.hs h) :
      C.R0 F h g = BB k (C.her h) (C.her g) := by
    obtain ⟨a1, a2, a3⟩ := H.h h hh
    --> a1 : C.hs h < C.NP;  a2 : C.hl h 2 % 2 = C.c;  a3 : C.hl h 0 + C.hl h 1 + C.hl h 2 ≤ C.sL (C.hs h)
    obtain ⟨b1, b2, b3⟩ := H.h g hg
    --> b1 : C.hs g < C.NP;  b2 : C.hl g 2 % 2 = C.c;  b3 : C.hl g 0 + C.hl g 1 + C.hl g 2 ≤ C.sL (C.hs g)
    have z : (vec (C.pc (C.hs h)) - vec (C.pc (C.hs g))) 2 = 0 := by simp [vec, (H.p _ a1).2, (H.p _ b1).2]
    have d : ‖vec (C.pc (C.hs h)) - vec (C.pc (C.hs g))‖ ^ 2 = C.dd (C.hs h) (C.hs g) := by
      rw [nsq, z]; /-> ⊢ (vec (C.pc (C.hs h)) - vec (C.pc (C.hs g))).ofLp 0 ^ 2 + (vec (C.pc (C.hs h)) - vec (C.pc (C.hs g))).ofLp 1 ^ 2 + 0 ^ 2 = C.dd (C.hs h) (C.hs g) -/ simp [vec, Shp.dd]
    unfold her
    --> ⊢ C.R0 F h g = BB k (fun x => hermiteGauss (C.pp (C.hs h)) (fun d => C.hl h ↑d) (vec (C.pc (C.hs h)) - x)) fun x => hermiteGauss (C.pp (C.hs g)) (fun d => C.hl g ↑d) (vec (C.pc (C.hs g)) - x)
    rw [hk.eq _ _ (H.p _ a1).1 (H.p _ b1).1, hfull_eq _ z,
      d, R0]
    have e (x y) : hsum (F (C.hs h) (C.hs g)) (C.hl h 0 + C.hl g 0) (C.hl h 1 + C.hl g 1) (C.hl h 2 + C.hl g 2) x y =
        hsum (KF (C.pp (C.hs h)) (C.pp (C.hs g)) (C.dd (C.hs h) (C.hs g))) (C.hl h 0 + C.hl g 0)
          (C.hl h 1 + C.hl g 1) (C.hl h 2 + C.hl g 2) x y := by
      unfold hsum; congr! 5; /-> a✝¹ : x✝¹ ∈ range ((C.hl h 0 + C.hl g 0) / 2 + 1);  a✝ : x✝ ∈ range ((C.hl h 1 + C.hl g 1) / 2 + 1)  ⊢ F (C.hs h) (C.hs g) (C.hl h 0 + C.hl g 0 - x✝¹ + (C.hl h 1 + C.hl g 1 - x✝) + (C.hl h 2 + C.hl g 2) / 2) = KF (C.pp (C.hs h)) (C.pp (C.hs g)) (C.dd (C.hs h) (C.hs g)) (C.hl h 0 + C.hl g 0 - x✝¹ + (C.hl h 1 + C.hl g 1 - x✝) + (C.hl h 2 + C.hl g 2) / 2) -/ exact hF _ _ _ ⟨le, by omega⟩
    simp only [e]
    show _ = (-1) ^ (C.hl g 0 + C.hl g 1 + C.hl g 2) * _
    split_ifs with h
    --> hh✝ : h✝¹ < C.NH;  hh : h✝ < C.NH;  le : C.hs g ≤ C.hs h✝;  a1 : C.hs h✝ < C.NP
    --> a2 : C.hl h✝ 2 % 2 = C.c;  a3 : C.hl h✝ 0 + C.hl h✝ 1 + C.hl h✝ 2 ≤ C.sL (C.hs h✝)
    --> z : (vec (C.pc (C.hs h✝)) - vec (C.pc (C.hs g))).ofLp 2 = 0
    --> d : ‖vec (C.pc (C.hs h✝)) - vec (C.pc (C.hs g))‖ ^ 2 = C.dd (C.hs h✝) (C.hs g)
    --> e : ∀ (x y : ℝ), hsum (F (C.hs h✝) (C.hs g)) (C.hl h✝ 0 + C.hl g 0) (C.hl h✝ 1 + C.hl g 1) (C.hl h✝ 2 + C.hl g 2) x y = hsum (KF (C.pp (C.hs h✝)) (C.pp (C.hs g)) (C.dd (C.hs h✝) (C.hs g))) (C.hl h✝ 0 + C.hl g 0) (C.hl h✝ 1 + C.hl g 1) (C.hl h✝ 2 + C.hl g 2) x y
    --> h : (C.hl g 0 + C.hl g 1 + C.hl g 2) % 2 = 0  ⊢ (long)
    · rw [Even.neg_one_pow (Nat.even_iff.2 h), one_mul]; rfl
    --> hh✝ : h✝¹ < C.NH;  hh : h✝ < C.NH;  le : C.hs g ≤ C.hs h✝;  a1 : C.hs h✝ < C.NP
    --> a2 : C.hl h✝ 2 % 2 = C.c;  a3 : C.hl h✝ 0 + C.hl h✝ 1 + C.hl h✝ 2 ≤ C.sL (C.hs h✝)
    --> z : (vec (C.pc (C.hs h✝)) - vec (C.pc (C.hs g))).ofLp 2 = 0
    --> d : ‖vec (C.pc (C.hs h✝)) - vec (C.pc (C.hs g))‖ ^ 2 = C.dd (C.hs h✝) (C.hs g)
    --> e : ∀ (x y : ℝ), hsum (F (C.hs h✝) (C.hs g)) (C.hl h✝ 0 + C.hl g 0) (C.hl h✝ 1 + C.hl g 1) (C.hl h✝ 2 + C.hl g 2) x y = hsum (KF (C.pp (C.hs h✝)) (C.pp (C.hs g)) (C.dd (C.hs h✝) (C.hs g))) (C.hl h✝ 0 + C.hl g 0) (C.hl h✝ 1 + C.hl g 1) (C.hl h✝ 2 + C.hl g 2) x y
    --> h : ¬(C.hl g 0 + C.hl g 1 + C.hl g 2) % 2 = 0  ⊢ (long)
    · rw [Odd.neg_one_pow (Nat.odd_iff.2 (by omega)), neg_one_mul]; rfl
  have cm {h g : ℕ} (hh : h < C.NH) (hg : g < C.NH) := BB_comm hk.w (H.rapid _ hg) (H.rapid _ hh)
  --> cm : ∀ {h g : ℕ}, h < C.NH → g < C.NH → BB k (C.her g) (C.her h) = BB k (C.her h) (C.her g)
  have k2 {h g : ℕ} (hh : h < C.NH) (hg : g < C.NH) : C.R2 F h g = BB k (C.her h) (C.her g) := by
    unfold R2; split_ifs with le
    --> le : C.hs g ≤ C.hs h  ⊢ C.R0 F h g = BB k (C.her h) (C.her g)
    · exact key h g hh hg le
    --> le : ¬C.hs g ≤ C.hs h  ⊢ C.R0 F g h = BB k (C.her h) (C.her g)
    · rw [key g h hg hh (by omega), cm hh hg]
  have k3 {h g : ℕ} (hh : h < C.NH) (hg : g < C.NH) (le : g ≤ h) : C.R3 F h g = BB k (C.her h) (C.her g) := by
    unfold R3; split_ifs
    --> hh✝ : h✝¹ < C.NH;  h✝ : 2 * (h - g) ≤ C.NH  ⊢ C.R1 F h (h - g) = BB k (C.her h) (C.her g)
    · rw [R1, if_pos (Nat.sub_le _ _), Nat.sub_sub_self le, k2 hh hg]
    --> hh✝ : h✝¹ < C.NH;  h✝ : ¬2 * (h - g) ≤ C.NH  ⊢ C.R1 F g (C.NH - (h - g)) = BB k (C.her h) (C.her g)
    · rw [R1, if_neg (by omega), show g + C.NH - (C.NH - (h - g)) = h by omega, k2 hg hh, cm hh hg]
  rcases le_total g h with le | le
  --> le : g ≤ h
  · rw [R, max_eq_left le, min_eq_right le, k3 hh hg le]
  --> le : h ≤ g
  · rw [R, max_eq_right le, min_eq_left le, k3 hg hh le, cm hh hg]

theorem OK.span0 (H : C.OK) : Span C.NH C.her (C.N 0) (C.den 0) C.t0 := by
  let ρ (i k : ℕ) : Fn := if C.ix i k = 0 then gto 1 0 0 else C.her (C.ix i k - 1)
  have hρ (i) (hi : i < C.N 0) (k) (hk : k < C.cnt i) : Rapid (ρ i k) := by
    have := (H.a i hi).2.2 k hk
    --> this : if C.ix i k = 0 then C.cf i k = 0 else C.ix i k - 1 < C.NH ∧ C.s1 (C.hs (C.ix i k - 1)) = C.sh (C.pa 0 i) ∧ C.s2 (C.hs (C.ix i k - 1)) = C.sh (C.pb 0 i) ∧ ∀ d < 3, C.hl (C.ix i k - 1) d = C.tm i k d
    simp only [ρ]; split_ifs at this ⊢
    --> h✝ : C.ix i k = 0;  this : C.cf i k = 0  ⊢ Rapid (gto 1 0 0)
    · exact rapid_gto one_pos
    --> h✝ : ¬C.ix i k = 0
    --> this : C.ix i k - 1 < C.NH ∧ C.s1 (C.hs (C.ix i k - 1)) = C.sh (C.pa 0 i) ∧ C.s2 (C.hs (C.ix i k - 1)) = C.sh (C.pb 0 i) ∧ ∀ d < 3, C.hl (C.ix i k - 1) d = C.tm i k d
    --> ⊢ Rapid (C.her (C.ix i k - 1))
    · exact H.rapid _ this.1
  have key (i) (hi : i < C.N 0) (hp : 0 < C.se (C.sh (C.pa 0 i)) + C.se (C.sh (C.pb 0 i))) :
      C.den 0 i = fun x => ∑ k ∈ range (C.cnt i), C.cf i k * ρ i k x := by
    obtain ⟨a, b, c⟩ := H.a i hi
    --> a : C.pa 0 i < C.NB;  b : C.pb 0 i < C.NB
    --> c : ∀ k < C.cnt i, if C.ix i k = 0 then C.cf i k = 0 else C.ix i k - 1 < C.NH ∧ C.s1 (C.hs (C.ix i k - 1)) = C.sh (C.pa 0 i) ∧ C.s2 (C.hs (C.ix i k - 1)) = C.sh (C.pb 0 i) ∧ ∀ d < 3, C.hl (C.ix i k - 1) d = C.tm i k d
    ext x
    --> x : Space  ⊢ C.den 0 i x = ∑ k ∈ range (C.cnt i), C.cf i k * ρ i k x
    rw [den, Bas.orb_lo a, Bas.orb_lo b, Bas.chi, Bas.chi, gto_mul hp, hermiteSum]
    simp only [mul_sum]
    rw [← sum_range_div_mod, ← sum_range_div_mod]
    refine sum_congr rfl fun k hk => ?_
    --> k : ℕ;  hk : k ∈ range (C.cnt i)  ⊢ (long)
    have hk := mem_range.1 hk
    --> hk : k < C.cnt i  ⊢ (long)
    have := c k hk
    --> this : if C.ix i k = 0 then C.cf i k = 0 else C.ix i k - 1 < C.NH ∧ C.s1 (C.hs (C.ix i k - 1)) = C.sh (C.pa 0 i) ∧ C.s2 (C.hs (C.ix i k - 1)) = C.sh (C.pb 0 i) ∧ ∀ d < 3, C.hl (C.ix i k - 1) d = C.tm i k d
    --> ⊢ (long)
    have e : C.cf i k * hermiteGauss (C.se (C.sh (C.pa 0 i)) + C.se (C.sh (C.pb 0 i))) ![C.tm i k 0, C.tm i k 1, C.tm i k 2]
        (productCentre (C.se (C.sh (C.pa 0 i))) (vec (C.sx (C.sh (C.pa 0 i)))) (C.se (C.sh (C.pb 0 i)))
          (vec (C.sx (C.sh (C.pb 0 i)))) - x) = C.cf i k * ρ i k x := by
      simp only [ρ]; split_ifs at this ⊢
      --> h✝ : C.ix i k = 0;  this : C.cf i k = 0  ⊢ … = C.cf i k * gto 1 0 0 x
      · simp [this]
      --> h✝ : ¬C.ix i k = 0
      --> this : C.ix i k - 1 < C.NH ∧ C.s1 (C.hs (C.ix i k - 1)) = C.sh (C.pa 0 i) ∧ C.s2 (C.hs (C.ix i k - 1)) = C.sh (C.pb 0 i) ∧ ∀ d < 3, C.hl (C.ix i k - 1) d = C.tm i k d
      --> ⊢ … = C.cf i k * C.her (C.ix i k - 1) x
      · obtain ⟨-, e1, e2, e3⟩ := this
        --> e1 : C.s1 (C.hs (C.ix i k - 1)) = C.sh (C.pa 0 i);  e2 : C.s2 (C.hs (C.ix i k - 1)) = C.sh (C.pb 0 i)
        --> e3 : ∀ d < 3, C.hl (C.ix i k - 1) d = C.tm i k d
        simp only [her, Shp.pp, vec, Shp.pc, e1, e2, productCentre]
        congr 2; ext d; rw [e3 d d.2]; /-> d : Fin (Nat.succ 2)  ⊢ ![C.tm i k 0, C.tm i k 1, C.tm i k 2] d = C.tm i k ↑d -/ fin_cases d <;> rfl
    rw [← e, cf, if_pos hk]
    simp only [prod_range_succ, prod_range_zero, one_mul, mul_assoc]; rfl
  have hp (i) (hi : i < C.N 0) := H.e i hi
  --> hp : ∀ i < C.N 0, 0 < C.se (C.sh (C.pa 0 i)) + C.se (C.sh (C.pb 0 i))
  refine ⟨fun i hi => key i hi (hp i hi) ▸ rapid_comb _ (hρ i hi), fun L hL X hX i hi => ?_⟩
  --> L : (Space → ℝ) → ℝ;  hL : IsLin L;  X : ℕ → ℝ;  hX : ∀ h < C.NH, X h = L (C.her h);  i : ℕ
  --> hi : i < C.N 0  ⊢ C.t0 X i = L (C.den 0 i)
  rw [key i hi (hp i hi), hL _ _ _ (hρ i hi)]
  --> ⊢ C.t0 X i = ∑ k ∈ range (C.cnt i), C.cf i k * L (ρ i k)
  refine sum_congr rfl fun k hk => ?_
  --> k : ℕ;  hk : k ∈ range (C.cnt i)
  --> ⊢ (if C.ix i k = 0 then 0 else C.cf i k * X (C.ix i k - 1)) = C.cf i k * L (ρ i k)
  have := (H.a i hi).2.2 k (mem_range.1 hk)
  --> this : if C.ix i k = 0 then C.cf i k = 0 else C.ix i k - 1 < C.NH ∧ C.s1 (C.hs (C.ix i k - 1)) = C.sh (C.pa 0 i) ∧ C.s2 (C.hs (C.ix i k - 1)) = C.sh (C.pb 0 i) ∧ ∀ d < 3, C.hl (C.ix i k - 1) d = C.tm i k d
  simp only [ρ]; split_ifs at this ⊢
  --> h✝ : C.ix i k = 0;  this : C.cf i k = 0  ⊢ 0 = C.cf i k * L (gto 1 0 0)
  · simp [this]
  --> h✝ : ¬C.ix i k = 0
  --> this : C.ix i k - 1 < C.NH ∧ C.s1 (C.hs (C.ix i k - 1)) = C.sh (C.pa 0 i) ∧ C.s2 (C.hs (C.ix i k - 1)) = C.sh (C.pb 0 i) ∧ ∀ d < 3, C.hl (C.ix i k - 1) d = C.tm i k d
  --> ⊢ C.cf i k * X (C.ix i k - 1) = C.cf i k * L (C.her (C.ix i k - 1))
  · rw [hX _ this.1]

theorem OK.spans (H : C.OK) (s : ℕ) (hs : s < C.ns) :
    Span (C.N s) (C.den s) (C.N (s + 1)) (C.den (s + 1)) (C.ts s) := by
  induction s using Nat.strong_induction_on with | _ s ih => ?_
  --> ih : ∀ m < s, m < C.ns → Span (C.N m) (C.den m) (C.N (m + 1)) (C.den (m + 1)) (C.ts m)
  have hr : ∀ i < C.N s, Rapid (C.den s i) := by
    rcases s with _ | s
    --> ih : ∀ m < 0, m < C.ns → Span (C.N m) (C.den m) (C.N (m + 1)) (C.den (m + 1)) (C.ts m);  hs : 0 < C.ns
    --> ⊢ ∀ i < C.N 0, Rapid (C.den 0 i)
    · exact H.span0.1
    --> ih : ∀ m < s + 1, m < C.ns → Span (C.N m) (C.den m) (C.N (m + 1)) (C.den (m + 1)) (C.ts m)
    --> hs : s + 1 < C.ns  ⊢ ∀ i < C.N (s + 1), Rapid (C.den (s + 1) i)
    · exact (ih s (by omega) (by omega)).1
  have key (i) (hi : i < C.N (s + 1)) : C.den (s + 1) i = fun x =>
      ∑ k ∈ range (C.cn (C.pb (s + 1) i)), C.oc (C.pb (s + 1) i) k * C.den s (C.jx s i k) x := by
    obtain ⟨a, b, c⟩ := H.s s hs i hi
    --> a : C.NB ≤ C.pb (s + 1) i;  b : C.pb (s + 1) i < C.NO
    --> c : ∀ k < C.cn (C.pb (s + 1) i), C.jx s i k < C.N s ∧ (C.pa s (C.jx s i k) = C.pa (s + 1) i ∧ C.pb s (C.jx s i k) = C.oi (C.pb (s + 1) i) k ∨ C.pb s (C.jx s i k) = C.pa (s + 1) i ∧ C.pa s (C.jx s i k) = C.oi (C.pb (s + 1) i) k)
    ext x
    --> x : Space
    --> ⊢ C.den (s + 1) i x = ∑ k ∈ range (C.cn (C.pb (s + 1) i)), C.oc (C.pb (s + 1) i) k * C.den s (C.jx s i k) x
    rw [den, H.b.orb_hi a b, mul_sum]
    --> ⊢ ∑ i_1 ∈ range (C.cn (C.pb (s + 1) i)), C.orb (C.pa (s + 1) i) x * (C.oc (C.pb (s + 1) i) i_1 * C.orb (C.oi (C.pb (s + 1) i) i_1) x) = …
    refine sum_congr rfl fun k hk => ?_
    --> k : ℕ;  hk : k ∈ range (C.cn (C.pb (s + 1) i))
    --> ⊢ C.orb (C.pa (s + 1) i) x * (C.oc (C.pb (s + 1) i) k * C.orb (C.oi (C.pb (s + 1) i) k) x) = …
    rcases (c k (mem_range.1 hk)).2 with h | h <;> rw [den, h.1, h.2] <;> ring
  have lt (i) (hi) (k) (hk) := ((H.s s hs i hi).2.2 k hk).1
  --> lt : ∀ i < C.N (s + 1), ∀ k < C.cn (C.pb (s + 1) i), C.jx s i k < C.N s
  refine ⟨fun i hi => key i hi ▸ rapid_comb _ fun k hk => hr _ (lt i hi k hk), fun L hL X hX i hi => ?_⟩
  --> L : (Space → ℝ) → ℝ;  hL : IsLin L;  X : ℕ → ℝ;  hX : ∀ h < C.N s, X h = L (C.den s h);  i : ℕ
  --> hi : i < C.N (s + 1)  ⊢ C.ts s X i = L (C.den (s + 1) i)
  rw [key i hi, hL _ _ _ fun k hk => hr _ (lt i hi k hk)]
  --> ⊢ C.ts s X i = ∑ k ∈ range (C.cn (C.pb (s + 1) i)), C.oc (C.pb (s + 1) i) k * L (C.den s (C.jx s i k))
  exact sum_congr rfl fun k hk => by rw [hX _ (lt i hi k (mem_range.1 hk))]

def two (C : Cls) (F : ℕ → ℕ → ℕ → ℝ) (i j : ℕ) : ℝ :=
  C.ts 0 (C.t0 fun h => C.ts 0 (C.t0 (C.R F h)) i) j

theorem OK.two_eq (H : C.OK) (hk : Ker k KF) (hF : C.Tab KF F) (hn : C.ns = 1) (i : ℕ) (hi : i < C.N 1)
    (j : ℕ) (hj : j < C.N 1) : C.two F j i = BB k (C.den 1 i) (C.den 1 j) := by
  have S := H.span0.comp (H.spans 0 (by omega))
  --> S : Span C.NH C.her (C.N (0 + 1)) (C.den (0 + 1)) fun X => C.ts 0 (C.t0 X)
  exact S.2 _ (isLin_left hk.w (S.1 j hj)) _ (fun h hh =>
    S.2 _ (isLin_right hk.w (H.rapid h hh)) _ (H.R_eq hk hF h hh) j hj) i hi

def four (C : Cls) (F : ℕ → ℕ → ℕ → ℝ) (i j : ℕ) : ℝ :=
  C.ts 3 (C.ts 2 fun j => C.ts 3 (C.ts 2 (C.ts 1 (C.ts 0 (C.t0 fun h => C.ts 1 (C.ts 0 (C.t0 (C.R F h))) j)))) i) j

theorem OK.four_eq (H : C.OK) (hk : Ker k KF) (hF : C.Tab KF F) (hn : C.ns = 4) (i : ℕ) (hi : i < C.N 4)
    (j : ℕ) (hj : j < C.N 4) : C.four F i j = BB k (C.den 4 i) (C.den 4 j) := by
  have S := (H.span0.comp (H.spans 0 (by omega))).comp (H.spans 1 (by omega))
  --> S : Span C.NH C.her (C.N (1 + 1)) (C.den (1 + 1)) fun X => C.ts 1 (C.ts 0 (C.t0 X))
  have T := (H.spans 2 (by omega)).comp (H.spans 3 (by omega))
  --> T : Span (C.N 2) (C.den 2) (C.N (3 + 1)) (C.den (3 + 1)) fun X => C.ts 3 (C.ts 2 X)
  exact T.2 _ (isLin_right hk.w (T.1 i hi)) _ (fun j hj => (S.comp T).2 _ (isLin_left hk.w (S.1 j hj)) _ (fun h hh =>
    S.2 _ (isLin_right hk.w (H.rapid h hh)) _ (H.R_eq hk hF h hh) j hj) i hi) j hj

def Has (C : Cls) (s i p q : ℕ) : Prop :=
  i < C.N s ∧ (C.pa s i = p ∧ C.pb s i = q ∨ C.pb s i = p ∧ C.pa s i = q)

theorem Has.den {s i p q : ℕ} (h : C.Has s i p q) : C.den s i = fun x => C.orb p x * C.orb q x := by
  ext x; rcases h.2 with h | h <;> rw [Cls.den, h.1, h.2]; /-> x : Space;  h : C.pb s i = p ∧ C.pa s i = q  ⊢ C.orb q x * C.orb p x = C.orb p x * C.orb q x -/ ring
end Cls

theorem glue {C D : Cls} {k : ℝ → ℝ} {s : ℕ} {X Y : ℕ → ℕ → ℝ} (hb : C.toBas.OK) (e : D.toBas = C.toBas)
    (hX : ∀ i < C.N s, ∀ j < C.N s, X i j = BB k (C.den s i) (C.den s j))
    (hY : ∀ i < D.N s, ∀ j < D.N s, Y i j = BB k (D.den s i) (D.den s j)) {p q r t i j : ℕ}
    (h1 : p < C.NO ∧ q < C.NO ∧ if (C.par p + C.par q) % 2 = 0 then C.Has s i p q else D.Has s i p q)
    (h2 : r < C.NO ∧ t < C.NO ∧ if (C.par r + C.par t) % 2 = 0 then C.Has s j r t else D.Has s j r t) :
    (if (C.par p + C.par q) % 2 ≠ (C.par r + C.par t) % 2 then 0 else
      if (C.par p + C.par q) % 2 = 0 then X i j else Y i j) =
      BB k (fun x => C.orb p x * C.orb q x) (fun x => C.orb r x * C.orb t x) := by
  obtain ⟨a1, a2, a3⟩ := h1
  --> a1 : p < C.NO;  a2 : q < C.NO
  --> a3 : if (C.par p + C.par q) % 2 = 0 then C.Has s i p q else D.Has s i p q
  obtain ⟨b1, b2, b3⟩ := h2
  --> b1 : r < C.NO;  b2 : t < C.NO
  --> b3 : if (C.par r + C.par t) % 2 = 0 then C.Has s j r t else D.Has s j r t
  split_ifs with h h'
  --> h : (C.par p + C.par q) % 2 ≠ (C.par r + C.par t) % 2
  --> ⊢ 0 = BB k (fun x => C.orb p x * C.orb q x) fun x => C.orb r x * C.orb t x
  · exact (BB_zero k ((hb.par p a1).mul (hb.par q a2)) ((hb.par r b1).mul (hb.par t b2)) h).symm
  --> h : ¬(C.par p + C.par q) % 2 ≠ (C.par r + C.par t) % 2;  h' : (C.par p + C.par q) % 2 = 0
  --> ⊢ X i j = BB k (fun x => C.orb p x * C.orb q x) fun x => C.orb r x * C.orb t x
  · rw [if_pos (by omega)] at a3 b3
    --> a3 : C.Has s i p q;  b3 : C.Has s j r t
    rw [hX i a3.1 j b3.1, a3.den, b3.den]
  --> h : ¬(C.par p + C.par q) % 2 ≠ (C.par r + C.par t) % 2;  h' : ¬(C.par p + C.par q) % 2 = 0
  --> ⊢ Y i j = BB k (fun x => C.orb p x * C.orb q x) fun x => C.orb r x * C.orb t x
  · rw [if_neg (by omega)] at a3 b3
    --> a3 : D.Has s i p q;  b3 : D.Has s j r t
    rw [hY i a3.1 j b3.1, a3.den, b3.den, e]

end Eng
end
end

-- Module Ana
section
noncomputable section
namespace Eng
open QM Finset Real Numerics

def TT (f g : Fn) : ℝ := form₁ (fun _ => 0) f g

theorem TT_self {f : Fn} (hf : Trial f) : TT f f = (∫ x, gradSq f x) / 2 := by
  rw [TT, form₁_self (by fun_prop) hf]; simp

theorem TT_nonneg {f : Fn} (hf : Trial f) : 0 ≤ TT f f := by
  rw [TT_self hf]; exact div_nonneg (integral_nonneg fun x => by unfold gradSq; positivity) two_pos.le

theorem pd_dir (u : Fn) (w x : Space) : ∑ k, w k * pd (unit k) u x = pd w u x := by
  have : w = ∑ k, w k • unit k := by
    ext j; /-> j : Fin 3  ⊢ w.ofLp j = (∑ k, w.ofLp k • unit k).ofLp j -/ fin_cases j <;> simp [unit, Fin.sum_univ_three]
  conv_rhs => rw [this]
  --> ⊢ ∑ k, w.ofLp k * pd (unit k) u x = pd (∑ k, w.ofLp k • unit k) u x
  simp [pd]

theorem flux {u : Fn} (hu : Test u) : ∫ x, ∑ k, x k / ‖x‖ ^ 3 * pd (unit k) u x = -(4 * π * u 0) := by
  have hw (k : Fin 3) : Weight fun x : Space => x k / ‖x‖ ^ 3 := by
    refine Weight.mono (g := fun x : Space => 1 / ‖x - 0‖ ^ 2) (by fun_prop) (Measurable.aestronglyMeasurable (by fun_prop)) fun x => ?_
    --> x : Space  ⊢ |x.ofLp k / ‖x‖ ^ 3| ≤ 1 / ‖x - 0‖ ^ 2
    rcases eq_or_ne x 0 with rfl | h
    --> ⊢ |WithLp.ofLp 0 k / ‖0‖ ^ 3| ≤ 1 / ‖0 - 0‖ ^ 2
    · simp
    --> h : x ≠ 0
    have := norm_pos_iff.2 h
    --> this : 0 < ‖x‖
    rw [abs_div, abs_pow, abs_norm, sub_zero, div_le_div_iff₀ (by positivity) (by positivity)]
    --> ⊢ |x.ofLp k| * ‖x‖ ^ 2 ≤ 1 * ‖x‖ ^ 3
    have h2 : |x k| ≤ ‖x‖ := PiLp.norm_apply_le x k
    nlinarith [sq_nonneg ‖x‖]
  rw [integral_radius_solidAngle (integrable_finsetSum _ fun k _ => by
    --> k : Fin 3;  x✝ : k ∈ univ  ⊢ Integrable (fun x => x.ofLp k / ‖x‖ ^ 3 * pd (unit k) u x) volume
    have := hw k
    --> this : Weight fun x => x.ofLp k / ‖x‖ ^ 3
    generalize hg : (fun x : Space => x k / ‖x‖ ^ 3) = g at this
    --> g : Space → (fun x => ℝ) k;  hg : (fun x => x.ofLp k / ‖x‖ ^ 3) = g;  this : Weight g
    simp only [congrFun hg]; /-> ⊢ Integrable (fun x => g x * pd (unit k) u x) volume -/ fun_prop)]
  --> ⊢ ∫ (r : ℝ) in Set.Ioi 0, r ^ 2 * ∫ (ω : Space), ∑ i, (r • ω).ofLp i / ‖r • ω‖ ^ 3 * pd (unit i) u (r • ω) ∂solidAngle = -(4 * π * u 0)
  obtain ⟨R, R0, hR⟩ := hu.compact.isCompact.isBounded.subset_ball_lt 0 0
  --> R : ℝ;  R0 : 0 < R;  hR : tsupport u ⊆ Metric.ball 0 R
  have out (r : ℝ) (hr : R ≤ r) (ω : Space) (h : ‖ω‖ = 1) : r • ω ∉ tsupport u := fun m => by
    --> r : ℝ;  hr : R ≤ r;  ω : Space;  h : ‖ω‖ = 1;  m : r • ω ∈ tsupport u  ⊢ False
    have := hR m
    --> this : r • ω ∈ Metric.ball 0 R
    simp only [mem_ball_zero_iff, norm_smul, h, mul_one, norm_eq_abs] at this
    --> this : |r| < R
    linarith [le_abs_self r]
  have e1 : ∫ r in Set.Ioi (0 : ℝ), r ^ 2 * ∫ ω, ∑ k, (r • ω) k / ‖r • ω‖ ^ 3 * pd (unit k) u (r • ω) ∂solidAngle =
      ∫ r in Set.Ioi (0 : ℝ), ∫ ω, pd ω u (r • ω) ∂solidAngle := by
    refine setIntegral_congr_fun measurableSet_Ioi fun r (hr : 0 < r) => ?_
    --> r : ℝ;  hr : 0 < r
    --> ⊢ r ^ 2 * ∫ (ω : Space), ∑ k, (r • ω).ofLp k / ‖r • ω‖ ^ 3 * pd (unit k) u (r • ω) ∂solidAngle = ∫ (ω : Space), pd ω u (r • ω) ∂solidAngle
    rw [← integral_const_mul]
    --> ⊢ ∫ (a : Space), r ^ 2 * ∑ k, (r • a).ofLp k / ‖r • a‖ ^ 3 * pd (unit k) u (r • a) ∂solidAngle = …
    refine solidAngle_congr fun ω h => ?_
    --> ω : Space;  h : ‖ω‖ = 1
    --> ⊢ r ^ 2 * ∑ k, (r • ω).ofLp k / ‖r • ω‖ ^ 3 * pd (unit k) u (r • ω) = pd ω u (r • ω)
    rw [← pd_dir u ω, mul_sum]
    --> ⊢ ∑ i, r ^ 2 * ((r • ω).ofLp i / ‖r • ω‖ ^ 3 * pd (unit i) u (r • ω)) = ∑ k, ω.ofLp k * pd (unit k) u (r • ω)
    refine sum_congr rfl fun k _ => ?_
    --> k : Fin 3;  x✝ : k ∈ univ
    --> ⊢ r ^ 2 * ((r • ω).ofLp k / ‖r • ω‖ ^ 3 * pd (unit k) u (r • ω)) = ω.ofLp k * pd (unit k) u (r • ω)
    simp only [norm_smul, h, norm_eq_abs, abs_of_pos hr, PiLp.smul_apply, smul_eq_mul]
    --> ⊢ r ^ 2 * (r * ω.ofLp k / (r * 1) ^ 3 * pd (unit k) u (r • ω)) = ω.ofLp k * pd (unit k) u (r • ω)
    field_simp
  have fin : IsFiniteMeasure solidAngle :=
    (integrable_const_iff.1 (integrable_solidAngle (f := fun _ => 1) continuous_const)).resolve_left one_ne_zero
  have cd := hu.smooth.continuous_fderiv (by simp)
  --> cd : Continuous (fderiv ℝ u)
  obtain ⟨C, hC⟩ := cd.bounded_above_of_compact_support (hu.compact.fderiv ℝ)
  --> C : ℝ;  hC : ∀ (x : Space), ‖fderiv ℝ u x‖ ≤ C
  rw [e1, setIntegral_eq_of_subset_of_forall_diff_eq_zero measurableSet_Ioi (Set.Ioc_subset_Ioi_self : Set.Ioc 0 R ⊆ _),
    integral_integral_swap, solidAngle_congr (g := fun _ => -u 0), integral_solidAngle continuous_const]
  --> ⊢ ∫ (θ : ℝ) in 0..π, ∫ (φ : ℝ) in -π..π, sin θ * -u 0 = -(4 * π * u 0)
  · simp; /-> ⊢ (1 + 1) * ((π + π) * u 0) = 4 * π * u 0 -/ ring
  --> ⊢ ∀ (ω : Space), ‖ω‖ = 1 → ∫ (x : ℝ) in Set.Ioc 0 R, pd ω u (x • ω) ∂volume = -u 0
  · intro ω h
    --> ω : Space;  h : ‖ω‖ = 1
    rw [← intervalIntegral.integral_of_le R0.le, intervalIntegral.integral_eq_sub_of_hasDerivAt (f := fun r => u (r • ω))]
    --> ⊢ u (R • ω) - u (0 • ω) = -u 0
    · simp [image_eq_zero_of_notMem_tsupport (out R le_rfl ω h)]
    --> ⊢ ∀ x ∈ Set.uIcc 0 R, HasDerivAt (fun r => u (r • ω)) (pd ω u (x • ω)) x
    · intro r _
      --> r : ℝ;  a✝ : r ∈ Set.uIcc 0 R  ⊢ HasDerivAt (fun r => u (r • ω)) (pd ω u (r • ω)) r
      have := ((hu.smooth.differentiable (by simp)) (r • ω)).hasFDerivAt.comp_hasDerivAt r ((hasDerivAt_id r).smul_const ω)
      --> this : HasDerivAt (u ∘ fun y => id y • ω) ((fderiv ℝ u (r • ω)) (1 • ω)) r
      rw [one_smul] at this; /-> this : HasDerivAt (u ∘ fun y => id y • ω) ((fderiv ℝ u (r • ω)) ω) r -/ exact this
    --> ⊢ IntervalIntegrable (fun x => pd ω u (x • ω)) volume 0 R
    · exact Continuous.intervalIntegrable (by unfold pd; fun_prop) _ _
  --> ⊢ Integrable (Function.uncurry fun x ω => pd ω u (x • ω)) ((volume.restrict (Set.Ioc 0 R)).prod solidAngle)
  · refine Integrable.mono' (g := fun p : ℝ × Space => C * ‖p.2‖)
      (Integrable.mul_prod (f := fun _ => C) (integrable_const C) (integrable_solidAngle continuous_norm))
      (Continuous.aestronglyMeasurable (by unfold pd Function.uncurry; fun_prop)) (ae_of_all _ fun p => ?_)
    --> p : ℝ × Space  ⊢ ‖Function.uncurry (fun x ω => pd ω u (x • ω)) p‖ ≤ C * ‖p.2‖
    exact ContinuousLinearMap.le_of_opNorm_le _ (hC _) _
  --> ⊢ ∀ x ∈ Set.Ioi 0 \ Set.Ioc 0 R, ∫ (ω : Space), pd ω u (x • ω) ∂solidAngle = 0
  · intro r hr
    --> r : ℝ;  hr : r ∈ Set.Ioi 0 \ Set.Ioc 0 R  ⊢ ∫ (ω : Space), pd ω u (r • ω) ∂solidAngle = 0
    rw [solidAngle_congr (g := fun _ => 0), integral_zero]
    --> ⊢ ∀ (ω : Space), ‖ω‖ = 1 → pd ω u (r • ω) = 0
    intro ω h
    --> ω : Space;  h : ‖ω‖ = 1
    simp only [Set.mem_diff, Set.mem_Ioi, Set.mem_Ioc, not_and, not_le] at hr
    --> hr : 0 < r ∧ (0 < r → R < r)
    simp [pd, fderiv_of_notMem_tsupport ℝ (out r (hr.2 hr.1).le ω h)]

theorem fundamental {u : Fn} (hu : Test u) (R : Space) : ∫ x, lap u x / ‖R - x‖ = -(4 * π * u R) := …  -- left out, as it's proved elsewhere

theorem dual_le {ρ u : Fn} (hρ : Rapid ρ) (hu : Trial u) :
    2 * ∫ x, ρ x * u x ≤ TT u u + BB (fun r => 1 / r) ρ ρ / (2 * π) := by
  have key (u : Fn) (hu : Test u) : 2 * ∫ x, ρ x * u x ≤ TT u u + BB (fun r => 1 / r) ρ ρ / (2 * π) := by
    have e (f : Fn) : ∫ x, ∫ y, f x * (-1 / 2 * lap u y) / ‖x - y‖ = 2 * π * ∫ x, f x * u x := by
      rw [← integral_const_mul]; congr 1; ext x
      --> x : Space  ⊢ ∫ (y : Space), f x * (-1 / 2 * lap u y) / ‖x - y‖ = 2 * π * (f x * u x)
      simp only [mul_div_assoc, integral_const_mul, fundamental hu]; /-> ⊢ f x * (-1 / 2 * -(4 * π * u x)) = 2 * π * (f x * u x) -/ ring
    have h := coulomb_tangent_le (g := fun y => -1 / 2 * lap u y) hρ (by unfold lap; /-> ⊢ Rapid fun y => -1 / 2 * ∑ k, pd (unit k) (pd (unit k) u) y -/ fun_prop)
    --> h : (2 * ∫ (x : Space) (y : Space), ρ x * (-1 / 2 * lap u y) / ‖x - y‖) - ∫ (x : Space) (y : Space), -1 / 2 * lap u x * (-1 / 2 * lap u y) / ‖x - y‖ ≤ ∫ (x : Space) (y : Space), ρ x * ρ y / ‖x - y‖
    have p : ∫ x, -1 / 2 * lap u x * u x = TT u u := by
      simp only [TT_self hu.trial, mul_assoc, integral_const_mul, lap, gradSq, sum_mul]
      --> ⊢ -1 / 2 * ∫ (a : Space), ∑ i, pd (unit i) (pd (unit i) u) a * u a = (∫ (x : Space), ∑ k, pd (unit k) u x ^ 2) / 2
      rw [integral_finsetSum _ fun k _ => by fun_prop, integral_finsetSum _ fun k _ => by fun_prop, mul_sum, sum_div]
      --> ⊢ ∑ i, -1 / 2 * ∫ (a : Space), pd (unit i) (pd (unit i) u) a * u a = ∑ i, (∫ (a : Space), pd (unit i) u a ^ 2) / 2
      refine sum_congr rfl fun k _ => ?_
      --> k : Fin 3;  x✝ : k ∈ univ
      --> ⊢ -1 / 2 * ∫ (a : Space), pd (unit k) (pd (unit k) u) a * u a = (∫ (a : Space), pd (unit k) u a ^ 2) / 2
      have := by_parts (f := pd (unit k) u) (g := u) (by fun_prop) hu.trial (unit k)
      --> this : ∫ (x : Space), pd (unit k) u x * pd (unit k) u x = -∫ (x : Space), pd (unit k) (pd (unit k) u) x * u x
      simp only [sq, this]; /-> ⊢ … = (-∫ (x : Space), pd (unit k) (pd (unit k) u) x * u x) / 2 -/ ring
    rw [e, e, p] at h
    --> h : 2 * (2 * π * ∫ (x : Space), ρ x * u x) - 2 * π * TT u u ≤ ∫ (x : Space) (y : Space), ρ x * ρ y / ‖x - y‖
    simp only [BB, mul_one_div]
    --> ⊢ 2 * ∫ (x : Space), ρ x * u x ≤ TT u u + (∫ (x : Space) (y : Space), ρ x * ρ y / ‖x - y‖) / (2 * π)
    rw [← sub_le_iff_le_add', le_div_iff₀ (by positivity)]
    --> ⊢ ((2 * ∫ (x : Space), ρ x * u x) - TT u u) * (2 * π) ≤ ∫ (x : Space) (y : Space), ρ x * ρ y / ‖x - y‖
    linarith
  obtain ⟨F, hF⟩ := hu.exists_approximates
  --> F : ℕ → Space → ℝ;  hF : Approximates F u
  exact le_of_tendsto_of_tendsto' ((hF.value.integral_mul (by fun_prop)).const_mul 2)
    ((hF.tendsto_form₁ hF (by fun_prop)).add_const _) fun n => key _ (hF.test n)

theorem hardy_trial {u : Fn} (hu : Trial u) (R : Space) : ∫ x, 1 / ‖x - R‖ ^ 2 * u x ^ 2 ≤ 8 * TT u u := by
  obtain ⟨F, hF⟩ := hu.exists_approximates
  refine le_of_tendsto_of_tendsto' (hF.value.sq.integral_mul (by fun_prop))
    ((hF.tendsto_form₁ hF (by fun_prop)).const_mul 8) fun n => ?_
  have := hardy (hF.test n) R
  rw [← TT, TT_self (hF.test n).trial]; linarith

theorem gto0 (a : ℝ) (c : Space) : gto a c 0 = fun x => exp (-a * ‖x - c‖ ^ 2) := by ext x; simp [gto]

theorem poincare0 {u : Fn} (hu : Trial u) {a : ℝ} (ha : 0 < a) (c : Space) :
    ∫ x, gto a c 0 x * u x ^ 2 ≤ √(a / π) ^ 3 * (∫ x, gto a c 0 x * u x) ^ 2 +
      (∫ x, gto a c 0 x * gradSq u x) / (2 * a) := by
  have h := gaussian_poincare ha c 1 hu
  --> h : (2 * a * ↑1 * ∫ (x : Space), rexp (-a * ‖x - c‖ ^ 2) * u x ^ 2) - ∑ m ∈ shellsBelow 1, 2 * a * (↑1 - ↑(m 0) - ↑(m 1) - ↑(m 2)) * (∫ (x : Space), oscillatorState (fun x => a) c m x * rexp (-(a / 2) * ‖x - c‖ ^ 2) * u x) ^ 2 ≤ ∫ (x : Space), rexp (-a * ‖x - c‖ ^ 2) * gradSq u x
  have e (x : Space) : oscillatorState (fun _ => a) c ![0, 0, 0] x * exp (-(a / 2) * ‖x - c‖ ^ 2) =
      √(√(a / π)) ^ 3 * exp (-a * ‖x - c‖ ^ 2) := by
    rw [show -a * ‖x - c‖ ^ 2 = -(a / 2) * ‖x - c‖ ^ 2 + -(a / 2) * ‖x - c‖ ^ 2 by ring, exp_add, ← mul_assoc]
    --> ⊢ … = √√(a / π) ^ 3 * rexp (-(a / 2) * ‖x - c‖ ^ 2) * rexp (-(a / 2) * ‖x - c‖ ^ 2)
    congr 1
    --> ⊢ oscillatorState (fun x => a) c ![0, 0, 0] x = √√(a / π) ^ 3 * rexp (-(a / 2) * ‖x - c‖ ^ 2)
    rw [HermiteGaussian.exp_norm_sq]
    --> ⊢ oscillatorState (fun x => a) c ![0, 0, 0] x = √√(a / π) ^ 3 * ∏ k, rexp (-(a / 2) * (x - c).ofLp k ^ 2)
    simp [oscillatorState, oscillatorMode, Fin.prod_univ_three, -sqrt_div', -sqrt_div]; /-> ⊢ √√(a / π) * rexp (-(a / 2 * (x.ofLp 0 - c.ofLp 0) ^ 2)) * (√√(a / π) * rexp (-(a / 2 * (x.ofLp 1 - c.ofLp 1) ^ 2))) * (√√(a / π) * rexp (-(a / 2 * (x.ofLp 2 - c.ofLp 2) ^ 2))) = √√(a / π) ^ 3 * (rexp (-(a / 2 * (x.ofLp 0 - c.ofLp 0) ^ 2)) * rexp (-(a / 2 * (x.ofLp 1 - c.ofLp 1) ^ 2)) * rexp (-(a / 2 * (x.ofLp 2 - c.ofLp 2) ^ 2))) -/ ring
  --> e : ∀ (x : Space), oscillatorState (fun x => a) c ![0, 0, 0] x * rexp (-(a / 2) * ‖x - c‖ ^ 2) = √√(a / π) ^ 3 * rexp (-a * ‖x - c‖ ^ 2)
  simp only [sum_shellsBelow, sum_range_one, Nat.sub_zero, e, mul_assoc (_ ^ 3), integral_const_mul, mul_pow] at h
  --> h : … - 2 * a * (↑1 - ↑(![0, 0, 0] 0) - ↑(![0, 0, 0] 1) - ↑(![0, 0, 0] 2)) * ((√√(a / π) ^ 3) ^ 2 * (∫ (a_1 : Space), rexp (-a * ‖a_1 - c‖ ^ 2) * u a_1) ^ 2) ≤ …
  rw [pow_right_comm, sq_sqrt (sqrt_nonneg _)] at h
  --> h : … - … * (√(a / π) ^ 3 * …) ≤ …
  simp only [Matrix.cons_val, Nat.cast_zero, Nat.cast_one] at h
  --> h : (2 * a * 1 * …) - 2 * a * (1 - 0 - 0 - 0) * … ≤ …
  rw [gto0, ← sub_le_iff_le_add', le_div_iff₀ (by positivity)]
  --> ⊢ ((∫ (x : Space), (fun x => rexp (-a * ‖x - c‖ ^ 2)) x * u x ^ 2) - √(a / π) ^ 3 * (∫ (x : Space), (fun x => rexp (-a * ‖x - c‖ ^ 2)) x * u x) ^ 2) * (2 * a) ≤ ∫ (x : Space), (fun x => rexp (-a * ‖x - c‖ ^ 2)) x * gradSq u x
  linarith

theorem cover_le {u : Fn} (hu : Trial u) {n : ℕ} {c a : ℕ → ℝ} {z : ℕ → Space} {θ : ℝ}
    (h : ∀ j < n, 0 < a j ∧ 0 < c j) (hθ : ∀ x, ∑ j ∈ range n, c j / a j * gto (a j) (z j) 0 x ≤ θ) :
    ∫ x, (∑ j ∈ range n, c j * gto (a j) (z j) 0 x) * u x ^ 2 ≤
      ∑ j ∈ range n, c j * √(a j / π) ^ 3 * (∫ x, gto (a j) (z j) 0 x * u x) ^ 2 + θ * TT u u := by
  have r (j) (hj : j < n) : Rapid (gto (a j) (z j) 0) := rapid_gto (h j hj).1
  have h1 : ∫ x, (∑ j ∈ range n, c j / a j * gto (a j) (z j) 0 x) * gradSq u x ≤ ∫ x, θ * gradSq u x := by
    have i (f : Fn) (hf : Rapid f) : Integrable fun x => f x * gradSq u x := by fun_prop
    refine integral_mono (i _ (rapid_comb _ r)) (by fun_prop) fun x => ?_
    --> x : Space  ⊢ (∑ j ∈ range n, c j / a j * gto (a j) (z j) 0 x) * gradSq u x ≤ θ * gradSq u x
    exact mul_le_mul_of_nonneg_right (hθ x) (by unfold gradSq; /-> ⊢ 0 ≤ ∑ k, pd (unit k) u x ^ 2 -/ positivity)
  have e1 := isLin_int (V := gradSq u) (by fun_prop) n (fun j => c j / a j) _ r
  --> e1 : ((fun ρ => ∫ (x : Space), ρ x * gradSq u x) fun x => ∑ k ∈ range n, c k / a k * gto (a k) (z k) 0 x) = ∑ k ∈ range n, c k / a k * (fun ρ => ∫ (x : Space), ρ x * gradSq u x) (gto (a k) (z k) 0)
  have e2 := isLin_int (V := fun x => u x ^ 2) (by fun_prop) n c _ r
  --> e2 : ((fun ρ => ∫ (x : Space), ρ x * u x ^ 2) fun x => ∑ k ∈ range n, c k * gto (a k) (z k) 0 x) = ∑ k ∈ range n, c k * (fun ρ => ∫ (x : Space), ρ x * u x ^ 2) (gto (a k) (z k) 0)
  beta_reduce at e1 e2
  --> e1 : ∫ (x : Space), (∑ k ∈ range n, c k / a k * gto (a k) (z k) 0 x) * gradSq u x = ∑ k ∈ range n, c k / a k * ∫ (x : Space), gto (a k) (z k) 0 x * gradSq u x
  --> e2 : ∫ (x : Space), (∑ k ∈ range n, c k * gto (a k) (z k) 0 x) * u x ^ 2 = ∑ k ∈ range n, c k * ∫ (x : Space), gto (a k) (z k) 0 x * u x ^ 2
  rw [e1, integral_const_mul] at h1
  --> h1 : ∑ k ∈ range n, c k / a k * ∫ (x : Space), gto (a k) (z k) 0 x * gradSq u x ≤ θ * ∫ (a : Space), gradSq u a
  rw [e2, TT_self hu, ← mul_div_assoc]
  --> ⊢ ∑ k ∈ range n, c k * ∫ (x : Space), gto (a k) (z k) 0 x * u x ^ 2 ≤ … + (θ * ∫ (x : Space), gradSq u x) / 2
  grw [← h1]
  --> ⊢ … ≤ … + (∑ k ∈ range n, c k / a k * ∫ (x : Space), gto (a k) (z k) 0 x * gradSq u x) / 2
  rw [sum_div, ← sum_add_distrib]
  --> ⊢ … ≤ ∑ x ∈ range n, (c x * √(a x / π) ^ 3 * (∫ (x_1 : Space), gto (a x) (z x) 0 x_1 * u x_1) ^ 2 + (c x / a x * ∫ (x_1 : Space), gto (a x) (z x) 0 x_1 * gradSq u x_1) / 2)
  refine sum_le_sum fun j hj => ?_
  --> j : ℕ;  hj : j ∈ range n
  --> ⊢ c j * ∫ (x : Space), gto (a j) (z j) 0 x * u x ^ 2 ≤ c j * √(a j / π) ^ 3 * (∫ (x : Space), gto (a j) (z j) 0 x * u x) ^ 2 + (c j / a j * ∫ (x : Space), gto (a j) (z j) 0 x * gradSq u x) / 2
  obtain ⟨p, q⟩ := h j (mem_range.1 hj)
  --> p : 0 < a j;  q : 0 < c j
  exact (mul_le_mul_of_nonneg_left (poincare0 hu p (z j)) q.le).trans_eq (by ring)

theorem solve_lin {n : ℕ} {A : ℕ → ℕ → ℝ}
    (h : ∀ x : ℕ → ℝ, (∀ j < n, ∑ i ∈ range n, x i * A i j = 0) → ∑ i ∈ range n, x i ^ 2 ≤ 0) (v : ℕ → ℝ) :
    ∃ x : ℕ → ℝ, ∀ j < n, ∑ i ∈ range n, x i * A i j = v j := …  -- left out, as it's proved elsewhere

def vm (n : ℕ) (A : ℕ → ℕ → ℝ) (x : ℕ → ℝ) (j : ℕ) : ℝ := ∑ i ∈ range n, x i * A i j

theorem quad_cong {n : ℕ} {A B : ℕ → ℕ → ℝ} {x y : ℕ → ℝ} (h : ∀ i < n, ∀ j < n, A i j = B i j)
    (e : ∀ i < n, x i = y i) : quad n A x = quad n B y := …  -- left out, as it's much like another proof

theorem quad_prod (n m : ℕ) (A B : ℕ → ℕ → ℝ) (x : ℕ → ℝ) :
    quad n (fun i j => ∑ k ∈ range m, A i k * B j k) x = ∑ k ∈ range m, vm n A x k * vm n B x k := by
  rw [quad_sum]; refine sum_congr rfl fun k _ => ?_
  simp only [quad, vm, sum_mul_sum]
  exact sum_congr rfl fun _ _ => sum_congr rfl fun _ _ => by ring

theorem vm_prod (n m : ℕ) (A B : ℕ → ℕ → ℝ) (x : ℕ → ℝ) :
    vm n (fun i j => ∑ k ∈ range m, A i k * B k j) x = vm m B (vm n A x) := by
  ext j; simp only [vm, mul_sum, sum_mul, mul_assoc]; /-> j : ℕ  ⊢ ∑ x_1 ∈ range n, ∑ i ∈ range m, x x_1 * (A x_1 i * B i j) = ∑ i ∈ range m, ∑ x_1 ∈ range n, x x_1 * (A x_1 i * B i j) -/ exact sum_comm

theorem quad_vm (n : ℕ) (A : ℕ → ℕ → ℝ) (x : ℕ → ℝ) : ∑ j ∈ range n, vm n A x j * x j = quad n A x := by
  simp only [vm, quad, sum_mul]; /-> ⊢ ∑ j ∈ range n, ∑ i ∈ range n, x i * A i j * x j = ∑ i ∈ range n, ∑ j ∈ range n, x i * A i j * x j -/ exact sum_comm

theorem quad_sand (n m : ℕ) (A B : ℕ → ℕ → ℝ) (x : ℕ → ℝ) :
    quad n (fun i j => ∑ k ∈ range m, (∑ l ∈ range m, A i l * B l k) * A j k) x = quad m B (vm n A x) := by
  rw [quad_prod, vm_prod, quad_vm]

theorem quad_dg (n : ℕ) (d : ℕ → ℝ) (x : ℕ → ℝ) :
    quad n (fun i j => if i = j then d i else 0) x = ∑ i ∈ range n, d i * x i ^ 2 := by
  refine sum_congr rfl fun i hi => ?_
  simp [mem_range.1 hi]; ring

theorem quad_frob {n : ℕ} {A : ℕ → ℕ → ℝ} {e : ℝ} (he : 0 < e)
    (h : ∑ i ∈ range n, ∑ j ∈ range n, A i j ^ 2 ≤ e ^ 2) (x y : ℕ → ℝ) :
    2 * ∑ j ∈ range n, vm n A x j * y j ≤ e * (∑ i ∈ range n, x i ^ 2 + ∑ i ∈ range n, y i ^ 2) := by
  have h1 : ∑ j ∈ range n, vm n A x j ^ 2 ≤ (∑ i ∈ range n, x i ^ 2) * e ^ 2 := by
    rw [sum_comm] at h
    --> h : ∑ y ∈ range n, ∑ x ∈ range n, A x y ^ 2 ≤ e ^ 2
    grw [← h]; rw [mul_sum]
    --> ⊢ ∑ j ∈ range n, vm n A x j ^ 2 ≤ ∑ i ∈ range n, (∑ i ∈ range n, x i ^ 2) * ∑ x ∈ range n, A x i ^ 2
    exact sum_le_sum fun j _ => sum_mul_sq_le_sq_mul_sq _ _ _
  have h2 : 2 * e * ∑ j ∈ range n, vm n A x j * y j ≤ ∑ j ∈ range n, vm n A x j ^ 2 + e ^ 2 * ∑ i ∈ range n, y i ^ 2 := by
    simp only [mul_sum, ← sum_add_distrib]
    --> ⊢ ∑ i ∈ range n, 2 * e * (vm n A x i * y i) ≤ ∑ x_1 ∈ range n, (vm n A x x_1 ^ 2 + e ^ 2 * y x_1 ^ 2)
    exact sum_le_sum fun j _ => by nlinarith [sq_nonneg (vm n A x j - e * y j)]
  exact le_of_mul_le_mul_left (by linarith) he

/-- `Z ≤ U⁻¹`, from a matrix `Y` that is near `U`. -/
theorem baz {n : ℕ} {Y : ℕ → ℕ → ℝ} {U Z : ℕ → ℕ → ℝ} {e : ℝ} (he : 0 < e) (hU : ∀ x, 0 ≤ quad n U x)
    (h : ∀ x, quad n Z (vm n Y x) + e * ∑ i ∈ range n, x i ^ 2 ≤ 2 * quad n Y x - quad n U x) (v : ℕ → ℝ) :
    ∃ c : ℕ → ℝ, quad n Z v ≤ 2 * ∑ i ∈ range n, c i * v i - quad n U c := by
  have key (x v : ℕ → ℝ) (hx : ∀ j < n, vm n Y x j = v j) :
      quad n Z v + e * ∑ i ∈ range n, x i ^ 2 ≤ 2 * ∑ i ∈ range n, x i * v i - quad n U x := by
    have := h x
    --> this : quad n Z (vm n Y x) + e * ∑ i ∈ range n, x i ^ 2 ≤ 2 * quad n Y x - quad n U x
    rwa [quad_cong (fun _ _ _ _ => rfl) hx, ← quad_vm n Y, sum_congr rfl (g := fun i => x i * v i) (f := fun j => vm n Y x j * x j)
      fun j hj => by rw [hx j (mem_range.1 hj), mul_comm]] at this
  obtain ⟨x, hx⟩ := solve_lin (n := n) (A := Y) (fun x hx => by
    --> x : ℕ → ℝ;  hx : ∀ j < n, ∑ i ∈ range n, x i * Y i j = 0  ⊢ ∑ i ∈ range n, x i ^ 2 ≤ 0
    have := key x (fun _ => 0) hx
    --> this : (quad n Z fun x => 0) + e * ∑ i ∈ range n, x i ^ 2 ≤ 2 * ∑ i ∈ range n, x i * 0 - quad n U x
    rw [quad] at this; simp at this
    --> this : e * ∑ i ∈ range n, x i ^ 2 ≤ -quad n U x
    nlinarith [hU x]) v
  --> x : ℕ → ℝ;  hx : ∀ j < n, ∑ i ∈ range n, x i * Y i j = v j
  exact ⟨x, le_trans (le_add_of_nonneg_right (by positivity)) (key x v hx)⟩

theorem quad_smul (n : ℕ) (A : ℕ → ℕ → ℝ) (t : ℝ) (x : ℕ → ℝ) : quad n A (fun i => t * x i) = t ^ 2 * quad n A x := by
  simp only [quad, mul_sum]; exact sum_congr rfl fun _ _ => sum_congr rfl fun _ _ => by ring

theorem nonneg_of_bounded {a b T : ℝ} (h : ∀ t : ℝ, 2 * (t * b) - t ^ 2 * a ≤ T) : 0 ≤ a := by
  by_contra! ha
  --> ha : a < 0  ⊢ False
  have h0 : 0 ≤ T := by simpa using h 0
  have h1 := h √((T + 1) / -a)
  --> h1 : 2 * (√((T + 1) / -a) * b) - √((T + 1) / -a) ^ 2 * a ≤ T
  have h2 := h (-√((T + 1) / -a))
  --> h2 : 2 * (-√((T + 1) / -a) * b) - (-√((T + 1) / -a)) ^ 2 * a ≤ T
  rw [neg_sq] at h2
  --> h2 : 2 * (-√((T + 1) / -a) * b) - √((T + 1) / -a) ^ 2 * a ≤ T
  rw [sq_sqrt (div_nonneg (by linarith) (by linarith))] at h1 h2
  --> h1 : 2 * (√((T + 1) / -a) * b) - (T + 1) / -a * a ≤ T
  --> h2 : 2 * (-√((T + 1) / -a) * b) - (T + 1) / -a * a ≤ T
  have : (T + 1) / -a * a = -(T + 1) := by have := ha.ne; /-> this : a ≠ 0 -/ field_simp
  linarith

/-- The numbers `y` lie in the ellipsoid of the matrix `G`. -/
def Dual (n : ℕ) (G : ℕ → ℕ → ℝ) (y : ℕ → ℝ) (T : ℝ) : Prop :=
  ∀ c : ℕ → ℝ, 2 * ∑ i ∈ range n, c i * y i - quad n G c ≤ T

theorem Dual.scale {n G y T} (h : Dual n G y T) (c : ℕ → ℝ) (t : ℝ) :
    2 * (t * ∑ i ∈ range n, c i * y i) - t ^ 2 * quad n G c ≤ T := by
  simpa only [quad_smul, mul_assoc, ← mul_sum] using h fun i => t * c i

theorem Dual.le {n G y T} (h : Dual n G y T) (c : ℕ → ℝ) {η : ℝ} (hη : 0 < η) :
    2 * ∑ i ∈ range n, c i * y i ≤ η * T + 1 / η * quad n G c := by
  grw [← h.scale c (1 / η)]
  --> ⊢ 2 * ∑ i ∈ range n, c i * y i ≤ η * (2 * (1 / η * ∑ i ∈ range n, c i * y i) - (1 / η) ^ 2 * quad n G c) + 1 / η * quad n G c
  apply le_of_eq; field_simp; /-> ⊢ (2 * ∑ x ∈ range n, c x * y x) * η = (2 * ∑ x ∈ range n, c x * y x) * η - quad n G c + quad n G c -/ ring

theorem Dual.mono {n m G y T} (h : Dual (n + m) G y T) : Dual n G y T := by
  intro c
  --> c : ℕ → ℝ  ⊢ 2 * ∑ i ∈ range n, c i * y i - quad n G c ≤ T
  have := h fun i => if i < n then c i else 0
  --> this : (2 * ∑ i ∈ range (n + m), (if i < n then c i else 0) * y i - quad (n + m) G fun i => if i < n then c i else 0) ≤ T
  have e (f : ℕ → ℝ) : ∑ i ∈ range (n + m), (if i < n then f i else 0) = ∑ i ∈ range n, f i := by
    rw [← sum_filter]; congr 1; ext i; simp; /-> i : ℕ  ⊢ i < n → i < n + m -/ omega
  simp only [quad, ite_mul, zero_mul, mul_ite, mul_zero, e, sum_ite_irrel, sum_const_zero] at this
  --> this : 2 * ∑ i ∈ range n, c i * y i - ∑ i ∈ range n, ∑ x ∈ range n, c i * G i x * c x ≤ T
  exact this

theorem Dual.form {n G y T} (h : Dual n G y T) {Z : ℕ → ℕ → ℝ} {e : ℝ} (he : 0 < e)
    (p : psd n fun i j => G i j - (∑ k ∈ range n, (∑ l ∈ range n, G i l * Z l k) * G j k) - if i = j then e else 0) :
    quad n Z y ≤ T := by
  obtain ⟨c, hc⟩ := baz (n := n) (Y := G) (U := G) (Z := Z) he (fun x => nonneg_of_bounded (h.scale x)) (fun x => by
    --> x : ℕ → ℝ  ⊢ quad n Z (vm n G x) + e * ∑ i ∈ range n, x i ^ 2 ≤ 2 * quad n G x - quad n G x
    have : 0 ≤ quad n _ x := p x
    --> this : 0 ≤ quad n (fun i j => G i j - ∑ k ∈ range n, (∑ l ∈ range n, G i l * Z l k) * G j k - if i = j then e else 0) x
    simp only [quad_sub, quad_sand, quad_dg, ← mul_sum] at this
    --> this : 0 ≤ quad n G x - quad n Z (vm n G x) - e * ∑ i ∈ range n, x i ^ 2
    linarith) y
  --> c : ℕ → ℝ;  hc : quad n Z y ≤ 2 * ∑ i ∈ range n, c i * y i - quad n G c
  exact hc.trans (h c)

section
variable {M : ℕ} {χ : ℕ → Fn}

def comb (M : ℕ) (χ : ℕ → Fn) (c : ℕ → ℝ) : Fn := fun x => ∑ a ∈ range M, c a * χ a x

theorem TT_comb (hχ : ∀ a < M, Trial (χ a)) (c : ℕ → ℝ) {u : Fn} (hu : Trial u) :
    TT (comb M χ c) u = ∑ a ∈ range M, c a * TT (χ a) u := by
  unfold comb TT
  --> ⊢ form₁ (fun x => 0) (fun x => ∑ a ∈ range M, c a * χ a x) u = ∑ a ∈ range M, c a * form₁ (fun x => 0) (χ a) u
  simpa using form₁_sum_sum (V := fun _ => 0) (w := fun _ : ℕ => u) (by fun_prop) (range M) {0} c (fun _ => 1)
    (fun a ha => hχ a (mem_range.1 ha)) (fun _ _ => hu)

theorem TT_comm (f g : Fn) : TT f g = TT g f := form₁_comm ..

theorem TT_quad (hχ : ∀ a < M, Trial (χ a)) (c : ℕ → ℝ) :
    TT (comb M χ c) (comb M χ c) = quad M (fun a b => TT (χ a) (χ b)) c :=
  form₁_sum_sum (V := fun _ => 0) (by fun_prop) (range M) (range M) c c
    (fun a ha => hχ a (mem_range.1 ha)) (fun a ha => hχ a (mem_range.1 ha))

theorem TT_add {f g h : Fn} (hf : Trial f) (hg : Trial g) (hh : Trial h) :
    TT f (fun x => g x + h x) = TT f g + TT f h := by
  have := (isL2Form_form₁ (v := fun _ => 0) (by fun_prop)).linear f hf 1 g h hg hh
  --> this : form₁ (fun x => 0) f (1 • g + h) = 1 * form₁ (fun x => 0) f g + form₁ (fun x => 0) f h
  rw [one_smul, one_mul] at this; /-> this : form₁ (fun x => 0) f (g + h) = form₁ (fun x => 0) f g + form₁ (fun x => 0) f h -/ exact this

theorem TT_split (hχ : ∀ a < M, Trial (χ a)) (c : ℕ → ℝ) {v : Fn} (hv : Trial v) (o : ∀ a < M, TT (χ a) v = 0) :
    TT (fun x => comb M χ c x + v x) (fun x => comb M χ c x + v x) = quad M (fun a b => TT (χ a) (χ b)) c + TT v v := by
  have hc : Trial (comb M χ c) := trial_comb c hχ
  have z : TT (comb M χ c) v = 0 := by
    rw [TT_comb hχ c hv]; /-> ⊢ ∑ a ∈ range M, c a * TT (χ a) v = 0 -/ exact sum_eq_zero fun a ha => by rw [o a (mem_range.1 ha), mul_zero]
  rw [TT_add (hc.add hv) hc hv, TT_comm _ v, TT_comm _ (comb M χ c), TT_add hc hc hv, TT_add hv hc hv, TT_comm v, z, TT_quad hχ]
  --> ⊢ quad M (fun a b => TT (χ a) (χ b)) c + 0 + (0 + TT v v) = quad M (fun a b => TT (χ a) (χ b)) c + TT v v
  ring

theorem exists_split (hχ : ∀ a < M, Trial (χ a)) {e : ℝ} (he : 0 < e)
    (p : psd M fun a b => TT (χ a) (χ b) - if a = b then e else 0) {u : Fn} (hu : Trial u) :
    ∃ c v, Trial v ∧ (∀ a < M, TT (χ a) v = 0) ∧ u = fun x => comb M χ c x + v x := by
  obtain ⟨c, hc⟩ := solve_lin (n := M) (A := fun a b => TT (χ a) (χ b)) (fun x hx => by
    --> x : ℕ → ℝ;  hx : ∀ j < M, ∑ i ∈ range M, x i * TT (χ i) (χ j) = 0  ⊢ ∑ i ∈ range M, x i ^ 2 ≤ 0
    have : 0 ≤ quad M _ x := p x
    --> this : 0 ≤ quad M (fun a b => TT (χ a) (χ b) - if a = b then e else 0) x
    simp only [quad_sub, quad_dg, ← mul_sum] at this
    --> this : 0 ≤ quad M (fun i j => TT (χ i) (χ j)) x - e * ∑ i ∈ range M, x i ^ 2
    rw [← quad_vm, sum_eq_zero fun j hj => by rw [vm, hx j (mem_range.1 hj), zero_mul]] at this
    --> this : 0 ≤ 0 - e * ∑ i ∈ range M, x i ^ 2
    nlinarith) fun a => TT (χ a) u
  --> c : ℕ → ℝ;  hc : ∀ j < M, ∑ i ∈ range M, c i * TT (χ i) (χ j) = TT (χ j) u
  have t : Trial (comb M χ c) := trial_comb c hχ
  refine ⟨c, fun x => u x - comb M χ c x, hu.sub t, fun a ha => ?_, by simp⟩
  --> a : ℕ;  ha : a < M  ⊢ (TT (χ a) fun x => u x - comb M χ c x) = 0
  have := TT_add (hχ a ha) t (hu.sub t)
  --> this : (TT (χ a) fun x => comb M χ c x + (u x - comb M χ c x)) = TT (χ a) (comb M χ c) + TT (χ a) fun x => u x - comb M χ c x
  simp only [add_sub_cancel] at this
  --> this : (TT (χ a) fun x => u x) = TT (χ a) (comb M χ c) + TT (χ a) fun x => u x - comb M χ c x
  rw [TT_comm _ (comb M χ c), TT_comb hχ c (hχ a ha), hc a ha] at this
  --> this : (TT (χ a) fun x => u x) = TT (χ a) u + TT (χ a) fun x => u x - comb M χ c x
  linarith

theorem dual_perp (hχ : ∀ a < M, Trial (χ a)) {v : Fn} (hv : Trial v) (o : ∀ a < M, TT (χ a) v = 0)
    {B : ℕ → ℕ → ℝ} (hB : ∀ x, quad M (fun a b => TT (χ a) (χ b)) (vm M B x) ≤ ∑ i ∈ range M, x i ^ 2)
    {n : ℕ} {D : ℕ → Fn} (hD : ∀ j < n, Rapid (D j)) {G V : ℕ → ℕ → ℝ}
    (hG : ∀ x, quad n (fun i j => 1 / (2 * π) * BB (fun r => 1 / r) (D i) (D j)) x ≤ quad n G x)
    (hV : ∀ j < n, ∀ i < M, V j i = ∑ a ∈ range M, B i a * ∫ x, D j x * χ a x) :
    Dual n (fun i j => G i j - ∑ k ∈ range M, V i k * V j k) (fun j => ∫ x, D j x * v x) (TT v v) := by
  intro r
  --> r : ℕ → ℝ
  --> ⊢ 2 * ∑ i ∈ range n, r i * … i - quad n (fun i j => G i j - ∑ k ∈ range M, V i k * V j k) r ≤ TT v v
  have hρ : Rapid (comb n D r) := rapid_comb r hD
  let b := vm M B (vm n V r)
  have t : Trial (comb M χ b) := trial_comb b hχ
  have h := dual_le hρ (t.add hv)
  --> h : 2 * ∫ (x : Space), comb n D r x * (comb M χ b x + v x) ≤ (TT (fun x => comb M χ b x + v x) fun x => comb M χ b x + v x) + BB (fun r => 1 / r) (comb n D r) (comb n D r) / (2 * π)
  have lin {w : Fn} (hw : Trial w) : ∫ x, comb n D r x * w x = ∑ j ∈ range n, r j * ∫ x, D j x * w x :=
    isLin_int (by fun_prop) n r D hD
  have e1 : BB (fun r => 1 / r) (comb n D r) (comb n D r) = quad n (fun i j => BB (fun r => 1 / r) (D i) (D j)) r := by
    refine (isLin_left ker_coulomb.w hρ n r D hD).trans (sum_congr rfl fun i hi => ?_)
    --> i : ℕ;  hi : i ∈ range n
    --> ⊢ r i * (fun x => BB (HDiv.hDiv 1) x (comb n D r)) (D i) = ∑ j ∈ range n, r i * … i j * r j
    unfold comb; beta_reduce
    --> ⊢ (r i * BB (HDiv.hDiv 1) (D i) fun x => ∑ a ∈ range n, r a * D a x) = ∑ j ∈ range n, r i * BB (fun r => 1 / r) (D i) (D j) * r j
    rw [isLin_right ker_coulomb.w (hD i (mem_range.1 hi)) n r D hD, mul_sum]
    --> ⊢ ∑ i_1 ∈ range n, r i * (r i_1 * BB (HDiv.hDiv 1) (D i) (D i_1)) = …
    exact sum_congr rfl fun _ _ => by ring
  have e2 : ∫ x, comb n D r x * comb M χ b x = ∑ k ∈ range M, vm n V r k ^ 2 := by
    have (j) (hj : j ∈ range n) : ∫ x, D j x * comb M χ b x = ∑ k ∈ range M, V j k * vm n V r k := by
      have hd := hD j (mem_range.1 hj)
      --> hd : Rapid (D j)
      simp only [mul_comm (D j _)]
      --> ⊢ ∫ (x : Space), comb M χ b x * D j x = ∑ k ∈ range M, V j k * vm n V r k
      refine (isLin_int (by fun_prop) M b χ fun a ha => (hχ a ha).rapid).trans ?_
      --> ⊢ ∑ k ∈ range M, b k * (fun ρ => ∫ (x : Space), ρ x * D j x) (χ k) = ∑ k ∈ range M, V j k * vm n V r k
      simp only [b, vm.eq_1 M, sum_mul, mul_comm _ (D j _)]
      --> ⊢ ∑ x ∈ range M, ∑ i ∈ range M, vm n V r i * B i x * ∫ (x_1 : Space), D j x_1 * χ x x_1 = ∑ k ∈ range M, V j k * vm n V r k
      rw [sum_comm]; refine sum_congr rfl fun k hk => ?_
      --> k : ℕ;  hk : k ∈ range M
      --> ⊢ ∑ x ∈ range M, vm n V r k * B k x * ∫ (x_1 : Space), D j x_1 * χ x x_1 = V j k * vm n V r k
      rw [hV j (mem_range.1 hj) k (mem_range.1 hk), sum_mul]
      --> ⊢ … = ∑ i ∈ range M, (B k i * ∫ (x : Space), D j x * χ i x) * vm n V r k
      exact sum_congr rfl fun _ _ => by ring
    rw [lin t, sum_congr rfl fun j hj => by rw [this j hj, mul_sum], sum_comm]
    --> ⊢ ∑ y ∈ range M, ∑ x ∈ range n, r x * (V x y * vm n V r y) = ∑ k ∈ range M, vm n V r k ^ 2
    simp only [← mul_assoc, ← sum_mul, sq]; /-> ⊢ ∑ x ∈ range M, (∑ i ∈ range n, r i * V i x) * vm n V r x = ∑ x ∈ range M, vm n V r x * vm n V r x -/ rfl
  simp only [mul_add] at h
  --> h : 2 * ∫ (x : Space), comb n D r x * comb M χ b x + comb n D r x * v x ≤ …
  rw [TT_split hχ b hv o, integral_add (by fun_prop) (by fun_prop), e1, e2, lin hv] at h
  --> h : 2 * (∑ k ∈ range M, vm n V r k ^ 2 + ∑ j ∈ range n, r j * ∫ (x : Space), D j x * v x) ≤ quad M (fun a b => TT (χ a) (χ b)) b + TT v v + quad n (fun i j => BB (fun r => 1 / r) (D i) (D j)) r / (2 * π)
  have h2 := hG r
  --> h2 : quad n (fun i j => 1 / (2 * π) * BB (fun r => 1 / r) (D i) (D j)) r ≤ quad n G r
  rw [quad_mul, one_div_mul_eq_div] at h2
  --> h2 : quad n (fun i j => BB (fun r => 1 / r) (D i) (D j)) r / (2 * π) ≤ quad n G r
  have h3 := hB (vm n V r)
  --> h3 : quad M (fun a b => TT (χ a) (χ b)) (vm M B (vm n V r)) ≤ ∑ i ∈ range M, vm n V r i ^ 2
  simp only [quad_sub, quad_prod, ← sq]
  --> ⊢ (2 * ∑ x ∈ range n, r x * ∫ (x_1 : Space), D x x_1 * v x_1) - (quad n G r - ∑ x ∈ range M, vm n V r x ^ 2) ≤ TT v v
  linarith

def pot (V f g : Fn) : ℝ := ∫ x, V x * (f x * g x)

theorem pot_comb {V : Fn} (hV : Weight V) (hχ : ∀ a < M, Trial (χ a)) (c : ℕ → ℝ) {u : Fn} (hu : Trial u) :
    pot V (comb M χ c) u = ∑ a ∈ range M, c a * pot V (χ a) u := by
  simp only [pot, mul_left_comm (V _)]
  --> ⊢ ∫ (x : Space), comb M χ c x * (V x * u x) = ∑ x ∈ range M, c x * ∫ (x_1 : Space), χ x x_1 * (V x_1 * u x_1)
  exact isLin_int (V := fun x => V x * u x) (by fun_prop) M c χ fun a ha => (hχ a ha).rapid

theorem pot_comm (V f g : Fn) : pot V f g = pot V g f := by simp only [pot, mul_comm (f _)]

theorem pot_quad {V : Fn} (hV : Weight V) (hχ : ∀ a < M, Trial (χ a)) (c : ℕ → ℝ) :
    pot V (comb M χ c) (comb M χ c) = quad M (fun a b => pot V (χ a) (χ b)) c := by
  rw [pot_comb hV hχ c (u := comb M χ c) (trial_comb c hχ)]; refine sum_congr rfl fun a ha => ?_
  --> a : ℕ;  ha : a ∈ range M
  --> ⊢ c a * pot V (χ a) (comb M χ c) = ∑ j ∈ range M, c a * (fun a b => pot V (χ a) (χ b)) a j * c j
  rw [pot_comm, pot_comb hV hχ c (hχ a (mem_range.1 ha)), mul_sum]
  --> ⊢ ∑ i ∈ range M, c a * (c i * pot V (χ i) (χ a)) = ∑ j ∈ range M, c a * (fun a b => pot V (χ a) (χ b)) a j * c j
  exact sum_congr rfl fun _ _ => by rw [pot_comm]; /-> x✝ : x✝¹ ∈ range M  ⊢ c a * (c x✝¹ * pot V (χ a) (χ x✝¹)) = c a * (fun a b => pot V (χ a) (χ b)) a x✝¹ * c x✝¹ -/ ring
end
end Eng
end
end

-- Module Pipe
def Pipe.Facts : Prop :=
  (∀ «b» : ℕ, «b» < (4 : ℕ) → ((∀ «a» : ℕ, «a» < (Numerics.«bNB» «b») → (((Numerics.«bpar» «b» «a») = ((Numerics.«bbl» «b» «a» (2 : ℕ)) % (2 : ℕ))) ∧ ((Numerics.«bsx» «b» (Numerics.«bsh» «b» «a») (2 : ℕ)) = (0 : ℝ)))) ∧ (∀ «o» : ℕ, «o» < (Numerics.«bNO» «b») → … (the rest restates the numerics in Lean)
section
noncomputable section
namespace Eng
open QM Finset Real Numerics

def bas (b : ℕ) : Bas := ⟨bNB b, bNO b, bse b, bsx b, bsh b, bbl b, bcn b, boi b, boc b, bpar b⟩
def shp (e : ℕ) : Shp := ⟨bas (e % 4), pNP e, ps1 e, ps2 e, psL e⟩
def cls (e c : ℕ) : Cls := ⟨shp e, pNH e c, c, pns e, phs e c, phl e c, pN e c, ppa e c, ppb e c, pix e c, pjx e c⟩
def chi (b : ℕ) : ℕ → Fn := (bas b).chi
def eps (b p : ℕ) : Fn := (bas b).orb (bNB b + p)
def phi (b p : ℕ) : Fn := (bas b).orb (bo2 b + p)
def nuc (m c : ℕ) : Space := vec (nuX m c)
def Vn (m : ℕ) : Fn := fun x => ∑ c ∈ range 5, nuZ m c * (1 / ‖x - nuc m c‖)
def geo (m : ℕ) := nucleiOf 5 (nuZ m) (nuX m)

theorem geo0 : geometryA = geo 0 := by
  simp only [geo, nucleiOf, geometryA, List.range_succ, List.range_zero]; /-> ⊢ [(4, !₂[-3.638, -15e-3, 0]), (6, !₂[-0.621, 24e-3, 0]), (7, !₂[1.789, -6e-3, 0]), (1, !₂[2.896, 1.6, 0]), (1, !₂[2.855, -1.64, 0])] = List.map (fun a => (nuZ 0 a, !₂[nuX 0 a 0, nuX 0 a 1, nuX 0 a 2])) ([] ++ [0] ++ [1] ++ [2] ++ [3] ++ [4]) -/ norm_num [nuZ, nuX, nuI]
theorem geo1 : geometryB = geo 1 := by
  simp only [geo, nucleiOf, geometryB, List.range_succ, List.range_zero]; /-> ⊢ [(4, !₂[-2.889, 32e-3, 0]), (7, !₂[-37e-3, 42e-3, 0]), (6, !₂[2.243, -0.28, 0]), (1, !₂[-5.385, 62e-3, 0]), (1, !₂[3.741, 1.197, 0])] = List.map (fun a => (nuZ 1 a, !₂[nuX 1 a 0, nuX 1 a 1, nuX 1 a 2])) ([] ++ [0] ++ [1] ++ [2] ++ [3] ++ [4]) -/ norm_num [nuZ, nuX, nuI]
theorem geo_rep (m) : nuclearRepulsion (geo m) = nuE m := nuclearRepulsion_nucleiOf
theorem geo_pot (m) (x : Space) : ((geo m).map fun n => n.1 / ‖x - n.2‖).sum = Vn m x := by
  rw [geo, sum_nucleiOf]; refine sum_congr rfl fun c _ => ?_
  --> c : ℕ;  x✝ : c ∈ range 5
  --> ⊢ (nuZ m c, !₂[nuX m c 0, nuX m c 1, nuX m c 2]).1 / ‖x - (nuZ m c, !₂[nuX m c 0, nuX m c 1, nuX m c 2]).2‖ = nuZ m c * (1 / ‖x - nuc m c‖)
  rw [mul_one_div]; congr 3; ext k; /-> k : Fin 3  ⊢ (nuZ m c, !₂[nuX m c 0, nuX m c 1, nuX m c 2]).2.ofLp k = (nuc m c).ofLp k -/ fin_cases k <;> rfl
theorem weight_Vn (m) : Weight (Vn m) := by unfold Vn; fun_prop

theorem pot_sum {n : ℕ} {V : ℕ → Fn} (c : ℕ → ℝ) (hV : ∀ k < n, Weight (V k)) {f g : Fn} (hf : Trial f) (hg : Trial g) :
    pot (fun x => ∑ k ∈ range n, c k * V k x) f g = ∑ k ∈ range n, c k * pot (V k) f g := by
  simp only [pot, sum_mul, mul_assoc, ← integral_const_mul]
  --> ⊢ ∫ (x : Space), ∑ x_1 ∈ range n, c x_1 * (V x_1 x * (f x * g x)) = ∑ k ∈ range n, ∫ (a : Space), c k * (V k a * (f a * g a))
  exact integral_finsetSum _ fun k hk => by have := hV k (mem_range.1 hk); /-> k : ℕ;  hk : k ∈ range n;  this : Weight (V k)  ⊢ Integrable (fun x => c k * (V k x * (f x * g x))) volume -/ fun_prop

variable (H : Pipe.Facts) {b : ℕ} (hb : b < 4)
include H

theorem cls_ok {e c : ℕ} (he : e < 6) (hc : c < 2) : (cls e c).OK := by
  obtain ⟨h1, -, -, h4, h5, h6, h7, h8, -⟩ := H
  --> h1 : ∀ b < 4, (∀ a < bNB b, bpar b a = bbl b a 2 % 2 ∧ bsx b (bsh b a) 2 = 0) ∧ ∀ o < bNO b, bpar b o < 2 ∧ ∀ k < bcn b o, boi b o k < o ∧ bpar b (boi b o k) = bpar b o
  --> h4 : ∀ e < 6, ∀ s < pNP e, 0 < ppp e s ∧ ppc e s 2 = 0
  --> h5 : ∀ e < 6, ∀ c < 2, ∀ h < pNH e c, phs e c h < pNP e ∧ phl e c h 2 % 2 = c ∧ phl e c h 0 + phl e c h 1 + phl e c h 2 ≤ psL e (phs e c h)
  --> h6 : ∀ e < 6, ∀ c < 2, ∀ i < pN e c 0, ppa e c 0 i < bNB (e % 4) ∧ ppb e c 0 i < bNB (e % 4) ∧ ∀ k < pcnt e c i, if pix e c i k = 0 then pcf e c i k = 0 else pix e c i k - 1 < pNH e c ∧ ps1 e (phs e c (pix e c i k - 1)) = bsh (e % 4) (ppa e c 0 i) ∧ ps2 e (phs e c (pix e c i k - 1)) = bsh (e % 4) (ppb e c 0 i) ∧ ∀ d < 3, phl e c (pix e c i k - 1) d = ptm e c i k d
  --> h7 : ∀ e < 6, ∀ c < 2, ∀ i < pN e c 0, 0 < bse (e % 4) (bsh (e % 4) (ppa e c 0 i)) + bse (e % 4) (bsh (e % 4) (ppb e c 0 i))
  --> h8 : ∀ e < 6, ∀ c < 2, ∀ s < pns e, ∀ i < pN e c (s + 1), bNB (e % 4) ≤ ppb e c (s + 1) i ∧ ppb e c (s + 1) i < bNO (e % 4) ∧ ∀ k < bcn (e % 4) (ppb e c (s + 1) i), pjx e c s i k < pN e c s ∧ (ppa e c s (pjx e c s i k) = ppa e c (s + 1) i ∧ ppb e c s (pjx e c s i k) = boi (e % 4) (ppb e c (s + 1) i) k ∨ ppb e c s (pjx e c s i k) = ppa e c (s + 1) i ∧ ppa e c s (pjx e c s i k) = boi (e % 4) (ppb e c (s + 1) i) k)
  exact ⟨⟨(h1 _ (Nat.mod_lt _ (by norm_num))).1, (h1 _ (Nat.mod_lt _ (by norm_num))).2⟩, h4 e he, h5 e he c hc,
    h6 e he c hc, h7 e he c hc, h8 e he c hc⟩

include hb
theorem bas_ok : (bas b).OK := ⟨(H.1 b hb).1, (H.1 b hb).2⟩
theorem se_pos {a : ℕ} (ha : a < bM b) : 0 < bse b (bsh b a) := (H.2.1 b hb).2.2 a ha
theorem chi_trial (a : ℕ) (ha : a < bM b) : Trial (chi b a) := trial_gto (se_pos H hb ha)
theorem orb_chi {a : ℕ} (ha : a < bM b) : (bas b).orb a = chi b a := Bas.orb_lo (ha.trans_le (H.2.1 b hb).1)

theorem bS_eq {a c : ℕ} (ha : a < bM b) (hc : c < bM b) : bS b a c = ∫ x, chi b a x * chi b c x := by
  rw [bS, if_pos ⟨ha, hc⟩, prod_range]
  --> ⊢ ∏ i, bov b a c ↑i = ∫ (x : Space), chi b a x * chi b c x
  exact (gto_overlap (A := vec (bsx b (bsh b a))) (B := vec (bsx b (bsh b c))) (l := fun k => bbl b a k) (m := fun k => bbl b c k)
    (add_pos (se_pos H hb ha) (se_pos H hb hc))).symm

theorem bT_eq {a c : ℕ} (ha : a < bM b) (hc : c < bM b) : bT b a c = TT (chi b a) (chi b c) := by
  rw [bT, if_pos ⟨ha, hc⟩, TT, form₁_eq (by fun_prop) (chi_trial H hb a ha) (chi_trial H hb c hc)]
  --> ⊢ (∑ k ∈ range 3, ∏ d ∈ range 3, if d = k then bsl b a c d else bov b a c d) / 2 = ∑ k, (∫ (x : Space), pd (unit k) (chi b a) x * pd (unit k) (chi b c) x) / 2 + ∫ (x : Space), 0 * (chi b a x * chi b c x)
  simp only [chi, Bas.chi, bas, gto_slopes (add_pos (se_pos H hb ha) (se_pos H hb hc)), zero_mul, integral_zero, add_zero,
    sum_range, prod_range, Fin.val_inj, sum_div]
  --> ⊢ ∑ i, (∏ x, if x = i then bsl b a c ↑x else bov b a c ↑x) / 2 = ∑ x, (∏ x_1, if x_1 = x then qm_slopes (bse b (bsh b a)) ((vec (bsx b (bsh b a))).ofLp x_1) (bbl b a ↑x_1) (bse b (bsh b c)) ((vec (bsx b (bsh b c))).ofLp x_1) (bbl b c ↑x_1) else qm_overlap (bse b (bsh b a)) ((vec (bsx b (bsh b a))).ofLp x_1) (bbl b a ↑x_1) (bse b (bsh b c)) ((vec (bsx b (bsh b c))).ofLp x_1) (bbl b c ↑x_1)) / 2
  rfl

theorem bV_eq {a c : ℕ} (ha : a < bM b) (hc : c < bM b) : bV b a c = pot (Vn (b % 2)) (chi b a) (chi b c) := by
  have lt := H.2.1 b hb
  --> lt : bM b ≤ bNB b ∧ bo2 b + bn b ≤ bNO b ∧ ∀ a < bM b, 0 < bse b (bsh b a)
  have nz (c) : nuc (b % 2) c 2 = 0 := by simp [nuc, vec, nuX, nuI]
  have key (a e : ℕ) (ha : a < bM b) (he : e < bM b) (le : e ≤ a) : bV0 b a e = pot (Vn (b % 2)) (chi b a) (chi b e) := by
    obtain ⟨a1, a2⟩ := (H.1 b hb).1 a (by omega)
    --> a1 : bpar b a = bbl b a 2 % 2;  a2 : bsx b (bsh b a) 2 = 0
    obtain ⟨e1, e2⟩ := (H.1 b hb).1 e (by omega)
    --> e1 : bpar b e = bbl b e 2 % 2;  e2 : bsx b (bsh b e) 2 = 0
    by_cases hp : bpar b a = bpar b e
    --> hp : bpar b a = bpar b e
    · rw [bV0, if_pos (by simp [bon, ha, le, hp])]
      --> ⊢ ∑ c ∈ range 5, nuZ (b % 2) c * bV1 b a e c = pot (Vn (b % 2)) (chi b a) (chi b e)
      unfold Vn
      --> ⊢ … = pot (fun x => ∑ c ∈ range 5, nuZ (b % 2) c * (1 / ‖x - nuc (b % 2) c‖)) (chi b a) (chi b e)
      rw [pot_sum (V := fun c x => 1 / ‖x - nuc (b % 2) c‖) _ (fun _ _ => by fun_prop) (chi_trial H hb a ha) (chi_trial H hb e he)]
      --> ⊢ … = ∑ k ∈ range 5, nuZ (b % 2) k * pot (fun x => 1 / ‖x - nuc (b % 2) k‖) (chi b a) (chi b e)
      refine sum_congr rfl fun c _ => congrArg _ ?_
      --> hc : c✝ < bM b;  x✝ : c ∈ range 5
      --> ⊢ bV1 b a e c = pot (fun x => 1 / ‖x - nuc (b % 2) c‖) (chi b a) (chi b e)
      simp only [pot, chi, Bas.chi, bas]
      --> ⊢ bV1 b a e c = ∫ (x : Space), 1 / ‖x - nuc (b % 2) c‖ * (gto (bse b (bsh b a)) (vec (bsx b (bsh b a))) (fun k => bbl b a ↑k) x * gto (bse b (bsh b e)) (vec (bsx b (bsh b e))) (fun k => bbl b e ↑k) x)
      rw [gto_coulomb (add_pos (se_pos H hb ha) (se_pos H hb he))]
      --> ⊢ bV1 b a e c = 2 * π / (bse b (bsh b a) + bse b (bsh b e)) * hermiteSum (bse b (bsh b a)) (vec (bsx b (bsh b a))) (fun k => bbl b a ↑k) (bse b (bsh b e)) (vec (bsx b (bsh b e))) (fun k => bbl b e ↑k) fun t => hermiteCoulomb 0 (bse b (bsh b a) + bse b (bsh b e)) t (productCentre (bse b (bsh b a)) (vec (bsx b (bsh b a))) (bse b (bsh b e)) (vec (bsx b (bsh b e))) - nuc (b % 2) c)
      have z : (productCentre (bse b (bsh b a)) (vec (bsx b (bsh b a))) (bse b (bsh b e)) (vec (bsx b (bsh b e))) - nuc (b % 2) c) 2 = 0 := by
        simp [nz, productCentre, vec, a2, e2]
      have (p : ℝ) (l) (X : Space) (z : X 2 = 0) : hermiteCoulomb 0 p l X =
          hsum (fun n => (-2 * p) ^ n * boys n (p * (X 0 ^ 2 + X 1 ^ 2))) (l 0) (l 1) (l 2) (X 0) (X 1) := by
        rw [← hfull_eq _ z, hermiteCoulomb_eq_sum]; /-> ⊢ ∑ i ∈ range (l 0 + 1), qm_gauss_coefficient (l 0) i (X.ofLp 0) * ∑ j ∈ range (l 1 + 1), qm_gauss_coefficient (l 1) j (X.ofLp 1) * ∑ k ∈ range (l 2 + 1), qm_gauss_coefficient (l 2) k (X.ofLp 2) * ((-2 * p) ^ (0 + i + j + k) * boys (0 + i + j + k) (p * (X.ofLp 0 ^ 2 + X.ofLp 1 ^ 2 + X.ofLp 2 ^ 2))) = hfull … l X -/ simp [hfull, z]
      simp only [this _ _ _ z]; rfl
    --> hp : ¬bpar b a = bpar b e
    · rw [bV0, if_neg (by simp [bon, hp])]
      --> ⊢ 0 = pot (Vn (b % 2)) (chi b a) (chi b e)
      have p1 := (bas_ok H hb).par a (by show a < bNO b; unfold bo2 at lt; /-> lt : bM b ≤ bNB b ∧ bNB b + bn b + bn b ≤ bNO b ∧ ∀ a < bM b, 0 < bse b (bsh b a) -/ omega)
      --> p1 : Par ((bas b).par a) ((bas b).orb a)
      have p2 := (bas_ok H hb).par e (by show e < bNO b; unfold bo2 at lt; omega)
      --> p2 : Par ((bas b).par e) ((bas b).orb e)
      have p := p1.mul p2
      --> p : Par ((bas b).par a + (bas b).par e) fun x => (bas b).orb a x * (bas b).orb e x
      rw [orb_chi H hb ha, orb_chi H hb he, Par, Odd.neg_one_pow (Nat.odd_iff.2 (by simp only [bas]; omega))] at p
      --> p : ∀ (x : Space), chi b a (mir x) * chi b e (mir x) = -1 * (chi b a x * chi b e x)
      have := mir_int fun x => Vn (b % 2) x * (chi b a x * chi b e x)
      --> this : ∫ (x : Space), Vn (b % 2) (mir x) * (chi b a (mir x) * chi b e (mir x)) = ∫ (x : Space), Vn (b % 2) x * (chi b a x * chi b e x)
      have v (x) : Vn (b % 2) (mir x) = Vn (b % 2) x := sum_congr rfl fun c _ => by
        --> hc : c✝ < bM b;  x : Space;  x✝ : c ∈ range 5
        --> ⊢ nuZ (b % 2) c * (1 / ‖mir x - nuc (b % 2) c‖) = nuZ (b % 2) c * (1 / ‖x - nuc (b % 2) c‖)
        rw [← mir.norm_map (x - _), map_sub]; congr 4; ext k; /-> k : Fin 3  ⊢ (nuc (b % 2) c).ofLp k = (mir (nuc (b % 2) c)).ofLp k -/ fin_cases k <;> simp [mir_apply, nz]
      simp only [p, v, neg_one_mul, mul_neg, integral_neg] at this
      --> this : -∫ (a_1 : Space), Vn (b % 2) a_1 * (chi b a a_1 * chi b e a_1) = …
      rw [pot]; /-> ⊢ 0 = ∫ (x : Space), Vn (b % 2) x * (chi b a x * chi b e x) -/ linarith
  unfold bV; split_ifs with h
  --> h : c ≤ a  ⊢ bV0 b a c = pot (Vn (b % 2)) (chi b a) (chi b c)
  · exact key a c ha hc h
  --> h : ¬c ≤ a  ⊢ bV0 b c a = pot (Vn (b % 2)) (chi b a) (chi b c)
  · rw [pot_comm]; /-> ⊢ bV0 b c a = pot (Vn (b % 2)) (chi b c) (chi b a) -/ exact key c a hc ha (by omega)

theorem eps_lt {p : ℕ} (hp : p < bn b) : ∀ k < bcn b (bNB b + p), boi b (bNB b + p) k < bM b := (H.2.2.1 b hb p hp).2.1

theorem eps_eq {p : ℕ} (hp : p < bn b) :
    eps b p = comb (bcn b (bNB b + p)) (fun k => chi b (boi b (bNB b + p) k)) (boc0 b (bNB b + p)) := by
  have lt := (H.2.1 b hb).2.1
  --> lt : bo2 b + bn b ≤ bNO b
  rw [eps, (bas_ok H hb).orb_hi (o := bNB b + p) (Nat.le_add_right _ _) (by show _ < bNO b; unfold bo2 at lt; /-> lt : bNB b + bn b + bn b ≤ bNO b  ⊢ bNB b + p < bNO b -/ omega)]
  --> ⊢ (fun x => ∑ k ∈ range ((bas b).cn (bNB b + p)), (bas b).oc (bNB b + p) k * (bas b).orb ((bas b).oi (bNB b + p) k) x) = …
  ext x; refine sum_congr rfl fun k hk => ?_
  --> x : Space;  k : ℕ;  hk : k ∈ range (bcn b (bNB b + p))  ⊢ … = boc0 b (bNB b + p) k * … k x
  show boc b _ _ * (bas b).orb (boi b _ _) x = _
  --> ⊢ boc b (bNB b + p) k * (bas b).orb (boi b (bNB b + p) k) x = …
  rw [orb_chi H hb (eps_lt H hb hp k (mem_range.1 hk)), boc, if_neg (by unfold bo2; /-> ⊢ ¬(bNB b + bn b ≤ bNB b + p ∧ bNB b + p < bNB b + bn b + bn b) -/ omega)]

theorem eps_trial (p : ℕ) (hp : p < bn b) : Trial (eps b p) :=
  eps_eq H hb hp ▸ trial_comb _ fun k hk => chi_trial H hb _ (eps_lt H hb hp k hk)

theorem phi_eq {p : ℕ} (hp : p < bn b) : phi b p = comb (bn b) (eps b) (bU b p) := by
  have lt := (H.2.1 b hb).2.1
  --> lt : bo2 b + bn b ≤ bNO b
  obtain ⟨-, -, h1, h2⟩ := H.2.2.1 b hb p hp
  --> h1 : ∀ k < bcn b (bo2 b + p), bNB b ≤ boi b (bo2 b + p) k ∧ boi b (bo2 b + p) k < bo2 b
  --> h2 : ∀ j < bn b, (∑ k ∈ range (bcn b (bo2 b + p)), if boi b (bo2 b + p) k - bNB b = j then 1 else 0) = 1 ∨ bU b p j = 0
  rw [phi, (bas_ok H hb).orb_hi (by show bNB b ≤ _; unfold bo2; omega) (by show _ < bNO b; /-> ⊢ bo2 b + p < bNO b -/ omega)]
  --> ⊢ (fun x => ∑ k ∈ range ((bas b).cn (bo2 b + p)), (bas b).oc (bo2 b + p) k * (bas b).orb ((bas b).oi (bo2 b + p) k) x) = comb (bn b) (eps b) (bU b p)
  ext x
  --> x : Space  ⊢ … = comb (bn b) (eps b) (bU b p) x
  show ∑ k ∈ range (bcn b _), boc b _ _ * (bas b).orb (boi b _ _) x = _
  --> ⊢ ∑ k ∈ range (bcn b (bo2 b + p)), boc b (bo2 b + p) k * (bas b).orb (boi b (bo2 b + p) k) x = comb (bn b) (eps b) (bU b p) x
  rw [← sum_fiberwise_of_maps_to (t := range (bn b)) (g := fun k => boi b (bo2 b + p) k - bNB b)
    (fun k hk => by have := h1 k (mem_range.1 hk); have e : bo2 b = bNB b + bn b := rfl; rw [mem_range]; /-> k : ℕ;  hk : k ∈ range (bcn b (bo2 b + p));  this : bNB b ≤ boi b (bo2 b + p) k ∧ boi b (bo2 b + p) k < bo2 b  ⊢ boi b (bo2 b + p) k - bNB b < bn b -/ omega)]
  --> ⊢ ∑ j ∈ range (bn b), ∑ i ∈ range (bcn b (bo2 b + p)) with boi b (bo2 b + p) i - bNB b = j, boc b (bo2 b + p) i * (bas b).orb (boi b (bo2 b + p) i) x = comb (bn b) (eps b) (bU b p) x
  refine sum_congr rfl fun j hj => ?_
  --> j : ℕ;  hj : j ∈ range (bn b)  ⊢ … = bU b p j * eps b j x
  rw [sum_congr rfl (g := fun _ => bU b p j * eps b j x), sum_const, card_filter]
  --> ⊢ (∑ i ∈ range (bcn b (bo2 b + p)), if boi b (bo2 b + p) i - bNB b = j then 1 else 0) • (bU b p j * eps b j x) = bU b p j * eps b j x
  · rcases h2 j (mem_range.1 hj) with h | h <;> rw [h] <;> simp
  --> ⊢ ∀ x_1 ∈ {i ∈ range (bcn b (bo2 b + p)) | boi b (bo2 b + p) i - bNB b = j}, boc b (bo2 b + p) x_1 * (bas b).orb (boi b (bo2 b + p) x_1) x = bU b p j * eps b j x
  · intro k hk
    --> k : ℕ;  hk : k ∈ {i ∈ range (bcn b (bo2 b + p)) | boi b (bo2 b + p) i - bNB b = j}
    --> ⊢ boc b (bo2 b + p) k * (bas b).orb (boi b (bo2 b + p) k) x = bU b p j * eps b j x
    obtain ⟨a, rfl⟩ := mem_filter.1 hk
    --> a : k ∈ range (bcn b (bo2 b + p));  hj : boi b (bo2 b + p) k - bNB b ∈ range (bn b)
    --> hk : k ∈ {i ∈ range (bcn b (bo2 b + p)) | boi b (bo2 b + p) i - bNB b = boi b (bo2 b + p) k - bNB b}
    --> ⊢ … = bU b p (boi b (bo2 b + p) k - bNB b) * eps b (boi b (bo2 b + p) k - bNB b) x
    rw [boc, if_pos (by omega), Nat.add_sub_cancel_left, eps, Nat.add_sub_cancel' (h1 k (mem_range.1 a)).1]

theorem phi_orb : Orbitals (bn b) (phi b) := by
  have h : Orbitals (bn b) (combine (bn b) (eps b) (bU b)) := by
    refine orbitals_of_gramSchmidt (eps_trial H hb) (bS1 b) (bC b) (bW b) (fun p hp q hq => ?_)
      (fun j _ i _ => by rw [bW]; rfl) (fun i p => by rw [bU]) fun i hi => (H.2.2.1 b hb i hi).1
    --> p : ℕ;  hp : p < bn b;  q : ℕ;  hq : q < bn b  ⊢ ∫ (y : Space), eps b p y * eps b q y = bS1 b p q
    rw [bS1, if_pos ⟨hp, hq⟩, eps_eq H hb hp, eps_eq H hb hq]
    --> ⊢ ∫ (y : Space), comb (bcn b (bNB b + p)) (fun k => chi b (boi b (bNB b + p) k)) (boc0 b (bNB b + p)) y * comb (bcn b (bNB b + q)) (fun k => chi b (boi b (bNB b + q) k)) (boc0 b (bNB b + q)) y = ∑ k ∈ range (bcn b (bNB b + p)), ∑ l ∈ range (bcn b (bNB b + q)), boc0 b (bNB b + p) k * bS b (boi b (bNB b + p) k) (boi b (bNB b + q) l) * boc0 b (bNB b + q) l
    unfold comb
    --> ⊢ ∫ (y : Space), (∑ a ∈ range (bcn b (bNB b + p)), boc0 b (bNB b + p) a * … a y) * ∑ a ∈ range (bcn b (bNB b + q)), boc0 b (bNB b + q) a * … a y = …
    rw [integral_sum_mul_sum (u := fun k => chi b (boi b (bNB b + p) k)) (w := fun k => chi b (boi b (bNB b + q) k))]
    --> ⊢ ∑ i ∈ range (bcn b (bNB b + p)), ∑ j ∈ range (bcn b (bNB b + q)), (boc0 b (bNB b + p) i * ∫ (x : Space), chi b (boi b (bNB b + p) i) x * chi b (boi b (bNB b + q) j) x ∂volume) * boc0 b (bNB b + q) j = …
    · exact sum_congr rfl fun k hk => sum_congr rfl fun l hl => by
        --> k : ℕ;  hk : k ∈ range (bcn b (bNB b + p));  l : ℕ;  hl : l ∈ range (bcn b (bNB b + q))
        --> ⊢ (boc0 b (bNB b + p) k * ∫ (x : Space), chi b (boi b (bNB b + p) k) x * chi b (boi b (bNB b + q) l) x ∂volume) * boc0 b (bNB b + q) l = …
        rw [bS_eq H hb (eps_lt H hb hp k (mem_range.1 hk)) (eps_lt H hb hq l (mem_range.1 hl))]
    --> ⊢ ∀ i ∈ range (bcn b (bNB b + p)), ∀ j ∈ range (bcn b (bNB b + q)), Integrable (fun x => chi b (boi b (bNB b + p) i) x * chi b (boi b (bNB b + q) j) x) volume
    · intro k hk l hl
      --> k : ℕ;  hk : k ∈ range (bcn b (bNB b + p));  l : ℕ;  hl : l ∈ range (bcn b (bNB b + q))
      --> ⊢ Integrable (fun x => chi b (boi b (bNB b + p) k) x * chi b (boi b (bNB b + q) l) x) volume
      have i (f g : Fn) (hf : Trial f) (hg : Trial g) : Integrable fun x => f x * g x := by fun_prop
      exact i _ _ (chi_trial H hb _ (eps_lt H hb hp k (mem_range.1 hk))) (chi_trial H hb _ (eps_lt H hb hq l (mem_range.1 hl)))
  exact ⟨fun i hi => phi_eq H hb hi ▸ h.trial i hi, fun i hi j hj => by
    --> i : ℕ;  hi : i < bn b;  j : ℕ;  hj : j < bn b
    --> ⊢ ∫ (y : Space), phi b i y * phi b j y = if i = j then 1 else 0
    rw [phi_eq H hb hi, phi_eq H hb hj]; /-> ⊢ ∫ (y : Space), comb (bn b) (eps b) (bU b i) y * comb (bn b) (eps b) (bU b j) y = if i = j then 1 else 0 -/ exact h.overlap i hi j hj⟩

omit H hb in
theorem has_of {e c s i p q : ℕ} (hc : c < 2) (h : phas e c s i p q = 1) :
    if c = 0 then (cls e 0).Has s i p q else (cls e 1).Has s i p q := by
  have : (cls e c).Has s i p q := by
    by_contra n; rw [phas, if_neg (by exact n)] at h; /-> h : 0 = 1;  n : ¬(cls e c).Has s i p q  ⊢ False -/ cases h
  interval_cases c <;> exact this

theorem four_glue {k KF F} (hk : Ker k KF) (hF : (shp b).Tab KF F) {p q r t : ℕ} (hp : p < bn b) (hq : q < bn b)
    (hr : r < bn b) (ht : t < bn b) :
    (if pcl b p q ≠ pcl b r t then 0 else if pcl b p q = 0 then (cls b 0).four F (pmo b p q) (pmo b r t)
      else (cls b 1).four F (pmo b p q) (pmo b r t)) =
      BB k (fun x => phi b p x * phi b q x) (fun x => phi b r x * phi b t x) := by
  have ok0 := cls_ok H (e := b) (c := 0) (by omega) (by omega)
  --> ok0 : (cls b 0).OK
  have ok1 := cls_ok H (e := b) (c := 1) (by omega) (by omega)
  --> ok1 : (cls b 1).OK
  have lt := (H.2.1 b hb).2.1
  --> lt : bo2 b + bn b ≤ bNO b
  have e : (cls b 0).toBas = bas b := congrArg bas (Nat.mod_eq_of_lt hb)
  have has := H.2.2.2.2.2.2.2.2.1 b hb
  --> has : ∀ p < bn b, ∀ q < bn b, phas b (pcl b p q) 4 (pmo b p q) (bo2 b + p) (bo2 b + q) = 1
  have := @glue (cls b 0) (cls b 1) k 4 _ _ ok0.b rfl (ok0.four_eq hk hF (if_pos hb)) (ok1.four_eq hk hF (if_pos hb))
    (bo2 b + p) (bo2 b + q) (bo2 b + r) (bo2 b + t) (pmo b p q) (pmo b r t)
  rw [e] at this
  exact this ⟨by show _ < bNO b; omega, by show _ < bNO b; omega, has_of (Nat.mod_lt _ two_pos) (has p hp q hq)⟩
    ⟨by show _ < bNO b; omega, by show _ < bNO b; omega, has_of (Nat.mod_lt _ two_pos) (has r hr t ht)⟩

omit H hb

def v16 (P : ℕ → ℕ) (k : ℕ) : ℝ := (dg16 (P (k / 4)) k : ℝ) - 32768
def v32 (P : ℕ → ℕ) (k : ℕ) : ℝ := (dg32 (P (k / 2)) k : ℝ) - 2147483648

theorem sp16_eq (a b : ℕ) : (sp16 (a % 65536) (b % 65536) : ℝ) =
    2 * ((((a % 65536 : ℕ) : ℝ) - 32768) * (((b % 65536 : ℕ) : ℝ) - 32768)) + 2147483648 := by
  rw [sp16, Nat.cast_add, Nat.cast_mul, Nat.cast_mul, Nat.cast_sub (by omega), Nat.cast_sub (by omega)]; push_cast; /-> ⊢ ↑(a % 65536) * ↑(b % 65536) + (65536 - ↑(a % 65536)) * (65536 - ↑(b % 65536)) = … -/ ring

theorem sp32_eq (a b : ℕ) : (sp32 (a % 65536) (b % 4294967296) : ℝ) =
    2 * ((((a % 65536 : ℕ) : ℝ) - 32768) * (((b % 4294967296 : ℕ) : ℝ) - 2147483648)) + 140737488355328 := …  -- left out, as it's much like another proof

theorem dot44 (P Q : ℕ → ℕ) (n : ℕ) : (((∑ w ∈ range n, w44 (P w) (Q w) : ℕ) : ℝ) - ((8589934592 * n : ℕ) : ℝ)) / 2 =
    ∑ k ∈ range (4 * n), v16 P k * v16 Q k := by
  induction n with
  --> ⊢ (↑(∑ w ∈ range 0, w44 (P w) (Q w)) - ↑(8589934592 * 0)) / 2 = ∑ k ∈ range (4 * 0), v16 P k * v16 Q k
  | zero => simp
  | succ n ih =>
    --> ih : (↑(∑ w ∈ range n, w44 (P w) (Q w)) - ↑(8589934592 * n)) / 2 = ∑ k ∈ range (4 * n), v16 P k * v16 Q k
    --> ⊢ (↑(∑ w ∈ range (n + 1), w44 (P w) (Q w)) - ↑(8589934592 * (n + 1))) / 2 = ∑ k ∈ range (4 * (n + 1)), v16 P k * v16 Q k
    rw [mul_add 4, sum_range_add _ (4 * n), ← ih, sum_range_succ, Nat.cast_add, w44]
    --> ⊢ (↑(∑ x ∈ range n, w44 (P x) (Q x)) + ↑(sp16 (P n % 65536) (Q n % 65536) + sp16 (P n / 65536 % 65536) (Q n / 65536 % 65536) + sp16 (P n / 4294967296 % 65536) (Q n / 4294967296 % 65536) + sp16 (P n / 281474976710656 % 65536) (Q n / 281474976710656 % 65536)) - ↑(8589934592 * (n + 1))) / 2 = (↑(∑ w ∈ range n, w44 (P w) (Q w)) - ↑(8589934592 * n)) / 2 + ∑ x ∈ range (4 * 1), v16 P (4 * n + x) * v16 Q (4 * n + x)
    simp only [sum_range_succ, sum_range_zero, Nat.cast_add, sp16_eq, v16, dg16, Nat.mul_add_mod, Nat.mul_add_div four_pos, mul_one]
    norm_num; ring

theorem dot42 (P Q : ℕ → ℕ) (n : ℕ) :
    (((∑ w ∈ range n, w42 (P w) (Q (2 * w)) (Q (2 * w + 1)) : ℕ) : ℝ) - ((562949953421312 * n : ℕ) : ℝ)) / 2 =
    ∑ k ∈ range (4 * n), v16 P k * v32 Q k := by
  induction n with
  --> ⊢ (↑(∑ w ∈ range 0, …) - ↑(562949953421312 * 0)) / 2 = ∑ k ∈ range (4 * 0), v16 P k * v32 Q k
  | zero => simp
  | succ n ih =>
    --> ih : (↑(∑ w ∈ range n, w42 (P w) (Q (2 * w)) (Q (2 * w + 1))) - ↑(562949953421312 * n)) / 2 = ∑ k ∈ range (4 * n), v16 P k * v32 Q k
    --> ⊢ (↑(∑ w ∈ range (n + 1), …) - ↑(562949953421312 * (n + 1))) / 2 = ∑ k ∈ range (4 * (n + 1)), v16 P k * v32 Q k
    have a (k) : (4 * n + k) / 2 = 2 * n + k / 2 := by omega
    have b (k) : (4 * n + k) % 2 = k % 2 := by omega
    rw [mul_add 4, sum_range_add _ (4 * n), ← ih, sum_range_succ, Nat.cast_add, w42]
    simp only [sum_range_succ, sum_range_zero, Nat.cast_add, sp32_eq, v16, dg16, v32, dg32, Nat.mul_add_mod,
      Nat.mul_add_div four_pos, mul_one, a, b]
    norm_num; ring

/-- Pairs below `n` are sorted into `K` blocks. -/
structure Blocks (n K : ℕ) (N : ℕ → ℕ) (bk pl P Q : ℕ → ℕ → ℕ) : Prop where
  a : ∀ p < n, ∀ q < n, bk p q < K ∧ pl p q < N (bk p q) ∧ P (bk p q) (pl p q) = p ∧ Q (bk p q) (pl p q) = q
  b : ∀ c < K, ∀ i < N c, P c i < n ∧ Q c i < n ∧ bk (P c i) (Q c i) = c ∧ pl (P c i) (Q c i) = i

theorem Blocks.sum {n K N bk pl P Q} (h : Blocks n K N bk pl P Q) (F : ℕ → ℕ → ℝ) :
    ∑ p ∈ range n, ∑ q ∈ range n, F p q = ∑ c ∈ range K, ∑ i ∈ range (N c), F (P c i) (Q c i) := by
  rw [← sum_product', sum_sigma']
  --> ⊢ ∑ x ∈ range n ×ˢ range n, F x.1 x.2 = ∑ x ∈ (range K).sigma fun c => range (N c), F (P x.fst x.snd) (Q x.fst x.snd)
  refine sum_nbij' (fun x => ⟨bk x.1 x.2, pl x.1 x.2⟩) (fun y => (P y.1 y.2, Q y.1 y.2)) ?_ ?_ ?_ ?_ ?_ <;>
    rintro ⟨p, q⟩ m <;> simp only [mem_product, mem_sigma, mem_range] at m
  --> p q : ℕ;  m : p < n ∧ q < n
  --> ⊢ ⟨bk (p, q).1 (p, q).2, pl (p, q).1 (p, q).2⟩ ∈ (range K).sigma fun c => range (N c)
  · simp [h.a p m.1 q m.2]
  --> p q : ℕ;  m : p < K ∧ q < N p
  --> ⊢ (P ⟨p, q⟩.fst ⟨p, q⟩.snd, Q ⟨p, q⟩.fst ⟨p, q⟩.snd) ∈ range n ×ˢ range n
  · simp [h.b p m.1 q m.2]
  --> p q : ℕ;  m : p < n ∧ q < n
  --> ⊢ (P ⟨bk (p, q).1 (p, q).2, pl (p, q).1 (p, q).2⟩.fst ⟨bk (p, q).1 (p, q).2, pl (p, q).1 (p, q).2⟩.snd, Q ⟨bk (p, q).1 (p, q).2, pl (p, q).1 (p, q).2⟩.fst ⟨bk (p, q).1 (p, q).2, pl (p, q).1 (p, q).2⟩.snd) = (p, q)
  · simp [h.a p m.1 q m.2]
  --> p q : ℕ;  m : p < K ∧ q < N p
  --> ⊢ ⟨bk (P ⟨p, q⟩.fst ⟨p, q⟩.snd, Q ⟨p, q⟩.fst ⟨p, q⟩.snd).1 (P ⟨p, q⟩.fst ⟨p, q⟩.snd, Q ⟨p, q⟩.fst ⟨p, q⟩.snd).2, pl (P ⟨p, q⟩.fst ⟨p, q⟩.snd, Q ⟨p, q⟩.fst ⟨p, q⟩.snd).1 (P ⟨p, q⟩.fst ⟨p, q⟩.snd, Q ⟨p, q⟩.fst ⟨p, q⟩.snd).2⟩ = ⟨p, q⟩
  · simp [h.b p m.1 q m.2]
  --> p q : ℕ;  m : p < n ∧ q < n
  --> ⊢ F (p, q).1 (p, q).2 = F (P ⟨bk (p, q).1 (p, q).2, pl (p, q).1 (p, q).2⟩.fst ⟨bk (p, q).1 (p, q).2, pl (p, q).1 (p, q).2⟩.snd) (Q ⟨bk (p, q).1 (p, q).2, pl (p, q).1 (p, q).2⟩.fst ⟨bk (p, q).1 (p, q).2, pl (p, q).1 (p, q).2⟩.snd)
  · simp [h.a p m.1 q m.2]
end Eng
end
end

-- Module Fk
section
noncomputable section
namespace Eng
open QM Finset Real Numerics Fock

def S2 (n : ℕ) (F : ℕ → ℕ → ℝ) : ℝ := ∑ p ∈ range n, ∑ q ∈ range n, F p q
def S4 (n : ℕ) (F : ℕ → ℕ → ℕ → ℕ → ℝ) : ℝ := ∑ p ∈ range n, ∑ q ∈ range n, ∑ r ∈ range n, ∑ s ∈ range n, F p q r s

theorem S4_12 (n F) : S4 n F = S4 n fun p q r s => F q p r s := sum_comm
theorem S4_23 (n F) : S4 n F = S4 n fun p q r s => F p r q s := sum_congr rfl fun _ _ => sum_comm
theorem S4_34 (n F) : S4 n F = S4 n fun p q r s => F p q s r := sum_congr rfl fun _ _ => sum_congr rfl fun _ _ => sum_comm
theorem S2_12 (n F) : S2 n F = S2 n fun p q => F q p := sum_comm
theorem S2_congr {n F G} (h : ∀ p < n, ∀ q < n, F p q = G p q) : S2 n F = S2 n G :=
  sum_congr rfl fun p hp => sum_congr rfl fun q hq => h p (mem_range.1 hp) q (mem_range.1 hq)
theorem S4_congr {n F G} (h : ∀ p < n, ∀ q < n, ∀ r < n, ∀ s < n, F p q r s = G p q r s) : S4 n F = S4 n G :=
  S2_congr fun p hp q hq => S2_congr (h p hp q hq)
theorem S2_add (n F G) : (S2 n fun p q => F p q + G p q) = S2 n F + S2 n G := by simp only [S2, sum_add_distrib]
theorem S2_sub (n F G) : (S2 n fun p q => F p q - G p q) = S2 n F - S2 n G := by simp only [S2, sum_sub_distrib]
theorem S2_mul (n F) (c : ℝ) : (S2 n fun p q => c * F p q) = c * S2 n F := by simp only [S2, mul_sum]
theorem S4_add (n F G) : (S4 n fun p q r s => F p q r s + G p q r s) = S4 n F + S4 n G := by simp only [S4, sum_add_distrib]
theorem S4_sub (n F G) : (S4 n fun p q r s => F p q r s - G p q r s) = S4 n F - S4 n G := by simp only [S4, sum_sub_distrib]
theorem S4_mul (n F) (c : ℝ) : (S4 n fun p q r s => c * F p q r s) = c * S4 n F := by simp only [S4, mul_sum]

def kd (p q : ℕ) : ℝ := if p = q then 1 else 0

theorem S4_kd (n : ℕ) (K : ℕ → ℕ → ℕ → ℕ → ℝ) (g : ℕ → ℕ → ℝ) :
    (S4 n fun p q r s => K p q r s * (kd q s * g p r)) = S2 n fun p r => (∑ q ∈ range n, K p q r q) * g p r := by
  rw [S4_23]; refine S2_congr fun p _ r _ => ?_
  rw [sum_mul]; refine sum_congr rfl fun q hq => ?_
  simp [kd, mem_range.1 hq]

theorem pk_inner {X : Type*} (u : X → Fock) : PosKernel fun a b => inner ℝ (u a) (u b) := by
  refine ⟨fun _ _ => real_inner_comm _ _, fun n c x => ?_⟩
  refine (real_inner_self_nonneg (x := ∑ i, c i • u (x i))).trans_eq ?_
  rw [sum_inner]; simp only [inner_sum, real_inner_smul_left, real_inner_smul_right]
  exact sum_congr rfl fun _ _ => sum_congr rfl fun _ _ => by ring

theorem pk_trace {X : Type*} {K L : X → X → ℝ} (hK : PosKernel K) (hL : PosKernel L) (s : Finset X) :
    0 ≤ ∑ a ∈ s, ∑ b ∈ s, K a b * L a b := by
  simpa using (hK.mul hL).sum_nonneg s (fun _ => 1) id

def PK4 (K : ℕ → ℕ → ℕ → ℕ → ℝ) : Prop := PosKernel fun a b : ℕ × ℕ => K a.1 a.2 b.1 b.2

theorem PK4.trace {K} (hK : PK4 K) (n : ℕ) (u : ℕ → ℕ → Fock) :
    0 ≤ S4 n fun p q r s => K p q r s * inner ℝ (u p q) (u r s) := by
  have := pk_trace hK (pk_inner fun a => u a.1 a.2) (range n ×ˢ range n)
  simp only [sum_product] at this; exact this

structure St where
  ψ : Config 19 → ℝ
  n : ℕ
  f : ℕ → Fn
  hP : Pauli 10 ψ
  hT : Test ψ
  h1 : ∫ x, ψ x ^ 2 = 1
  hf : ∀ p < n, Trial (f p)
  ho : ∀ p < n, ∀ q < n, ∫ y, f p y * f q y = kd p q

namespace St
variable (S : St)
def Ψ : Fock := embed 10 S.ψ
def a (s p : ℕ) := destroy s (S.f p)
def c (s p : ℕ) := create s (S.f p)
def g1 (f g : Fn) : ℝ := ∑ s ∈ range 2, inner ℝ (destroy s f S.Ψ) (destroy s g S.Ψ)
def γ (p q : ℕ) : ℝ := ∑ s ∈ range 2, inner ℝ (S.a s p S.Ψ) (S.a s q S.Ψ)
def Γ (p q r u : ℕ) : ℝ := ∑ s ∈ range 2, ∑ t ∈ range 2, inner ℝ (S.a t q (S.a s p S.Ψ)) (S.a t u (S.a s r S.Ψ))
def E (p q : ℕ) : Fock := S.c 0 q (S.a 0 p S.Ψ) + S.c 1 q (S.a 1 p S.Ψ)

theorem one : inner ℝ S.Ψ S.Ψ = 1 := by
  rw [Ψ, inner_embed S.hP S.hT.rapid S.hT.rapid, ← S.h1]; /-> ⊢ ∫ (x : Config 19), S.ψ x * S.ψ x = ∫ (x : Config 19), S.ψ x ^ 2 -/ simp only [sq]
theorem adj (s p u v) : inner ℝ (S.c s p u) v = inner ℝ u (S.a s p v) := inner_create ..
theorem adj' (s p u v) : inner ℝ u (S.c s p v) = inner ℝ (S.a s p u) v := by rw [real_inner_comm, adj, real_inner_comm]
theorem aa (s t p q u) : S.a s p (S.a t q u) = -S.a t q (S.a s p u) := destroy_destroy ..
theorem ac (s t : ℕ) {p q : ℕ} (hp : p < S.n) (hq : q < S.n) (u) :
    S.a s p (S.c t q u) = (kd s t * kd p q) • u - S.c t q (S.a s p u) := by
  rw [a, c, destroy_create _ _ _ (S.hf p hp).rapid (S.hf q hq).rapid, S.ho p hp q hq]
  --> ⊢ (if s = t then kd p q else 0) • u - (create t (S.f q)) ((destroy s (S.f p)) u) = (kd s t * kd p q) • u - (create t (S.f q)) ((destroy s (S.f p)) u)
  simp only [kd.eq_1 s, ite_mul, one_mul, zero_mul]
theorem cc (s t : ℕ) {p q : ℕ} (hp : p < S.n) (hq : q < S.n) (u v) :
    inner ℝ (S.c s p u) (S.c t q v) = kd s t * kd p q * inner ℝ u v - inner ℝ (S.a t q u) (S.a s p v) := by
  rw [adj, S.ac s t hp hq, inner_sub_right, real_inner_smul_right, adj']
theorem γ_comm (p q) : S.γ p q = S.γ q p := sum_congr rfl fun _ _ => real_inner_comm _ _
theorem Γ_x (p q r u) : S.Γ p q r u = ∑ s ∈ range 2, ∑ t ∈ range 2, -inner ℝ (S.a t q (S.a s p S.Ψ)) (S.a s r (S.a t u S.Ψ)) :=
  sum_congr rfl fun _ _ => sum_congr rfl fun _ _ => by rw [← inner_neg_right, ← aa]
theorem Γ_swap (p q r u) : S.Γ p q r u = S.Γ q p u r := by
  rw [Γ_x, sum_comm]; /-> ⊢ ∑ y ∈ range 2, ∑ x ∈ range 2, -inner ℝ ((S.a y q) ((S.a x p) S.Ψ)) ((S.a x r) ((S.a y u) S.Ψ)) = S.Γ q p u r -/ exact sum_congr rfl fun _ _ => sum_congr rfl fun _ _ => by rw [← inner_neg_left, ← aa]
theorem kd00 : kd 0 0 = 1 ∧ kd 1 1 = 1 ∧ kd 0 1 = 0 ∧ kd 1 0 = 0 := by simp [kd]

theorem EE (p r : ℕ) {q s : ℕ} (hq : q < S.n) (hs : s < S.n) :
    inner ℝ (S.E p q) (S.E r s) = kd q s * S.γ p r + S.Γ p s q r := by
  simp only [E, inner_add_left, inner_add_right, S.cc _ _ hq hs, kd00, γ, Γ_x, sum_range_succ, sum_range_zero]; ring

theorem E1 (p q : ℕ) : inner ℝ (S.E p q) S.Ψ = S.γ p q := by
  simp only [E, inner_add_left, adj, γ, sum_range_succ, sum_range_zero, zero_add]

theorem sumEE (K : ℕ → ℕ → ℕ → ℕ → ℝ) : (S4 S.n fun p q r s => K p q r s * inner ℝ (S.E p q) (S.E r s)) =
    (S2 S.n fun p r => (∑ q ∈ range S.n, K p q r q) * S.γ p r) + S4 S.n fun p q r s => K p r s q * S.Γ p q r s := by
  rw [S4_congr fun p _ q hq r _ s hs => by rw [S.EE p r hq hs, mul_add], S4_add, S4_kd, S4_34, S4_23]

theorem condS {K : ℕ → ℕ → ℝ} (hK : PosKernel K) (I : ℕ → ℕ → ℕ) (o : ℕ) :
    0 ≤ K o o + 2 * (S2 S.n fun p q => K (I p q) o * S.γ p q) +
      ((S2 S.n fun p r => (∑ q ∈ range S.n, K (I p q) (I r q)) * S.γ p r) +
      S4 S.n fun p q r s => K (I p r) (I s q) * S.Γ p q r s) := by
  have := pk_trace (hK.comp fun x : Option (ℕ × ℕ) => x.elim o fun a => I a.1 a.2)
    (pk_inner fun x : Option (ℕ × ℕ) => x.elim S.Ψ fun a => S.E a.1 a.2) (insertNone (range S.n ×ˢ range S.n))
  --> this : 0 ≤ ∑ a ∈ insertNone (range S.n ×ˢ range S.n), ∑ b ∈ insertNone (range S.n ×ˢ range S.n), K (a.elim o fun a => I a.1 a.2) (b.elim o fun a => I a.1 a.2) * inner ℝ (a.elim S.Ψ fun a => S.E a.1 a.2) (b.elim S.Ψ fun a => S.E a.1 a.2)
  simp only [sum_insertNone, Option.elim, one, ← real_inner_comm S.Ψ (S.E _ _), E1, hK.symm o (I _ _), sum_product, sum_add_distrib] at this
  --> this : 0 ≤ K o o * 1 + ∑ x ∈ range S.n, ∑ x_1 ∈ range S.n, K (I x x_1) o * S.γ x x_1 + (∑ x ∈ range S.n, ∑ x_1 ∈ range S.n, K (I x x_1) o * S.γ x x_1 + ∑ x ∈ range S.n, ∑ x_1 ∈ range S.n, ∑ x_2 ∈ range S.n, ∑ x_3 ∈ range S.n, K (I x x_1) (I x_2 x_3) * inner ℝ (S.E x x_1) (S.E x_2 x_3))
  rw [← S.sumEE fun p q r s => K (I p q) (I r s)]
  --> ⊢ 0 ≤ … + S4 S.n fun p q r s => K (I p q) (I r s) * inner ℝ (S.E p q) (S.E r s)
  unfold S2 S4; /-> ⊢ 0 ≤ K o o + 2 * ∑ p ∈ range S.n, ∑ q ∈ range S.n, (fun p q => K (I p q) o * S.γ p q) p q + ∑ p ∈ range S.n, ∑ q ∈ range S.n, ∑ r ∈ range S.n, ∑ s ∈ range S.n, (fun p q r s => …) p q r s -/ linarith

theorem condT {K} (hK : PK4 K) : 0 ≤ 3 / 2 * (S2 S.n fun p r => (∑ q ∈ range S.n, K p q r q) * S.γ p r) -
    (S4 S.n fun p q r s => K p s r q * S.Γ p q r s) - 1 / 2 * S4 S.n fun p q r s => K p r s q * S.Γ p q r s := by
  have h1 := hK.trace S.n fun p q => S.c 0 q (S.a 1 p S.Ψ)
  --> h1 : 0 ≤ S4 S.n fun p q r s => K p q r s * inner ℝ ((S.c 0 q) ((S.a 1 p) S.Ψ)) ((S.c 0 s) ((S.a 1 r) S.Ψ))
  have h2 := hK.trace S.n fun p q => S.c 1 q (S.a 0 p S.Ψ)
  --> h2 : 0 ≤ S4 S.n fun p q r s => K p q r s * inner ℝ ((S.c 1 q) ((S.a 0 p) S.Ψ)) ((S.c 1 s) ((S.a 0 r) S.Ψ))
  have h3 := hK.trace S.n fun p q => S.c 0 q (S.a 0 p S.Ψ) - S.c 1 q (S.a 1 p S.Ψ)
  --> h3 : 0 ≤ S4 S.n fun p q r s => K p q r s * inner ℝ ((S.c 0 q) ((S.a 0 p) S.Ψ) - (S.c 1 q) ((S.a 1 p) S.Ψ)) ((S.c 0 s) ((S.a 0 r) S.Ψ) - (S.c 1 s) ((S.a 1 r) S.Ψ))
  refine (add_nonneg (add_nonneg h1 h2) (mul_nonneg one_half_pos.le h3)).trans_eq ?_
  --> ⊢ (((S4 S.n fun p q r s => K p q r s * inner ℝ ((S.c 0 q) ((S.a 1 p) S.Ψ)) ((S.c 0 s) ((S.a 1 r) S.Ψ))) + S4 S.n fun p q r s => K p q r s * inner ℝ ((S.c 1 q) ((S.a 0 p) S.Ψ)) ((S.c 1 s) ((S.a 0 r) S.Ψ))) + 1 / 2 * S4 S.n fun p q r s => K p q r s * inner ℝ ((S.c 0 q) ((S.a 0 p) S.Ψ) - (S.c 1 q) ((S.a 1 p) S.Ψ)) ((S.c 0 s) ((S.a 0 r) S.Ψ) - (S.c 1 s) ((S.a 1 r) S.Ψ))) = …
  have e1 : (S4 S.n fun p q r s => K p s r q * S.Γ p q r s) = S4 S.n fun p q r s => K p q r s * S.Γ p s r q := by
    rw [S4_23, S4_34, S4_23]
  have e2 : (S4 S.n fun p q r s => K p r s q * S.Γ p q r s) = S4 S.n fun p q r s => K p q r s * S.Γ p s q r := by
    rw [S4_23, S4_34]
  rw [e1, e2, ← S4_kd]
  --> ⊢ … = ((3 / 2 * S4 S.n fun p q r s => K p q r s * (kd q s * S.γ p r)) - S4 S.n fun p q r s => K p q r s * S.Γ p s r q) - 1 / 2 * S4 S.n fun p q r s => K p q r s * S.Γ p s q r
  simp only [← S4_mul, ← S4_add, ← S4_sub]
  --> ⊢ (S4 S.n fun p q r s => … + … + 1 / 2 * (K p q r s * …)) = S4 S.n fun p q r s => 3 / 2 * (K p q r s * (kd q s * S.γ p r)) - K p q r s * S.Γ p s r q - 1 / 2 * (K p q r s * S.Γ p s q r)
  refine S4_congr fun p _ q hq r _ s hs => ?_
  --> p : ℕ;  x✝¹ : p < S.n;  q : ℕ;  hq : q < S.n;  r : ℕ;  x✝ : r < S.n;  s : ℕ;  hs : s < S.n
  --> ⊢ K p q r s * inner ℝ ((S.c 0 q) ((S.a 1 p) S.Ψ)) ((S.c 0 s) ((S.a 1 r) S.Ψ)) + K p q r s * inner ℝ ((S.c 1 q) ((S.a 0 p) S.Ψ)) ((S.c 1 s) ((S.a 0 r) S.Ψ)) + 1 / 2 * (K p q r s * inner ℝ ((S.c 0 q) ((S.a 0 p) S.Ψ) - (S.c 1 q) ((S.a 1 p) S.Ψ)) ((S.c 0 s) ((S.a 0 r) S.Ψ) - (S.c 1 s) ((S.a 1 r) S.Ψ))) = 3 / 2 * (K p q r s * (kd q s * S.γ p r)) - K p q r s * S.Γ p s r q - 1 / 2 * (K p q r s * S.Γ p s q r)
  rw [S.Γ_x p s q r]
  --> ⊢ … = … - 1 / 2 * (K p q r s * ∑ s_1 ∈ range 2, ∑ t ∈ range 2, -inner ℝ ((S.a t s) ((S.a s_1 p) S.Ψ)) ((S.a s_1 q) ((S.a t r) S.Ψ)))
  simp only [inner_sub_left, inner_sub_right, S.cc _ _ hq hs, kd00, γ, Γ, sum_range_succ, sum_range_zero]; ring

theorem kd_comm (p q) : kd p q = kd q p := by simp [kd, eq_comm]

theorem condQ {K} (hK : PK4 K) : 0 ≤ (S2 S.n fun p r => (∑ q ∈ range S.n,
    (2 * (K p q r q + K q p q r) - K q p r q - K p q q r)) * (kd p r - S.γ p r)) +
    S4 S.n fun p q r s => K p q r s * S.Γ p q r s := by
  have h (σ τ : ℕ) := hK.trace S.n fun p q => S.c σ p (S.c τ q S.Ψ)
  --> h : ∀ (σ τ : ℕ), 0 ≤ S4 S.n fun p q r s => K p q r s * inner ℝ ((S.c σ p) ((S.c τ q) S.Ψ)) ((S.c σ r) ((S.c τ s) S.Ψ))
  refine (add_nonneg (add_nonneg (h 0 0) (h 0 1)) (add_nonneg (h 1 0) (h 1 1))).trans_eq ?_
  --> ⊢ ((S4 S.n fun p q r s => K p q r s * inner ℝ ((S.c 0 p) ((S.c 0 q) S.Ψ)) ((S.c 0 r) ((S.c 0 s) S.Ψ))) + S4 S.n fun p q r s => K p q r s * inner ℝ ((S.c 0 p) ((S.c 1 q) S.Ψ)) ((S.c 0 r) ((S.c 1 s) S.Ψ))) + ((S4 S.n fun p q r s => K p q r s * inner ℝ ((S.c 1 p) ((S.c 0 q) S.Ψ)) ((S.c 1 r) ((S.c 0 s) S.Ψ))) + S4 S.n fun p q r s => K p q r s * inner ℝ ((S.c 1 p) ((S.c 1 q) S.Ψ)) ((S.c 1 r) ((S.c 1 s) S.Ψ))) = …
  rw [← S4_kd S.n (fun p q r s => 2 * (K p q r s + K q p s r) - K q p r s - K p q s r) fun p r => kd p r - S.γ p r]
  --> ⊢ … = (S4 S.n fun p q r s => (2 * (K p q r s + K q p s r) - K q p r s - K p q s r) * (kd q s * (kd p r - S.γ p r))) + …
  simp only [sub_mul, add_mul, mul_assoc (2 : ℝ), S4_sub, S4_mul, S4_add]
  --> ⊢ … = ((2 * ((S4 S.n fun p q r s => K p q r s * (kd q s * (kd p r - S.γ p r))) + S4 S.n fun p q r s => K q p s r * (kd q s * (kd p r - S.γ p r))) - S4 S.n fun p q r s => K q p r s * (kd q s * (kd p r - S.γ p r))) - S4 S.n fun p q r s => K p q s r * (kd q s * (kd p r - S.γ p r))) + …
  rw [S4_12 _ fun p q r s => K q p s r * _, S4_34 _ fun p q r s => K p q s r * (kd p s * _),
    S4_12 _ fun p q r s => K q p r s * _, S4_34 _ fun p q r s => K p q s r * _]
  --> ⊢ … = ((2 * (… + S4 S.n fun p q r s => K p q r s * (kd p r * (kd q s - S.γ q s))) - S4 S.n fun p q r s => K p q r s * (kd p s * (kd q r - S.γ q r))) - S4 S.n fun p q r s => K p q r s * (kd q r * (kd p s - S.γ p s))) + …
  simp only [← S4_mul, ← S4_add, ← S4_sub]
  --> ⊢ (S4 S.n fun p q r s => … + … + (… + …)) = S4 S.n fun p q r s => 2 * (… + …) - … - … + K p q r s * S.Γ p q r s
  refine S4_congr fun p hp q hq r hr s hs => ?_
  --> p : ℕ;  hp : p < S.n;  q : ℕ;  hq : q < S.n;  r : ℕ;  hr : r < S.n;  s : ℕ;  hs : s < S.n  ⊢ (long)
  have e (σ τ : ℕ) : inner ℝ (S.c σ p (S.c τ q S.Ψ)) (S.c σ r (S.c τ s S.Ψ)) =
      kd σ σ * kd p r * (kd τ τ * kd q s - inner ℝ (S.a τ q S.Ψ) (S.a τ s S.Ψ)) -
      kd τ τ * kd q s * inner ℝ (S.a σ p S.Ψ) (S.a σ r S.Ψ) - kd σ τ * kd σ τ * kd p s * kd q r +
      kd σ τ * (kd q r * inner ℝ (S.a σ p S.Ψ) (S.a τ s S.Ψ) + kd p s * inner ℝ (S.a τ q S.Ψ) (S.a σ r S.Ψ)) +
      inner ℝ (S.a τ q (S.a σ p S.Ψ)) (S.a τ s (S.a σ r S.Ψ)) := by
    rw [real_inner_comm, S.cc _ _ hr hp, S.ac _ _ hp hs, S.ac _ _ hr hq]
    --> ⊢ kd σ σ * kd r p * inner ℝ ((S.c τ s) S.Ψ) ((S.c τ q) S.Ψ) - inner ℝ ((kd σ τ * kd p s) • S.Ψ - (S.c τ s) ((S.a σ p) S.Ψ)) ((kd σ τ * kd r q) • S.Ψ - (S.c τ q) ((S.a σ r) S.Ψ)) = …
    simp only [inner_sub_left, inner_sub_right, real_inner_smul_left, real_inner_smul_right, S.cc _ _ hs hq]
    simp only [adj, adj', one, kd_comm r, kd_comm s]; ring
  simp only [e, kd00, γ, Γ, sum_range_succ, sum_range_zero]; ring

theorem cond1 {M : ℕ → ℕ → ℝ} (h : psd S.n M) : 0 ≤ S2 S.n fun p q => M p q * S.γ p q := by
  have k (s) := Fock.sum_inner_nonneg h fun p => S.a s p S.Ψ
  --> k : ∀ (s : ℕ), 0 ≤ ∑ i ∈ range S.n, ∑ j ∈ range S.n, M i j * inner ℝ ((S.a s i) S.Ψ) ((S.a s j) S.Ψ)
  simp only [γ, sum_range_succ, sum_range_zero, zero_add, mul_add, S2_add]
  --> ⊢ 0 ≤ (S2 S.n fun p q => M p q * inner ℝ ((S.a 0 p) S.Ψ) ((S.a 0 q) S.Ψ)) + S2 S.n fun p q => M p q * inner ℝ ((S.a 1 p) S.Ψ) ((S.a 1 q) S.Ψ)
  exact add_nonneg (k 0) (k 1)

theorem S2_kd (n : ℕ) (M : ℕ → ℕ → ℝ) : (S2 n fun p q => M p q * kd p q) = ∑ p ∈ range n, M p p :=
  sum_congr rfl fun p hp => by simp [kd, mem_range.1 hp]

theorem cond2 {M : ℕ → ℕ → ℝ} (h : psd S.n M) : (S2 S.n fun p q => M p q * S.γ p q) ≤ 2 * ∑ p ∈ range S.n, M p p := by
  have k (s) : 0 ≤ S2 S.n _ := Fock.sum_inner_nonneg h fun p => S.c s p S.Ψ
  --> k : ∀ (s : ℕ), 0 ≤ S2 S.n fun p q => M p q * inner ℝ ((S.c s p) S.Ψ) ((S.c s q) S.Ψ)
  rw [← sub_nonneg, ← S2_kd, ← S2_mul, ← S2_sub]
  --> ⊢ 0 ≤ S2 S.n fun p q => 2 * (M p q * kd p q) - M p q * S.γ p q
  refine (add_nonneg (k 0) (k 1)).trans_eq ?_
  --> ⊢ ((S2 S.n fun p q => M p q * inner ℝ ((S.c 0 p) S.Ψ) ((S.c 0 q) S.Ψ)) + S2 S.n fun p q => M p q * inner ℝ ((S.c 1 p) S.Ψ) ((S.c 1 q) S.Ψ)) = …
  rw [← S2_add]; refine S2_congr fun p hp q hq => ?_
  --> p : ℕ;  hp : p < S.n;  q : ℕ;  hq : q < S.n
  --> ⊢ M p q * inner ℝ ((S.c 0 p) S.Ψ) ((S.c 0 q) S.Ψ) + M p q * inner ℝ ((S.c 1 p) S.Ψ) ((S.c 1 q) S.Ψ) = 2 * (M p q * kd p q) - M p q * S.γ p q
  rw [γ_comm]
  --> ⊢ … = 2 * (M p q * kd p q) - M p q * S.γ q p
  simp only [S.cc _ _ hp hq, one, kd00, γ, sum_range_succ, sum_range_zero]; /-> ⊢ M p q * (1 * kd p q * 1 - inner ℝ ((S.a 0 q) S.Ψ) ((S.a 0 p) S.Ψ)) + M p q * (1 * kd p q * 1 - inner ℝ ((S.a 1 q) S.Ψ) ((S.a 1 p) S.Ψ)) = 2 * (M p q * kd p q) - M p q * (0 + inner ℝ ((S.a 0 q) S.Ψ) ((S.a 0 p) S.Ψ) + inner ℝ ((S.a 1 q) S.Ψ) ((S.a 1 p) S.Ψ)) -/ ring

theorem g1_eq {f g : Fn} (hf : Rapid f) (hg : Rapid g) : S.g1 f g = ∑ i, rdm₁ S.ψ i f g := by
  rw [sum_by_spin 10]; /-> ⊢ S.g1 f g = ∑ s ∈ range 2, ∑ i with spin 10 i = s, rdm₁ S.ψ i f g -/ exact sum_congr rfl fun s _ => inner_destroy₁ s S.hP S.hT.rapid hf hg

theorem g1_lin (g : Fn) : IsLin (S.g1 · g) := by
  intro n c ρ h
  --> n : ℕ;  c : ℕ → ℝ;  ρ : ℕ → Space → ℝ;  h : ∀ k < n, Rapid (ρ k)
  --> ⊢ ((fun x => S.g1 x g) fun x => ∑ k ∈ range n, c k * ρ k x) = ∑ k ∈ range n, c k * (fun x => S.g1 x g) (ρ k)
  simp only [g1, destroy_sum _ _ (fun k hk => h k (mem_range.1 hk)), sum_inner, real_inner_smul_left, mul_sum]
  --> ⊢ ∑ x ∈ range 2, ∑ x_1 ∈ range n, c x_1 * inner ℝ ((destroy x (ρ x_1)) S.Ψ) ((destroy x g) S.Ψ) = ∑ k ∈ range n, ∑ i ∈ range 2, c k * inner ℝ ((destroy i (ρ k)) S.Ψ) ((destroy i g) S.Ψ)
  exact sum_comm

/-- The uncertainty principle for a sum over the electrons. -/
theorem uncertain {g : Fn} (hg : Trial g) (x0 : ℝ) {A : ℕ → ℕ → ℝ} (hA : ∀ p < S.n, ∀ q < S.n, A q p = -A p q) :
    2 * (S2 S.n fun q p => A q p * S.g1 (fun y => g y * S.f p y) (S.f q)) -
      (S4 S.n fun p q r s => A p q * A r s * inner ℝ (S.E p q) (S.E r s)) ≤
      ∫ x, (∑ i, g (x i) - x0) ^ 2 * S.ψ x ^ 2 := by
  obtain ⟨C, hC⟩ := hg.rapid.decay 0
  --> C : ℝ;  hC : ∀ (x : Space), (1 + ‖x‖) ^ 0 * |g x| ≤ C
  simp only [pow_zero, one_mul] at hC
  --> hC : ∀ (x : Space), |g x| ≤ C
  have hm := hg.rapid.measurable
  --> hm : Measurable g
  have hψ := S.hT
  --> hψ : Test S.ψ
  let X (u : Fock) : Fock := number 0 g u + number 1 g u - x0 • u
  have sym (u v) : inner ℝ (X u) v = inner ℝ u (X v) := by
    simp only [X, inner_sub_left, inner_sub_right, inner_add_left, inner_add_right, inner_number _ _ _ hm hC,
      real_inner_smul_left, real_inner_smul_right]
  have e1 : inner ℝ (X S.Ψ) (X S.Ψ) = ∫ x, (∑ i, g (x i) - x0) ^ 2 * S.ψ x ^ 2 := by
    obtain ⟨N, hN⟩ : ∃ N : ℕ → Config 19 → ℝ, ∀ s x, ∑ i with spin 10 i = s, g (x i) = N s x := ⟨_, fun _ _ => rfl⟩
    have sl (s) : Slow (N s) := by rw [← funext (hN s)]; /-> ⊢ Slow fun x => ∑ i with spin 10 i = s, g (x i) -/ fun_prop
    have ne (s) {φ : Config 19 → ℝ} (h : Rapid φ) : number s g (embed 10 φ) = embed 10 fun x => N s x * φ x := by
      rw [number_embed _ h hm hC]; /-> ⊢ (embed 10 fun x => (∑ i with spin 10 i = s, g (x i)) * φ x) = embed 10 fun x => N s x * φ x -/ simp only [hN]
    have r1 (s) : Rapid fun x => N s x * S.ψ x := by have := sl s; /-> this : Slow (N s) -/ fun_prop
    have r2 (s t) : Rapid fun x => N t x * (N s x * S.ψ x) := by have := sl s; have := sl t; /-> this✝ : Slow (N s);  this : Slow (N t) -/ fun_prop
    rw [sym]
    --> ⊢ inner ℝ S.Ψ (X (X S.Ψ)) = ∫ (x : Config 19), (∑ i, g (x i) - x0) ^ 2 * S.ψ x ^ 2
    simp only [X, Ψ, map_sub, map_add, map_smul, ne _ hψ.rapid, ne _ (r1 _), inner_sub_right, inner_add_right, real_inner_smul_right,
      inner_embed S.hP hψ.rapid (r2 _ _), inner_embed S.hP hψ.rapid (r1 _), inner_embed S.hP hψ.rapid hψ.rapid]
    have s0 := sl 0; have s1 := sl 1
    --> s0 : Slow (N 0);  s1 : Slow (N 1)  ⊢ (long)
    simp (disch := fun_prop) only [← integral_const_mul, ← integral_add, ← integral_sub]
    --> ⊢ ∫ (a : Config 19), S.ψ a * (N 0 a * (N 0 a * S.ψ a)) + S.ψ a * (N 0 a * (N 1 a * S.ψ a)) - x0 * (S.ψ a * (N 0 a * S.ψ a)) + (S.ψ a * (N 1 a * (N 0 a * S.ψ a)) + S.ψ a * (N 1 a * (N 1 a * S.ψ a)) - x0 * (S.ψ a * (N 1 a * S.ψ a))) - x0 * (S.ψ a * (N 0 a * S.ψ a) + S.ψ a * (N 1 a * S.ψ a) - x0 * (S.ψ a * S.ψ a)) = …
    congr 1; ext x
    --> x : Config 19
    --> ⊢ S.ψ x * (N 0 x * (N 0 x * S.ψ x)) + S.ψ x * (N 0 x * (N 1 x * S.ψ x)) - x0 * (S.ψ x * (N 0 x * S.ψ x)) + (S.ψ x * (N 1 x * (N 0 x * S.ψ x)) + S.ψ x * (N 1 x * (N 1 x * S.ψ x)) - x0 * (S.ψ x * (N 1 x * S.ψ x))) - x0 * (S.ψ x * (N 0 x * S.ψ x) + S.ψ x * (N 1 x * S.ψ x) - x0 * (S.ψ x * S.ψ x)) = (∑ i, g (x i) - x0) ^ 2 * S.ψ x ^ 2
    rw [sum_by_spin 10]; simp only [hN, sum_range_succ, sum_range_zero]; /-> ⊢ … = (0 + N 0 x + N 1 x - x0) ^ 2 * S.ψ x ^ 2 -/ ring
  have e2 (q p) (hp : p < S.n) : inner ℝ (X S.Ψ) (S.E q p) = S.g1 (fun y => g y * S.f p y) (S.f q) +
      ∑ s ∈ range 2, inner ℝ (X (S.a s p S.Ψ)) (S.a s q S.Ψ) := by
    simp only [E, inner_add_right, adj']
    --> ⊢ inner ℝ ((S.a 0 p) (X S.Ψ)) ((S.a 0 q) S.Ψ) + inner ℝ ((S.a 1 p) (X S.Ψ)) ((S.a 1 q) S.Ψ) = …
    simp [X, g1, a, sum_range_succ, number_destroy _ _ _ (S.hf p hp).rapid hm hC, inner_sub_left, inner_add_left]
    ring
  have e3 : (S2 S.n fun q p => A q p * ∑ s ∈ range 2, inner ℝ (X (S.a s p S.Ψ)) (S.a s q S.Ψ)) = 0 := by
    rw [← add_self_eq_zero]; nth_rw 1 [S2_12]
    --> ⊢ ((S2 S.n fun p q => …) + S2 S.n fun q p => A q p * ∑ s ∈ range 2, inner ℝ (X ((S.a s p) S.Ψ)) ((S.a s q) S.Ψ)) = 0
    rw [← S2_add, S2_congr (G := fun _ _ => 0)]; /-> ⊢ (S2 S.n fun x x_1 => 0) = 0 -/ · simp [S2]
    --> ⊢ ∀ p < S.n, ∀ q < S.n, … + A p q * ∑ s ∈ range 2, inner ℝ (X ((S.a s q) S.Ψ)) ((S.a s p) S.Ψ) = 0
    intro p hp q hq
    --> p : ℕ;  hp : p < S.n;  q : ℕ;  hq : q < S.n
    rw [hA p hp q hq, sum_congr rfl fun s _ => (sym _ _).trans (real_inner_comm _ _)]; /-> ⊢ -A p q * … + A p q * ∑ s ∈ range 2, inner ℝ (X ((S.a s q) S.Ψ)) ((S.a s p) S.Ψ) = 0 -/ ring
  let w : Fock := ∑ q ∈ range S.n, ∑ p ∈ range S.n, A q p • S.E q p
  have h := real_inner_self_nonneg (x := X S.Ψ - w)
  --> h : 0 ≤ inner ℝ (X S.Ψ - w) (X S.Ψ - w)
  have w1 (u : Fock) : inner ℝ u w = S2 S.n fun q p => A q p * inner ℝ u (S.E q p) := by
    simp only [w, inner_sum, real_inner_smul_right, S2]
  have w2 : inner ℝ w w = S4 S.n fun p q r s => A p q * A r s * inner ℝ (S.E p q) (S.E r s) := by
    rw [w1]; refine S2_congr fun p _ q _ => ?_
    --> p : ℕ;  x✝¹ : p < S.n;  q : ℕ;  x✝ : q < S.n
    --> ⊢ A p q * inner ℝ w (S.E p q) = ∑ r ∈ range S.n, ∑ s ∈ range S.n, (fun p q r s => …) p q r s
    rw [real_inner_comm, w1, ← S2_mul]; simp only [mul_assoc]; /-> ⊢ (S2 S.n fun p_1 q_1 => A p q * (A p_1 q_1 * inner ℝ (S.E p q) (S.E p_1 q_1))) = ∑ x ∈ range S.n, ∑ x_1 ∈ range S.n, A p q * (A x x_1 * inner ℝ (S.E p q) (S.E x x_1)) -/ rfl
  rw [real_inner_sub_sub_self, e1, w2, w1, S2_congr fun q _ p hp => by rw [e2 q p hp, mul_add], S2_add, e3] at h
  --> h : 0 ≤ (∫ (x : Config 19), (∑ i, g (x i) - x0) ^ 2 * S.ψ x ^ 2) - 2 * ((S2 S.n fun q p => A q p * S.g1 (fun y => g y * S.f p y) (S.f q)) + 0) + S4 S.n fun p q r s => A p q * A r s * inner ℝ (S.E p q) (S.E r s)
  linarith

theorem lift_one {v : Fn} (hv : Weight v) {k : ℕ → Fn} (hk : ∀ q < S.n, Rapid (k q)) {h : ℕ → ℕ → ℝ} {κ : ℝ}
    (H : ∀ u, Trial u → quad S.n h (fun p => ∫ y, S.f p y * u y) ≤
      TT u u + pot v u u + κ * (∫ y, u y ^ 2) + ∑ q ∈ range S.n, (∫ y, k q y * u y) * ∫ y, S.f q y * u y) :
    (S2 S.n fun p q => h p q * S.γ p q) ≤ ∑ i, (∫ x, gradSqOf i S.ψ x) / 2 + ∑ i, (∫ x, v (x i) * S.ψ x ^ 2) + 19 * κ +
      ∑ q ∈ range S.n, S.g1 (k q) (S.f q) := by
  have r := S.hT.rapid
  --> r : Rapid S.ψ
  have w (p) (hp : p ∈ range S.n) : Rapid (S.f p) := (S.hf p (mem_range.1 hp)).rapid
  have key (i : Fin 19) := (Slice.Lifts.sum (range S.n) fun p hp => Slice.Lifts.sum (range S.n) fun q hq =>
    ((Slice.one i).lifts_overlaps r (w p hp).weight (w q hq).weight).const_mul (h p q)).le
    (((((lifts_gradSq S.hT i (w := fun _ => 1) (by fun_prop)).div_const 2).add ((Slice.one i).lifts_mean r hv)).add
      (((Slice.one i).lifts_sq r).const_mul κ)).add (Slice.Lifts.sum (range S.n) fun q hq =>
        (Slice.one i).lifts_overlaps r (hk q (mem_range.1 hq)).weight (w q hq).weight)) fun x => by
      --> i : Fin 19;  x : Config 19  ⊢ (long)
      have t := ((Slice.one i).test S.hT x).trial
      --> t : Trial fun y => S.ψ ((Slice.one i).put x y)  ⊢ (long)
      have := H _ t
      simp only [TT_self t, pot, ← sq, one_mul] at this ⊢
      --> this : (quad S.n h fun p => ∫ (y : Space), S.f p y * S.ψ ((Slice.one i).put x y)) ≤ (((∫ (x_1 : Space), gradSq (fun y => S.ψ ((Slice.one i).put x y)) x_1) / 2 + ∫ (x_1 : Space), v x_1 * S.ψ ((Slice.one i).put x x_1) ^ 2) + κ * ∫ (y : Space), S.ψ ((Slice.one i).put x y) ^ 2) + ∑ q ∈ range S.n, (∫ (y : Space), k q y * S.ψ ((Slice.one i).put x y)) * ∫ (y : Space), S.f q y * S.ψ ((Slice.one i).put x y)
      --> ⊢ (long)
      exact le_of_eq_of_le (S2_congr fun _ _ _ _ => by ring) this
  --> key : ∀ (i : Fin 19), ∑ a ∈ range S.n, ∑ a_1 ∈ range S.n, h a a_1 * (Slice.one i).rdm S.ψ (S.f a) (S.f a_1) ≤ (((∫ (x : Config 19), 1 * gradSqOf i S.ψ x) / 2 + ∫ (x : Config 19), v ((Slice.one i).get x) * S.ψ x ^ 2) + κ * ∫ (x : Config 19), S.ψ x ^ 2) + ∑ a ∈ range S.n, (Slice.one i).rdm S.ψ (k a) (S.f a)
  have := sum_le_sum fun i (_ : i ∈ univ) => key i
  --> this : ∑ i, ∑ a ∈ range S.n, ∑ a_1 ∈ range S.n, h a a_1 * (Slice.one i).rdm S.ψ (S.f a) (S.f a_1) ≤ ∑ i, ((((∫ (x : Config 19), 1 * gradSqOf i S.ψ x) / 2 + ∫ (x : Config 19), v ((Slice.one i).get x) * S.ψ x ^ 2) + κ * ∫ (x : Config 19), S.ψ x ^ 2) + ∑ a ∈ range S.n, (Slice.one i).rdm S.ψ (k a) (S.f a))
  simp only [sum_add_distrib, one_mul, S.h1, Slice.one_rdm, Slice.one_get] at this
  --> this : ∑ x, ∑ x_1 ∈ range S.n, ∑ x_2 ∈ range S.n, h x_1 x_2 * rdm₁ S.ψ x (S.f x_1) (S.f x_2) ≤ (∑ x, (∫ (x_1 : Config 19), gradSqOf x S.ψ x_1) / 2 + ∑ x, ∫ (x_1 : Config 19), v (x_1 x) * S.ψ x_1 ^ 2) + ∑ x, κ * 1 + ∑ x, ∑ x_1 ∈ range S.n, rdm₁ S.ψ x (k x_1) (S.f x_1)
  rw [sum_congr rfl fun q hq => S.g1_eq (hk q (mem_range.1 hq)) (w q hq), sum_comm (s := range S.n)]
  --> ⊢ (S2 S.n fun p q => h p q * S.γ p q) ≤ … + ∑ y, ∑ x ∈ range S.n, rdm₁ S.ψ y (k x) (S.f x)
  refine le_of_eq_of_le ?_ (this.trans_eq (by simp))
  --> ⊢ (S2 S.n fun p q => h p q * S.γ p q) = ∑ x, ∑ x_1 ∈ range S.n, ∑ x_2 ∈ range S.n, h x_1 x_2 * rdm₁ S.ψ x (S.f x_1) (S.f x_2)
  rw [sum_comm]; refine sum_congr rfl fun p hp => ?_
  --> p : ℕ;  hp : p ∈ range S.n
  --> ⊢ ∑ q ∈ range S.n, (fun p q => h p q * S.γ p q) p q = ∑ x, ∑ x_1 ∈ range S.n, h p x_1 * rdm₁ S.ψ x (S.f p) (S.f x_1)
  rw [sum_comm]; refine sum_congr rfl fun q hq => ?_
  --> q : ℕ;  hq : q ∈ range S.n
  --> ⊢ (fun p q => h p q * S.γ p q) p q = ∑ x, h p q * rdm₁ S.ψ x (S.f p) (S.f q)
  rw [← mul_sum, ← S.g1_eq (w p hp) (w q hq)]; /-> ⊢ (fun p q => h p q * S.γ p q) p q = h p q * S.g1 (S.f p) (S.f q) -/ rfl

theorem lift_two {w : ℝ → ℝ} (hw : Weight fun y : Config 2 => w ‖y 0 - y 1‖) {V : ℕ → ℕ → ℕ → ℕ → ℝ}
    (H : ∀ u : Config 2 → ℝ, Test u → (S4 S.n fun p q r s => V p q r s *
      ((∫ y, S.f p (y 0) * S.f q (y 1) * u y) * ∫ y, S.f r (y 0) * S.f s (y 1) * u y)) ≤ ∫ y, w ‖y 0 - y 1‖ * u y ^ 2) :
    (S4 S.n fun p q r s => V p q r s * S.Γ p q r s) ≤ 2 * ∑ i, ∑ j ∈ Iio i, ∫ x, w ‖x i - x j‖ * S.ψ x ^ 2 := by
  have r (p) (hp : p < S.n) : Rapid (S.f p) := (S.hf p hp).rapid
  have key (s t : ℕ) := lift_pairs (I := range S.n ×ˢ range S.n) (M := fun a b => V a.1 a.2 b.1 b.2) (f := fun a => S.f a.1)
    (g := fun a => S.f a.2) s t S.hP S.hT hw (fun a ha => by simp only [mem_product, mem_range] at ha; /-> s t : ℕ;  a : ℕ × ℕ;  ha : a.1 < S.n ∧ a.2 < S.n  ⊢ Rapid (S.f a.1) ∧ Rapid (S.f a.2) -/ exact ⟨r _ ha.1, r _ ha.2⟩)
    fun u hu _ => by simp only [sum_product]; /-> s t : ℕ;  u : (Fin 2 → Space) → ℝ;  hu : Test u;  x✝ : s = t → Pauli 2 u  ⊢ ∑ x ∈ range S.n, ∑ x_1 ∈ range S.n, ∑ x_2 ∈ range S.n, ∑ x_3 ∈ range S.n, V x x_1 x_2 x_3 * ((∫ (y : Fin 2 → Space), S.f x (y 0) * S.f x_1 (y 1) * u y) * ∫ (y : Fin 2 → Space), S.f x_2 (y 0) * S.f x_3 (y 1) * u y) ≤ ∫ (y : Config 2), w ‖y 0 - y 1‖ * u y ^ 2 -/ exact H u hu
  --> key : ∀ (s t : ℕ), ∑ a ∈ range S.n ×ˢ range S.n, ∑ b ∈ range S.n ×ˢ range S.n, V a.1 a.2 b.1 b.2 * spinRdm₂ 10 S.ψ s t (S.f a.1) (S.f a.2) (S.f b.1) (S.f b.2) ≤ ∑ i with spin 10 i = s, ∑ j with spin 10 j = t ∧ j ≠ i, ∫ (x : Config 19), w ‖![x i, x j] 0 - ![x i, x j] 1‖ * S.ψ x ^ 2
  have := sum_le_sum fun s (_ : s ∈ range 2) => sum_le_sum fun t (_ : t ∈ range 2) => key s t
  --> this : ∑ i ∈ range 2, ∑ i_1 ∈ range 2, ∑ a ∈ range S.n ×ˢ range S.n, ∑ b ∈ range S.n ×ˢ range S.n, V a.1 a.2 b.1 b.2 * spinRdm₂ 10 S.ψ i i_1 (S.f a.1) (S.f a.2) (S.f b.1) (S.f b.2) ≤ ∑ i ∈ range 2, ∑ i_1 ∈ range 2, ∑ i with spin 10 i = i, ∑ j with spin 10 j = i_1 ∧ j ≠ i, ∫ (x : Config 19), w ‖![x i, x j] 0 - ![x i, x j] 1‖ * S.ψ x ^ 2
  rw [← sum_pairs_by_spin] at this
  --> this : … ≤ ∑ i, ∑ j < i, ((∫ (x : Config 19), …) + ∫ (x : Config 19), w ‖![x j, x i] 0 - ![x j, x i] 1‖ * S.ψ x ^ 2)
  refine le_of_eq_of_le ?_ (this.trans_eq ?_)
  --> ⊢ … = ∑ i ∈ range 2, ∑ i_1 ∈ range 2, ∑ a ∈ range S.n ×ˢ range S.n, ∑ b ∈ range S.n ×ˢ range S.n, V a.1 a.2 b.1 b.2 * spinRdm₂ 10 S.ψ i i_1 (S.f a.1) (S.f a.2) (S.f b.1) (S.f b.2)
  · simp only [sum_range_succ _ 1, sum_range_one, sum_product, ← sum_add_distrib]
    --> ⊢ … = ∑ x ∈ range S.n, ∑ x_1 ∈ range S.n, ∑ x_2 ∈ range S.n, ∑ x_3 ∈ range S.n, (V x x_1 x_2 x_3 * spinRdm₂ 10 S.ψ 0 0 (S.f x) (S.f x_1) (S.f x_2) (S.f x_3) + V x x_1 x_2 x_3 * spinRdm₂ 10 S.ψ 0 1 (S.f x) (S.f x_1) (S.f x_2) (S.f x_3) + (V x x_1 x_2 x_3 * spinRdm₂ 10 S.ψ 1 0 (S.f x) (S.f x_1) (S.f x_2) (S.f x_3) + V x x_1 x_2 x_3 * spinRdm₂ 10 S.ψ 1 1 (S.f x) (S.f x_1) (S.f x_2) (S.f x_3)))
    refine S4_congr fun p hp q hq u hu s hs => ?_
    --> p : ℕ;  hp : p < S.n;  q : ℕ;  hq : q < S.n;  u : ℕ;  hu : u < S.n;  s : ℕ;  hs : s < S.n
    --> ⊢ V p q u s * S.Γ p q u s = V p q u s * spinRdm₂ 10 S.ψ 0 0 (S.f p) (S.f q) (S.f u) (S.f s) + V p q u s * spinRdm₂ 10 S.ψ 0 1 (S.f p) (S.f q) (S.f u) (S.f s) + (V p q u s * spinRdm₂ 10 S.ψ 1 0 (S.f p) (S.f q) (S.f u) (S.f s) + V p q u s * spinRdm₂ 10 S.ψ 1 1 (S.f p) (S.f q) (S.f u) (S.f s))
    simp only [Γ, a, Ψ, inner_destroy₂ _ _ S.hP S.hT.rapid (r p hp) (r q hq) (r u hu) (r s hs), sum_range_succ _ 1, sum_range_one]; /-> ⊢ V p q u s * (… + … + (… + …)) = V p q u s * spinRdm₂ 10 S.ψ 0 0 (S.f p) (S.f q) (S.f u) (S.f s) + V p q u s * spinRdm₂ 10 S.ψ 0 1 (S.f p) (S.f q) (S.f u) (S.f s) + (V p q u s * spinRdm₂ 10 S.ψ 1 0 (S.f p) (S.f q) (S.f u) (S.f s) + V p q u s * spinRdm₂ 10 S.ψ 1 1 (S.f p) (S.f q) (S.f u) (S.f s)) -/ ring
  --> ⊢ ∑ i, ∑ j < i, ((∫ (x : Config 19), w ‖![x i, x j] 0 - ![x i, x j] 1‖ * S.ψ x ^ 2) + ∫ (x : Config 19), w ‖![x j, x i] 0 - ![x j, x i] 1‖ * S.ψ x ^ 2) = …
  · simp only [mul_sum]; refine sum_congr rfl fun i _ => sum_congr rfl fun j _ => ?_
    --> i : Fin 19;  x✝¹ : i ∈ univ;  j : Fin 19;  x✝ : j ∈ Iio i
    --> ⊢ (∫ (x : Config 19), w ‖![x i, x j] 0 - ![x i, x j] 1‖ * S.ψ x ^ 2) + ∫ (x : Config 19), w ‖![x j, x i] 0 - ![x j, x i] 1‖ * S.ψ x ^ 2 = 2 * ∫ (x : Config 19), w ‖x i - x j‖ * S.ψ x ^ 2
    simp only [Matrix.cons_val, two_mul, fun x : Config 19 => norm_sub_rev (x j) (x i)]
end St
end Eng
end
end

-- Module Fin4
section
set_option maxHeartbeats 300000
noncomputable section
namespace Eng
open QM Finset Real Numerics

def sgn (p q : ℕ) : ℝ := if q ≤ p then 1 else -1
def Q4 (n : ℕ) (V : ℕ → ℕ → ℕ → ℕ → ℝ) (v : ℕ → ℕ → ℝ) : ℝ := S4 n fun p q r s => V p q r s * (v p q * v r s)
def Hx (x : ℕ → ℕ → ℝ) (p q : ℕ) : ℝ := x p q + sgn q p * x q p

theorem S2_Hx (n x) (F : ℕ → ℕ → ℝ) : (S2 n fun p q => Hx x p q * F p q) = S2 n fun p q => x p q * (F p q + sgn p q * F q p) := by
  simp only [Hx, add_mul, mul_add, S2_add, add_right_inj]
  --> ⊢ (S2 n fun p q => sgn q p * x q p * F p q) = S2 n fun p q => x p q * (sgn p q * F q p)
  rw [S2_12]; /-> ⊢ (S2 n fun p q => sgn p q * x p q * F q p) = S2 n fun p q => x p q * (sgn p q * F q p) -/ exact S2_congr fun _ _ _ _ => by ring

structure Good (n : ℕ) (cl : ℕ → ℕ → ℕ) (V : ℕ → ℕ → ℕ → ℕ → ℝ) : Prop where
  swap : ∀ p < n, ∀ q < n, ∀ r < n, ∀ s < n, V q p s r = V p q r s
  zero : ∀ p < n, ∀ q < n, ∀ r < n, ∀ s < n, cl p q ≠ cl r s → V p q r s = 0

section
variable {n K : ℕ} {N : ℕ → ℕ} {cl pl P Q : ℕ → ℕ → ℕ} {U V : ℕ → ℕ → ℕ → ℕ → ℝ}
  (B : Blocks n K N (fun p q => 2 * cl p q + if q ≤ p then 0 else 1) pl P Q) (hc : ∀ p q, cl p q = cl q p)

def blk (V : ℕ → ℕ → ℕ → ℕ → ℝ) (P Q : ℕ → ℕ) (d : ℕ → ℝ) (i j : ℕ) : ℝ :=
  2 * d i * d j * (V (P i) (Q i) (P j) (Q j) + sgn (P j) (Q j) * V (P i) (Q i) (Q j) (P j))

include B hc
theorem Q4_Hx (G : Good n cl V) (x d y : ℕ → ℕ → ℝ) (h : ∀ c < K, ∀ i < N c, x (P c i) (Q c i) = d c i * y c i) :
    Q4 n V (Hx x) = ∑ c ∈ range K, quad (N c) (blk V (P c) (Q c) (d c)) (y c) := by
  have : Q4 n V (Hx x) = S2 n fun p q => Hx x p q * S2 n fun r s => Hx x r s * V p q r s := by
    simp only [← S2_mul]; /-> ⊢ Q4 n V (Hx x) = S2 n fun p q => S2 n fun p_1 q_1 => Hx x p q * (Hx x p_1 q_1 * V p q p_1 q_1) -/ exact S4_congr fun _ _ _ _ _ _ _ _ => by ring
  rw [this]; simp only [S2_Hx]
  --> ⊢ (S2 n fun p q => x p q * ((S2 n fun p_1 q_1 => x p_1 q_1 * (V p q p_1 q_1 + sgn p_1 q_1 * V p q q_1 p_1)) + sgn p q * S2 n fun p_1 q_1 => x p_1 q_1 * (V q p p_1 q_1 + sgn p_1 q_1 * V q p q_1 p_1))) = …
  simp only [← S2_mul, ← S2_add]
  --> ⊢ (S2 n fun p q => S2 n fun p_1 q_1 => x p q * (… + sgn p q * (x p_1 q_1 * …))) = …
  rw [S2, B.sum]
  --> ⊢ (∑ c ∈ range K, ∑ i ∈ range (N c), S2 n fun p q => x (P c i) (Q c i) * (x p q * (V (P c i) (Q c i) p q + sgn p q * V (P c i) (Q c i) q p) + sgn (P c i) (Q c i) * (x p q * (V (Q c i) (P c i) p q + sgn p q * V (Q c i) (P c i) q p)))) = …
  refine sum_congr rfl fun c hc' => sum_congr rfl fun i hi => ?_
  --> c : ℕ;  hc' : c ∈ range K;  i : ℕ;  hi : i ∈ range (N c)
  --> ⊢ (S2 n …) = ∑ j ∈ range (N c), y c i * blk V (P c) (Q c) (d c) i j * y c j
  obtain ⟨a1, a2, a3, -⟩ := B.b c (mem_range.1 hc') i (mem_range.1 hi)
  --> a1 : P c i < n;  a2 : Q c i < n;  a3 : (2 * cl (P c i) (Q c i) + if Q c i ≤ P c i then 0 else 1) = c
  have key (e) (he : e ∈ range K) (j) (hj : j ∈ range (N e)) :
      x (P c i) (Q c i) * (x (P e j) (Q e j) * (V (P c i) (Q c i) (P e j) (Q e j) + sgn (P e j) (Q e j) * V (P c i) (Q c i) (Q e j) (P e j)) +
        sgn (P c i) (Q c i) * (x (P e j) (Q e j) * (V (Q c i) (P c i) (P e j) (Q e j) + sgn (P e j) (Q e j) * V (Q c i) (P c i) (Q e j) (P e j)))) =
      if e = c then y c i * blk V (P c) (Q c) (d c) i j * y c j else 0 := by
    obtain ⟨b1, b2, b3, -⟩ := B.b e (mem_range.1 he) j (mem_range.1 hj)
    --> b1 : P e j < n;  b2 : Q e j < n;  b3 : (2 * cl (P e j) (Q e j) + if Q e j ≤ P e j then 0 else 1) = e
    rw [G.swap _ a1 _ a2 _ b1 _ b2, G.swap _ a1 _ a2 _ b2 _ b1, h c (mem_range.1 hc') i (mem_range.1 hi), h e (mem_range.1 he) j (mem_range.1 hj)]
    --> ⊢ d c i * y c i * (d e j * y e j * … + sgn (P c i) (Q c i) * (d e j * y e j * (V (P c i) (Q c i) (Q e j) (P e j) + sgn (P e j) (Q e j) * V (P c i) (Q c i) (P e j) (Q e j)))) = …
    split_ifs with q
    --> q : e = c
    --> ⊢ d c i * y c i * (d e j * y e j * (V (P c i) (Q c i) (P e j) (Q e j) + sgn (P e j) (Q e j) * V (P c i) (Q c i) (Q e j) (P e j)) + sgn (P c i) (Q c i) * (d e j * y e j * (V (P c i) (Q c i) (Q e j) (P e j) + sgn (P e j) (Q e j) * V (P c i) (Q c i) (P e j) (Q e j)))) = y c i * blk V (P c) (Q c) (d c) i j * y c j
    · subst q; simp only [blk, sgn]; /-> hc' : e ∈ range K;  hi : i ∈ range (N e);  a1 : P e i < n;  a2 : Q e i < n;  a3 : (2 * cl (P e i) (Q e i) + if Q e i ≤ P e i then 0 else 1) = e  ⊢ (long) -/ split_ifs at a3 b3 ⊢ <;> first | omega | ring
    --> q : ¬e = c
    --> ⊢ d c i * y c i * (d e j * y e j * (V (P c i) (Q c i) (P e j) (Q e j) + sgn (P e j) (Q e j) * V (P c i) (Q c i) (Q e j) (P e j)) + sgn (P c i) (Q c i) * (d e j * y e j * (V (P c i) (Q c i) (Q e j) (P e j) + sgn (P e j) (Q e j) * V (P c i) (Q c i) (P e j) (Q e j)))) = 0
    · by_cases z : cl (P c i) (Q c i) = cl (P e j) (Q e j)
      --> z : cl (P c i) (Q c i) = cl (P e j) (Q e j)
      · simp only [sgn]; /-> ⊢ d c i * y c i * (d e j * y e j * (V (P c i) (Q c i) (P e j) (Q e j) + (if Q e j ≤ P e j then 1 else -1) * V (P c i) (Q c i) (Q e j) (P e j)) + (if Q c i ≤ P c i then 1 else -1) * (d e j * y e j * (V (P c i) (Q c i) (Q e j) (P e j) + (if Q e j ≤ P e j then 1 else -1) * V (P c i) (Q c i) (P e j) (Q e j)))) = 0 -/ split_ifs at a3 b3 ⊢ <;> first | omega | ring
      --> z : ¬cl (P c i) (Q c i) = cl (P e j) (Q e j)
      · rw [G.zero _ a1 _ a2 _ b1 _ b2 z, G.zero _ a1 _ a2 _ b2 _ b1 (hc (P e j) _ ▸ z)]; /-> ⊢ d c i * y c i * (d e j * y e j * (0 + sgn (P e j) (Q e j) * 0) + sgn (P c i) (Q c i) * (d e j * y e j * (0 + sgn (P e j) (Q e j) * 0))) = 0 -/ ring
  rw [S2, B.sum, sum_congr rfl fun e he => sum_congr rfl (key e he)]
  --> ⊢ (∑ e ∈ range K, ∑ x ∈ range (N e), if e = c then y c i * blk V (P c) (Q c) (d c) i x * y c x else 0) = …
  simp only [sum_ite_irrel, sum_const_zero, sum_ite_eq', if_pos hc']

theorem blocks_le (GU : Good n cl U) (GV : Good n cl V) {d : ℕ → ℕ → ℝ} (hd : ∀ c < K, ∀ i < N c, 0 < d c i)
    (h : ∀ c < K, ∀ v : ℕ → ℝ, ∃ y : ℕ → ℝ, quad (N c) (blk V (P c) (Q c) fun i => (if P c i = Q c i then 0.25 else 0.5) / d c i) v ≤
      2 * ∑ i ∈ range (N c), y i * v i - quad (N c) (blk U (P c) (Q c) (d c)) y) (v : ℕ → ℕ → ℝ) :
    ∃ e : ℕ → ℕ → ℝ, Q4 n V v ≤ 2 * (S2 n fun p q => e p q * v p q) - Q4 n U e := by
  let t (c i : ℕ) := d c i * (v (P c i) (Q c i) + sgn (P c i) (Q c i) * v (Q c i) (P c i))
  choose! y hy using fun c hc => h c hc (t c)
  --> y : ℕ → ℕ → ℝ
  --> hy : ∀ c < K, quad (N c) (blk V (P c) (Q c) fun i => (if P c i = Q c i then 0.25 else 0.5) / d c i) (t c) ≤ 2 * ∑ i ∈ range (N c), y c i * t c i - quad (N c) (blk U (P c) (Q c) (d c)) (y c)
  obtain ⟨x, hx⟩ : ∃ x : ℕ → ℕ → ℝ, ∀ c < K, ∀ i < N c, x (P c i) (Q c i) = d c i * y c i :=
    ⟨fun p q => d (2 * cl p q + if q ≤ p then 0 else 1) (pl p q) * y (2 * cl p q + if q ≤ p then 0 else 1) (pl p q),
      fun c hc i hi => by simp only [B.b c hc i hi]⟩
  have e : v = Hx fun p q => (if p = q then 0.25 else 0.5) * (v p q + sgn p q * v q p) := by
    ext p q; simp only [Hx, sgn]
    --> p q : ℕ
    --> ⊢ v p q = (if p = q then 0.25 else 0.5) * (v p q + (if q ≤ p then 1 else -1) * v q p) + (if p ≤ q then 1 else -1) * ((if q = p then 0.25 else 0.5) * (v q p + (if p ≤ q then 1 else -1) * v p q))
    rcases eq_or_ne p q with rfl | h
    --> ⊢ v p p = (if p = p then 0.25 else 0.5) * (v p p + (if p ≤ p then 1 else -1) * v p p) + (if p ≤ p then 1 else -1) * ((if p = p then 0.25 else 0.5) * (v p p + (if p ≤ p then 1 else -1) * v p p))
    · simp; /-> ⊢ v p p = 0.25 * (v p p + v p p) + 0.25 * (v p p + v p p) -/ ring
    --> h : p ≠ q
    · split_ifs <;> first | omega | ring
  refine ⟨Hx x, ?_⟩
  --> ⊢ Q4 n V v ≤ (2 * S2 n fun p q => Hx x p q * v p q) - Q4 n U (Hx x)
  conv_lhs => rw [e]
  --> ⊢ Q4 n V (Hx fun p q => (if p = q then 0.25 else 0.5) * (v p q + sgn p q * v q p)) ≤ …
  rw [Q4_Hx B hc GU x d y hx, Q4_Hx B hc GV _ (fun c i => (if P c i = Q c i then 0.25 else 0.5) / d c i) t (fun c hc i hi => by
    --> c : ℕ;  hc : c < K;  i : ℕ;  hi : i < N c
    --> ⊢ (if P c i = Q c i then 0.25 else 0.5) * (v (P c i) (Q c i) + sgn (P c i) (Q c i) * v (Q c i) (P c i)) = (if P c i = Q c i then 0.25 else 0.5) / d c i * t c i
    simp only [t, ← mul_assoc, div_mul_cancel₀ _ (hd c hc i hi).ne']), S2_Hx, S2, B.sum, mul_sum, ← sum_sub_distrib]
  --> ⊢ ∑ c ∈ range K, quad (N c) (blk V (P c) (Q c) fun i => (if P c i = Q c i then 0.25 else 0.5) / d c i) (t c) ≤ ∑ x_1 ∈ range K, (2 * ∑ i ∈ range (N x_1), x (P x_1 i) (Q x_1 i) * (v (P x_1 i) (Q x_1 i) + sgn (P x_1 i) (Q x_1 i) * v (Q x_1 i) (P x_1 i)) - quad (N x_1) (blk U (P x_1) (Q x_1) (d x_1)) (y x_1))
  refine sum_le_sum fun c hc => (hy c (mem_range.1 hc)).trans_eq ?_
  --> c : ℕ;  hc : c ∈ range K
  --> ⊢ 2 * ∑ i ∈ range (N c), y c i * t c i - quad (N c) (blk U (P c) (Q c) (d c)) (y c) = 2 * ∑ i ∈ range (N c), x (P c i) (Q c i) * (v (P c i) (Q c i) + sgn (P c i) (Q c i) * v (Q c i) (P c i)) - quad (N c) (blk U (P c) (Q c) (d c)) (y c)
  rw [sub_left_inj]; refine congrArg _ (sum_congr rfl fun i hi => ?_)
  --> i : ℕ;  hi : i ∈ range (N c)
  --> ⊢ y c i * t c i = x (P c i) (Q c i) * (v (P c i) (Q c i) + sgn (P c i) (Q c i) * v (Q c i) (P c i))
  rw [hx c (mem_range.1 hc) i (mem_range.1 hi)]; simp only [t]; /-> ⊢ y c i * (d c i * …) = d c i * y c i * (v (P c i) (Q c i) + sgn (P c i) (Q c i) * v (Q c i) (P c i)) -/ ring
end

theorem weight_rel {N : ℕ} {K : Fn} (h : Weight K) (i j : Fin N) : Weight fun y : Config N => K (y i - y j) := by fun_prop

theorem pk_rows (len : ℕ → ℕ) (v : ℕ → ℕ → ℝ) : PosKernel fun i j => ∑ k ∈ range (min (len i) (len j)), v i k * v j k := by
  refine ⟨fun i j => by simp only [min_comm, mul_comm], fun n c x => ?_⟩
  --> n : ℕ;  c : Fin n → ℝ;  x : Fin n → ℕ
  --> ⊢ 0 ≤ ∑ i, ∑ j, (c i * ∑ k ∈ range (min (len (x i)) (len (x j))), v (x i) k * v (x j) k) * c j
  have := (PosKernel.sum (s := range (∑ i, len (x i))) fun k _ => posKernel_rank_one fun i => if k < len i then v i k else 0).nonneg n c x
  --> this : 0 ≤ ∑ i, ∑ j, (c i * ∑ a ∈ range (∑ i, len (x i)), (if a < len (x i) then v (x i) a else 0) * if a < len (x j) then v (x j) a else 0) * c j
  refine this.trans_eq (sum_congr rfl fun i _ => sum_congr rfl fun j _ => ?_)
  --> i : Fin n;  x✝¹ : i ∈ univ;  j : Fin n;  x✝ : j ∈ univ
  --> ⊢ (c i * ∑ a ∈ range (∑ i, len (x i)), (if a < len (x i) then v (x i) a else 0) * if a < len (x j) then v (x j) a else 0) * c j = …
  have le := single_le_sum (f := fun i => len (x i)) (fun _ _ => Nat.zero_le _) (mem_univ i)
  --> le : len (x i) ≤ ∑ x_1, len (x x_1)
  simp only [ite_zero_mul_ite_zero, ← sum_filter]
  --> ⊢ (c i * ∑ a ∈ range (∑ i, len (x i)) with a < len (x i) ∧ a < len (x j), v (x i) a * v (x j) a) * c j = …
  congr 3; ext k; simp only [mem_filter, mem_range]; /-> k : ℕ  ⊢ k < ∑ i, len (x i) ∧ k < len (x i) ∧ k < len (x j) ↔ k < min (len (x i)) (len (x j)) -/ omega

theorem pk_kd : PosKernel kd := by
  convert pk_rows (· + 1) kd using 3 with i j
  by_cases h : i = j <;> simp [kd, h]

theorem quad_tri (n : ℕ) (Z : ℕ → ℕ → ℝ) (g : ℝ) (x : ℕ → ℝ) :
    quad n (fun l k => if l < k then Z l k + Z k l else if l = k then Z l k + g else 0) x = quad n Z x + g * ∑ i ∈ range n, x i ^ 2 := by
  have k (A : ℕ → ℕ → ℝ) : 2 * quad n A x = S2 n fun i j => x i * (A i j + A j i) * x j := by
    rw [two_mul]; nth_rw 1 [quad, sum_comm]
    --> ⊢ ∑ y ∈ range n, ∑ x_1 ∈ range n, x x_1 * A x_1 y * x y + quad n A x = …
    simp only [quad, ← sum_add_distrib]; /-> ⊢ ∑ x_1 ∈ range n, ∑ x_2 ∈ range n, (x x_2 * A x_2 x_1 * x x_1 + x x_1 * A x_1 x_2 * x x_2) = … -/ exact S2_congr fun _ _ _ _ => by ring
  rw [mul_sum, ← quad_dg, ← quad_add]
  --> ⊢ … = quad n (fun i j => Z i j + if i = j then g else 0) x
  refine mul_left_cancel₀ two_ne_zero ?_
  --> ⊢ 2 * quad n (fun l k => if l < k then Z l k + Z k l else if l = k then Z l k + g else 0) x = 2 * quad n (fun i j => Z i j + if i = j then g else 0) x
  rw [k, k]; refine S2_congr fun i _ j _ => ?_
  --> i : ℕ;  x✝¹ : i < n;  j : ℕ;  x✝ : j < n
  --> ⊢ x i * ((if i < j then Z i j + Z j i else if i = j then Z i j + g else 0) + if j < i then Z j i + Z i j else if j = i then Z j i + g else 0) * x j = x i * ((Z i j + if i = j then g else 0) + (Z j i + if j = i then g else 0)) * x j
  split_ifs <;> first | omega | ring

theorem rounded {n : ℕ} {Y Z Zd YZ T TY U : ℕ → ℕ → ℝ} {a b : ℝ} (ha : 0 < a) (hb : 0 < b) (hU : ∀ x, 0 ≤ quad n U x)
    (h1 : ∑ l ∈ range n, ∑ k ∈ range n, ((if l < k then Z l k + Z k l else if l = k then Z l k + (a + b / 2) else 0) - Zd l k) ^ 2 ≤ a ^ 2)
    (h2 : ∑ i ∈ range n, ∑ k ∈ range n, (YZ i k - T i k) ^ 2 ≤ b ^ 2)
    (h3 : psd n fun i j => 2 * Y i j - U i j - TY i j - if i = j then b else 0)
    (e1 : ∀ i < n, ∀ k < n, YZ i k = ∑ l ∈ range n, Y i l * Zd l k) (e2 : ∀ i < n, ∀ j < n, TY i j = ∑ k ∈ range n, T i k * Y j k) (v : ℕ → ℝ) :
    ∃ c : ℕ → ℝ, quad n Z v ≤ 2 * ∑ i ∈ range n, c i * v i - quad n U c := by
  refine baz (Y := Y) (half_pos hb) hU (fun x => ?_) v
  --> x : ℕ → ℝ  ⊢ quad n Z (vm n Y x) + b / 2 * ∑ i ∈ range n, x i ^ 2 ≤ 2 * quad n Y x - quad n U x
  have f1 := quad_frob ha h1 (vm n Y x) (vm n Y x)
  --> f1 : 2 * ∑ j ∈ range n, vm n (fun i j => (if i < j then Z i j + Z j i else if i = j then Z i j + (a + b / 2) else 0) - Zd i j) (vm n Y x) j * vm n Y x j ≤ a * (∑ i ∈ range n, vm n Y x i ^ 2 + ∑ i ∈ range n, vm n Y x i ^ 2)
  have f2 := quad_frob hb h2 x (vm n Y x)
  --> f2 : 2 * ∑ j ∈ range n, vm n (fun i j => YZ i j - T i j) x j * vm n Y x j ≤ b * (∑ i ∈ range n, x i ^ 2 + ∑ i ∈ range n, vm n Y x i ^ 2)
  have f3 : 0 ≤ quad n _ x := h3 x
  --> f3 : 0 ≤ quad n (fun i j => 2 * Y i j - U i j - TY i j - if i = j then b else 0) x
  rw [quad_vm, quad_sub, quad_tri] at f1
  --> f1 : 2 * (quad n Z (vm n Y x) + (a + b / 2) * ∑ i ∈ range n, vm n Y x i ^ 2 - quad n Zd (vm n Y x)) ≤ …
  have (k) (hk : k ∈ range n) : vm n (fun i k => YZ i k - T i k) x k = vm n Zd (vm n Y x) k - vm n T x k := by
    rw [← vm_prod]; simp only [vm, ← sum_sub_distrib]
    --> ⊢ ∑ x_1 ∈ range n, x x_1 * (YZ x_1 k - T x_1 k) = ∑ x_1 ∈ range n, (x x_1 * ∑ k_1 ∈ range n, Y x_1 k_1 * Zd k_1 k - x x_1 * T x_1 k)
    exact sum_congr rfl fun i hi => by rw [e1 i (mem_range.1 hi) k (mem_range.1 hk), mul_sub]
  rw [sum_congr rfl fun k hk => by rw [this k hk, sub_mul], sum_sub_distrib, quad_vm] at f2
  --> f2 : 2 * (quad n Zd (vm n Y x) - ∑ x_1 ∈ range n, vm n T x x_1 * vm n Y x x_1) ≤ …
  simp only [quad_sub, quad_mul, quad_dg, ← mul_sum] at f3
  --> f3 : 0 ≤ 2 * quad n Y x - quad n U x - quad n TY x - b * ∑ i ∈ range n, x i ^ 2
  rw [quad_cong e2 fun _ _ => rfl, quad_prod] at f3
  --> f3 : 0 ≤ 2 * quad n Y x - quad n U x - ∑ k ∈ range n, vm n T x k * vm n Y x k - b * ∑ i ∈ range n, x i ^ 2
  linarith

theorem sum_cut {a b : ℕ} {f : ℕ → ℝ} (h : ∀ l < max a b, min a b ≤ l → f l = 0) : ∑ l ∈ range a, f l = ∑ l ∈ range b, f l := by
  rw [sum_subset (range_mono (le_max_left a b)), sum_subset (range_mono (le_max_right a b))] <;>
    intro l h1 h2 <;> rw [mem_range] at h1 h2 <;> exact h l h1 (by omega)
end Eng
end
end

-- Module Wick
section
set_option maxHeartbeats 400000
noncomputable section
namespace Wick
open QM QM.CI Finset Eng

def d (p : ℕ) : Module.End ℝ CI.Vec := if p < 19 then cre p else ann p
def e (p : ℕ) : Module.End ℝ CI.Vec := if p < 19 then ann p else cre p
def Φ : CI.Vec := basis (range 19)

theorem de (p q : ℕ) (v) : d p (e q v) = kd p q • v - e q (d p v) := by
  unfold d e kd
  --> ⊢ (if p < 19 then cre p else ann p) ((if q < 19 then ann q else cre q) v) = (if p = q then 1 else 0) • v - (if q < 19 then ann q else cre q) ((if p < 19 then cre p else ann p) v)
  by_cases a : p < 19 <;> by_cases b : q < 19 <;> simp only [a, b, if_true, if_false]
  --> a : p < 19;  b : q < 19  ⊢ (cre p) ((ann q) v) = (if p = q then 1 else 0) • v - (ann q) ((cre p) v)
  · rw [ann_cre]; /-> ⊢ (cre p) ((ann q) v) = (if p = q then 1 else 0) • v - ((if q = p then v else 0) - (cre p) ((ann q) v)) -/ simp [eq_comm]
  --> a : p < 19;  b : ¬q < 19  ⊢ (cre p) ((cre q) v) = (if p = q then 1 else 0) • v - (cre q) ((cre p) v)
  · rw [cre_cre, if_neg (by omega)]; /-> ⊢ -(cre q) ((cre p) v) = 0 • v - (cre q) ((cre p) v) -/ simp
  --> a : ¬p < 19;  b : q < 19  ⊢ (ann p) ((ann q) v) = (if p = q then 1 else 0) • v - (ann q) ((ann p) v)
  · rw [ann_ann, if_neg (by omega)]; /-> ⊢ -(ann q) ((ann p) v) = 0 • v - (ann q) ((ann p) v) -/ simp
  --> a : ¬p < 19;  b : ¬q < 19  ⊢ (ann p) ((cre q) v) = (if p = q then 1 else 0) • v - (cre q) ((ann p) v)
  · rw [ann_cre]; /-> ⊢ (if p = q then v else 0) - (cre q) ((ann p) v) = (if p = q then 1 else 0) • v - (cre q) ((ann p) v) -/ simp

theorem dΦ (p : ℕ) : d p Φ = 0 := by
  unfold d Φ; /-> ⊢ (if p < 19 then cre p else ann p) (basis (range 19)) = 0 -/ split_ifs with h <;> simp [cre_basis, ann_basis, h]

variable {M : ℕ}
theorem adj {p : ℕ} (hp : p < M) (u v) : dot M (e p u) v = dot M u (d p v) := by
  unfold d e; split_ifs
  --> h✝ : p < 19  ⊢ ((dot M) ((ann p) u)) v = ((dot M) u) ((cre p) v)
  · rw [dot_comm, ← dot_cre hp, dot_comm]
  --> h✝ : ¬p < 19  ⊢ ((dot M) ((cre p) u)) v = ((dot M) u) ((ann p) v)
  · exact dot_cre hp u v
theorem adj' {p : ℕ} (hp : p < M) (u v) : dot M u (e p v) = dot M (d p u) v := by rw [dot_comm, adj hp, dot_comm]
theorem ee {p q : ℕ} (hp : p < M) (hq : q < M) (u v) : dot M (e p u) (e q v) = kd p q * dot M u v - dot M (d q u) (d p v) := by
  rw [adj hp, de, map_sub, map_smul, adj' hq]; /-> ⊢ kd p q • ((dot M) u) v - ((dot M) ((d q) u)) ((d p) v) = … -/ rfl

def C (M : ℕ) (w : ℕ → CI.Vec) : CI.Vec := ∑ p ∈ range M, e p (w p)

theorem dC {q : ℕ} (hq : q < M) (w) : d q (C M w) = w q - C M fun p => d q (w p) := by
  simp [C, de, kd, hq]
theorem C_smul (c : ℝ) (w : ℕ → CI.Vec) : (C M fun p => c • w p) = c • C M w := by simp only [C, map_smul, smul_sum]
theorem C_neg (w : ℕ → CI.Vec) : (C M fun p => -w p) = -C M w := by simp only [C, map_neg, sum_neg_distrib]
theorem dotC (w v) : dot M (C M w) v = ∑ p ∈ range M, dot M (w p) (d p v) := by
  rw [dot_comm, C, map_sum]; /-> ⊢ ∑ x ∈ range M, ((dot M) v) ((e x) (w x)) = ∑ p ∈ range M, ((dot M) (w p)) ((d p) v) -/ exact sum_congr rfl fun p hp => by rw [adj' (mem_range.1 hp), dot_comm]

def V1 (M : ℕ) (T : ℕ → ℝ) := C M fun p => T p • Φ
def V2 (M : ℕ) (T : ℕ → ℕ → ℝ) := (1 / 2 : ℝ) • C M fun p => V1 M (T p)
def V3 (M : ℕ) (T : ℕ → ℕ → ℕ → ℝ) := (1 / 3 : ℝ) • C M fun p => V2 M (T p)
def V4 (M : ℕ) (T : ℕ → ℕ → ℕ → ℕ → ℝ) := (1 / 4 : ℝ) • C M fun p => V3 M (T p)

theorem V1_neg {T T' : ℕ → ℝ} (h : ∀ p, T p = -T' p) : V1 M T = -V1 M T' := by simp only [V1, h, neg_smul, C_neg]
theorem V2_neg {T T' : ℕ → ℕ → ℝ} (h : ∀ p q, T p q = -T' p q) : V2 M T = -V2 M T' := by
  simp only [V2, fun p => V1_neg (M := M) (h p), C_neg, smul_neg]
theorem V3_neg {T T' : ℕ → ℕ → ℕ → ℝ} (h : ∀ p q r, T p q r = -T' p q r) : V3 M T = -V3 M T' := by
  simp only [V3, fun p => V2_neg (M := M) (h p), C_neg, smul_neg]

structure Anti (T : ℕ → ℕ → ℕ → ℕ → ℝ) : Prop where
  a : ∀ p q r s, T p q r s = -T q p r s
  b : ∀ p q r s, T p q r s = -T p r q s
  c : ∀ p q r s, T p q r s = -T p q s r

theorem d1 {q : ℕ} (hq : q < M) (T) : d q (V1 M T) = T q • Φ := by rw [V1, dC hq]; /-> ⊢ (T q • Φ - C M fun p => (d q) (T p • Φ)) = T q • Φ -/ simp [dΦ, C]

def Ψ (M : ℕ) (c : ℝ) (T : ℕ → ℕ → ℕ → ℕ → ℝ) := c • Φ + V4 M T
def G2 (M : ℕ) (T : ℕ → ℕ → ℕ → ℕ → ℝ) (p q r s : ℕ) : ℝ := (∑ u ∈ range M, ∑ v ∈ range M, T p q u v * T r s u v) / 2

variable {T : ℕ → ℕ → ℕ → ℕ → ℝ} (A : Anti T)
include A
theorem d2 {q : ℕ} (hq : q < M) (a b) : d q (V2 M (T a b)) = V1 M (T a b q) := by
  rw [V2, map_smul, dC hq]; simp only [d1 hq]
  --> ⊢ (1 / 2) • (V1 M (T a b q) - C M fun p => T a b p q • Φ) = V1 M (T a b q)
  rw [← V1, V1_neg fun p => A.c a b p q]; /-> ⊢ (1 / 2) • (V1 M (T a b q) - -V1 M (T a b q)) = V1 M (T a b q) -/ module
theorem d3 {q : ℕ} (hq : q < M) (a) : d q (V3 M (T a)) = V2 M (T a q) := by
  rw [V3, map_smul, dC hq]; simp only [d2 A hq]
  --> ⊢ (1 / 3) • (V2 M (T a q) - C M fun p => V1 M (T a p q)) = V2 M (T a q)
  rw [funext fun p => V1_neg (M := M) (A.b a p q), C_neg, V2]; /-> ⊢ (1 / 3) • (((1 / 2) • C M fun p => V1 M (T a q p)) - -C M fun p => V1 M (T a q p)) = (1 / 2) • C M fun p => V1 M (T a q p) -/ module
theorem d4 {q : ℕ} (hq : q < M) (c) : d q (Ψ M c T) = V3 M (T q) := by
  rw [Ψ, V4, map_add, map_smul, map_smul, dΦ, dC hq]; simp only [d3 A hq]
  --> ⊢ c • 0 + (1 / 4) • (V3 M (T q) - C M fun p => V2 M (T p q)) = V3 M (T q)
  rw [funext fun p => V2_neg (M := M) (A.a p q), C_neg, V3]; /-> ⊢ c • 0 + (1 / 4) • (((1 / 3) • C M fun p => V2 M (T q p)) - -C M fun p => V2 M (T q p)) = (1 / 3) • C M fun p => V2 M (T q p) -/ module

/-- All the inner products that the energy needs. -/
structure Mom (M : ℕ) (w : CI.Vec) (g0 : ℝ) (g1 : ℕ → ℕ → ℝ) (g2 t : ℕ → ℕ → ℕ → ℕ → ℝ) : Prop where
  m00 : dot M w w = g0
  m11 : ∀ {p q}, p < M → q < M → dot M (d p w) (d q w) = g1 p q
  m22 : ∀ {p q r s}, p < M → q < M → r < M → s < M → dot M (d q (d p w)) (d s (d r w)) = g2 p q r s
  m20 : ∀ {p q}, p < M → q < M → dot M (d q (d p w)) w = 0
  m31 : ∀ {p q r s}, p < M → q < M → r < M → s < M → dot M (d r (d q (d p w))) (d s w) = 0
  m40 : ∀ {p q r s}, p < M → q < M → r < M → s < M → dot M (d s (d r (d q (d p w)))) w = t p q r s

theorem mom (hM : 19 ≤ M) (c : ℝ) {g2 t : ℕ → ℕ → ℕ → ℕ → ℝ}
    (h : ∀ p < M, ∀ q < M, ∀ r < M, ∀ s < M, g2 p q r s = G2 M T p q r s ∧ t p q r s = c * T p q r s) :
    Mom M (Ψ M c T) (c ^ 2 + (∑ p ∈ range M, (∑ r ∈ range M, g2 p r p r) / 3) / 4) (fun p q => (∑ r ∈ range M, g2 p r q r) / 3) g2 t := by
  have sm (c : ℝ) (u v) : dot M (c • u) v = c * dot M u v := by simp
  have o : dot M Φ Φ = 1 := by rw [Φ, dot_basis (range_mono hM)]; /-> ⊢ basis (range 19) (range 19) = 1 -/ simp [basis]
  have z (w) : dot M Φ (C M w) = 0 := by rw [dot_comm, dotC]; /-> ⊢ ∑ p ∈ range M, ((dot M) (w p)) ((d p) Φ) = 0 -/ simp [dΦ]
  have zΨ : dot M Φ (Ψ M c T) = c := by simp [Ψ, V4, z, o]
  have z13 (S) (p) : dot M (V1 M S) (V3 M (T p)) = 0 := by
    rw [V1, dotC]; /-> ⊢ ∑ p_1 ∈ range M, ((dot M) (S p_1 • Φ)) ((d p_1) (V3 M (T p))) = 0 -/ exact sum_eq_zero fun q hq => by rw [d3 A (mem_range.1 hq)]; /-> q : ℕ;  hq : q ∈ range M  ⊢ ((dot M) (S q • Φ)) (V2 M (T p q)) = 0 -/ simp [V2, z]
  have v22 {p q r s} (hp : p < M) (hq : q < M) (hr : r < M) (hs : s < M) : dot M (V2 M (T p q)) (V2 M (T r s)) = g2 p q r s := by
    rw [(h p hp q hq r hr s hs).1, V2, sm, dotC, G2, one_div_mul_eq_div]
    --> ⊢ (∑ p_1 ∈ range M, ((dot M) (V1 M (T p q p_1))) ((d p_1) (V2 M (T r s)))) / 2 = (∑ u ∈ range M, ∑ v ∈ range M, T p q u v * T r s u v) / 2
    refine congrArg (· / 2) (sum_congr rfl fun u hu => ?_)
    --> u : ℕ;  hu : u ∈ range M
    --> ⊢ ((dot M) (V1 M (T p q u))) ((d u) (V2 M (T r s))) = ∑ v ∈ range M, T p q u v * T r s u v
    rw [d2 A (mem_range.1 hu), V1, dotC]
    --> ⊢ ∑ p_1 ∈ range M, ((dot M) (T p q u p_1 • Φ)) ((d p_1) (V1 M (T r s u))) = ∑ v ∈ range M, T p q u v * T r s u v
    exact sum_congr rfl fun v hv => by rw [d1 (mem_range.1 hv), sm, map_smul, o]; /-> v : ℕ;  hv : v ∈ range M  ⊢ T p q u v * T r s u v • 1 = T p q u v * T r s u v -/ simp
  have v33 {p q} (hp : p < M) (hq : q < M) : dot M (V3 M (T p)) (V3 M (T q)) = (∑ r ∈ range M, g2 p r q r) / 3 := by
    rw [V3, sm, dotC, one_div_mul_eq_div]
    --> ⊢ (∑ p_1 ∈ range M, ((dot M) (V2 M (T p p_1))) ((d p_1) (V3 M (T q)))) / 3 = (∑ r ∈ range M, g2 p r q r) / 3
    exact congrArg (· / 3) (sum_congr rfl fun u hu => by rw [d3 A (mem_range.1 hu), v22 hp (mem_range.1 hu) hq (mem_range.1 hu)])
  refine ⟨?_, fun hp hq => ?_, fun hp hq hr hs => ?_, fun hp hq => ?_, fun hp hq hr hs => ?_, fun hp hq hr hs => ?_⟩
  --> ⊢ ((dot M) (Ψ M c T)) (Ψ M c T) = c ^ 2 + (∑ p ∈ range M, (∑ r ∈ range M, g2 p r p r) / 3) / 4
  · nth_rw 1 [Ψ]
    --> ⊢ ((dot M) (c • Φ + V4 M T)) (Ψ M c T) = c ^ 2 + (∑ p ∈ range M, (∑ r ∈ range M, g2 p r p r) / 3) / 4
    rw [map_add, LinearMap.add_apply, sm, zΨ, V4, sm, dotC, sum_congr rfl fun p hp => by rw [d4 A (mem_range.1 hp), v33 (mem_range.1 hp) (mem_range.1 hp)]]
    --> ⊢ c * c + 1 / 4 * ∑ p ∈ range M, (∑ r ∈ range M, g2 p r p r) / 3 = …
    ring
  --> hp : p✝ < M;  hq : q✝ < M
  --> ⊢ ((dot M) ((d p✝) (Ψ M c T))) ((d q✝) (Ψ M c T)) = (∑ r ∈ range M, g2 p✝ r q✝ r) / 3
  · rw [d4 A hp, d4 A hq, v33 hp hq]
  --> hp : p✝ < M;  hq : q✝ < M;  hr : r✝ < M;  hs : s✝ < M
  --> ⊢ ((dot M) ((d q✝) ((d p✝) (Ψ M c T)))) ((d s✝) ((d r✝) (Ψ M c T))) = g2 p✝ q✝ r✝ s✝
  · rw [d4 A hp, d4 A hr, d3 A hq, d3 A hs, v22 hp hq hr hs]
  --> hp : p✝ < M;  hq : q✝ < M  ⊢ ((dot M) ((d q✝) ((d p✝) (Ψ M c T)))) (Ψ M c T) = 0
  · rw [d4 A hp, d3 A hq, V2, sm, dotC, sum_eq_zero fun u hu => by rw [d4 A (mem_range.1 hu), z13], mul_zero]
  --> hp : p✝ < M;  hq : q✝ < M;  hr : r✝ < M;  hs : s✝ < M
  --> ⊢ ((dot M) ((d r✝) ((d q✝) ((d p✝) (Ψ M c T))))) ((d s✝) (Ψ M c T)) = 0
  · rw [d4 A hp, d4 A hs, d3 A hq, d2 A hr, z13]
  --> hp : p✝ < M;  hq : q✝ < M;  hr : r✝ < M;  hs : s✝ < M
  --> ⊢ ((dot M) ((d s✝) ((d r✝) ((d q✝) ((d p✝) (Ψ M c T)))))) (Ψ M c T) = t p✝ q✝ r✝ s✝
  · rw [d4 A hp, d3 A hq, d2 A hr, d1 hs, sm, zΨ, (h _ hp _ hq _ hr _ hs).2, mul_comm]

omit A
theorem ann_eq (p : ℕ) : ann p = if p < 19 then e p else d p := by unfold d e; /-> ⊢ ann p = if p < 19 then if p < 19 then ann p else cre p else if p < 19 then cre p else ann p -/ split_ifs <;> rfl

variable {w : CI.Vec} {g0 : ℝ} {g1 : ℕ → ℕ → ℝ} {g2 t : ℕ → ℕ → ℕ → ℕ → ℝ} {p q r s : ℕ}

theorem Mom.one (m : Mom M w g0 g1 g2 t) (hp : p < M) (hq : q < M) : dot M (ann p w) (ann q w) =
    if p < 19 then (if q < 19 then kd p q * g0 - g1 q p else 0) else if q < 19 then 0 else g1 p q := by
  simp only [ann_eq]; split_ifs
  --> h✝¹ : p < 19;  h✝ : q < 19  ⊢ ((dot M) ((e p) w)) ((e q) w) = kd p q * g0 - g1 q p
  · rw [ee hp hq, m.m00, m.m11 hq hp]
  --> h✝¹ : p < 19;  h✝ : ¬q < 19  ⊢ ((dot M) ((e p) w)) ((d q) w) = 0
  · rw [adj hp, dot_comm, m.m20 hq hp]
  --> h✝¹ : ¬p < 19;  h✝ : q < 19  ⊢ ((dot M) ((d p) w)) ((e q) w) = 0
  · rw [adj' hq, m.m20 hp hq]
  --> h✝¹ : ¬p < 19;  h✝ : ¬q < 19  ⊢ ((dot M) ((d p) w)) ((d q) w) = g1 p q
  · exact m.m11 hp hq

theorem Mom.two (m : Mom M w g0 g1 g2 t) (hp : p < M) (hq : q < M) (hr : r < M) (hs : s < M) :
    dot M (ann r (ann p w)) (ann s (ann q w)) =
    if p < 19 then (if r < 19 then (if q < 19 then (if s < 19 then
      (kd r s * kd p q - kd r q * kd s p) * g0 - kd r s * g1 q p - kd p q * g1 s r + kd r q * g1 s p + kd s p * g1 q r + g2 s q r p else 0)
      else (if s < 19 then 0 else t q s r p))
      else (if q < 19 then (if s < 19 then 0 else kd p q * g1 r s - g2 r q s p) else (if s < 19 then -(kd p s * g1 r q - g2 r s q p) else 0)))
    else (if r < 19 then (if q < 19 then (if s < 19 then 0 else -(kd r q * g1 p s - g2 p q s r)) else (if s < 19 then kd r s * g1 p q - g2 p s q r else 0))
      else (if q < 19 then (if s < 19 then t p r s q else 0) else (if s < 19 then 0 else g2 p r q s))) := by
  have sw {a i : ℕ} (ha : ¬a < 19) (hi : i < 19) (v) : d a (e i v) = -e i (d a v) := by
    rw [de, kd, if_neg (by omega)]; /-> ⊢ 0 • v - (e i) ((d a) v) = -(e i) ((d a) v) -/ simp
  have z1 {i j k a : ℕ} (hi : i < M) (hj : j < M) (hk : k < M) (ha : a < M) : dot M (e i (e j w)) (e k (d a w)) = 0 := by
    rw [ee hi hk, adj hj, de, dot_comm w, dot_comm (_ - _), map_sub, map_smul, adj' hj, m.m20 ha hj, m.m20 ha hi, m.m31 ha hi hj hk]; /-> ⊢ kd i k * 0 - (kd k j • 0 - 0) = 0 -/ simp
  have z2 {i a b c : ℕ} (hi : i < M) (ha : a < M) (hb : b < M) (hc : c < M) : dot M (e i (d a w)) (d b (d c w)) = 0 := by
    rw [adj hi, dot_comm, m.m31 hc hb hi ha]
  have x {i a j b : ℕ} (hi : i < M) (ha : a < M) (hj : j < M) (hb : b < M) : dot M (e i (d a w)) (e j (d b w)) = kd i j * g1 a b - g2 a j b i := by
    rw [ee hi hj, m.m11 ha hb, m.m22 ha hj hb hi]
  have z1' {i j k a : ℕ} (hi : i < M) (hj : j < M) (hk : k < M) (ha : a < M) := (dot_comm _ _).trans (z1 hi hj hk ha)
  --> z1' : ∀ {i j k a : ℕ}, i < M → j < M → k < M → a < M → ((dot M) ((e k) ((d a) w))) ((e i) ((e j) w)) = 0
  have z2' {i j k a : ℕ} (hi : i < M) (hj : j < M) (hk : k < M) (ha : a < M) := (dot_comm _ _).trans (z2 hi hj hk ha)
  --> z2' : ∀ {i j k a : ℕ}, i < M → j < M → k < M → a < M → ((dot M) ((d k) ((d a) w))) ((e i) ((d j) w)) = 0
  simp only [ann_eq]
  --> ⊢ ((dot M) ((if r < 19 then e r else d r) ((if p < 19 then e p else d p) w))) ((if s < 19 then e s else d s) ((if q < 19 then e q else d q) w)) = …
  by_cases a : p < 19 <;> by_cases b : r < 19 <;> by_cases c : q < 19 <;> by_cases f : s < 19 <;> simp only [a, b, c, f, if_true, if_false]
  --> a : p < 19;  b : r < 19;  c : q < 19;  f : s < 19
  --> ⊢ ((dot M) ((e r) ((e p) w))) ((e s) ((e q) w)) = …
  · rw [ee hr hs, ee hp hq, de, de]
    --> ⊢ kd r s * (kd p q * ((dot M) w) w - ((dot M) ((d q) w)) ((d p) w)) - ((dot M) (kd s p • w - (e p) ((d s) w))) (kd r q • w - (e q) ((d r) w)) = …
    simp only [map_sub, map_smul, LinearMap.sub_apply, LinearMap.smul_apply, smul_eq_mul, ee hp hq]
    --> ⊢ … - (kd r q * (kd s p * ((dot M) w) w - ((dot M) ((e p) ((d s) w))) w) - (kd s p * ((dot M) w) ((e q) ((d r) w)) - (kd p q * ((dot M) ((d s) w)) ((d r) w) - ((dot M) ((d q) ((d s) w))) ((d p) ((d r) w))))) = …
    rw [adj hp, adj' hq, m.m00, m.m11 hq hp, m.m11 hs hp, m.m11 hq hr, m.m11 hs hr, m.m22 hs hq hr hp]; /-> ⊢ kd r s * (kd p q * g0 - g1 q p) - (kd r q * (kd s p * g0 - g1 s p) - (kd s p * g1 q r - (kd p q * g1 s r - g2 s q r p))) = … -/ ring
  --> a : p < 19;  b : r < 19;  c : q < 19;  f : ¬s < 19
  --> ⊢ ((dot M) ((e r) ((e p) w))) ((d s) ((e q) w)) = 0
  all_goals first
    | exact (by simp (disch := assumption) only [sw, map_neg, LinearMap.neg_apply, z1, z2, z1', z2', x, neg_zero, neg_neg, m.m22]; done)
    | (rw [adj hr, adj hp, dot_comm, m.m40 hq hs hr hp])
    | (rw [adj' hs, adj' hq, m.m40 hp hr hs hq])

def ch (s p : ℕ) : ℕ := if p % 2 ≠ s then 1 else if p < 19 then 0 else 2

def Sec (M k a b : ℕ) (v : CI.Vec) : Prop := ∀ A, v A ≠ 0 → A ⊆ range M ∧ #{p ∈ A | p % 2 = 0} + k = a ∧ #{p ∈ A | p % 2 = 1} + k = b

theorem Sec.step {k a b : ℕ} {v : CI.Vec} (h : Sec M k a b v) (hp : p < M) : Sec M (k + 1) (a + ch 0 p) (b + ch 1 p) (e p v) := by
  intro A hA
  --> A : Finset ℕ;  hA : (e p) v A ≠ 0
  --> ⊢ A ⊆ range M ∧ #({p ∈ A | p % 2 = 0}) + (k + 1) = a + ch 0 p ∧ #({p ∈ A | p % 2 = 1}) + (k + 1) = b + ch 1 p
  unfold e at hA
  --> hA : (if p < 19 then ann p else cre p) v A ≠ 0
  simp only [card_filter, ch]
  --> ⊢ A ⊆ range M ∧ ((∑ i ∈ A, if i % 2 = 0 then 1 else 0) + (k + 1) = a + if p % 2 ≠ 0 then 1 else if p < 19 then 0 else 2) ∧ (∑ i ∈ A, if i % 2 = 1 then 1 else 0) + (k + 1) = b + if p % 2 ≠ 1 then 1 else if p < 19 then 0 else 2
  split_ifs at hA with o
  --> o : p < 19;  hA : (ann p) v A ≠ 0
  · rw [ann_apply] at hA; split_ifs at hA with m; /-> m : p ∈ A;  hA : 0 ≠ 0 -/ · exact absurd rfl hA
    --> m : p ∉ A;  hA : phase p A * v (insert p A) ≠ 0
    obtain ⟨x, y, z⟩ := h _ (right_ne_zero_of_mul hA)
    --> x : insert p A ⊆ range M;  y : #({p ∈ insert p A | p % 2 = 0}) + k = a
    --> z : #({p ∈ insert p A | p % 2 = 1}) + k = b
    rw [card_filter, sum_insert m] at y z
    --> y : ((if p % 2 = 0 then 1 else 0) + ∑ x ∈ A, if x % 2 = 0 then 1 else 0) + k = a
    --> z : ((if p % 2 = 1 then 1 else 0) + ∑ x ∈ A, if x % 2 = 1 then 1 else 0) + k = b
    refine ⟨(subset_insert _ _).trans x, ?_⟩
    --> ⊢ ((∑ i ∈ A, if i % 2 = 0 then 1 else 0) + (k + 1) = a + if p % 2 ≠ 0 then 1 else if p < 19 then 0 else 2) ∧ (∑ i ∈ A, if i % 2 = 1 then 1 else 0) + (k + 1) = b + if p % 2 ≠ 1 then 1 else if p < 19 then 0 else 2
    split_ifs at y z ⊢ <;> omega
  --> o : ¬p < 19;  hA : (cre p) v A ≠ 0
  · rw [cre_apply] at hA; split_ifs at hA with m; swap; /-> m : p ∉ A;  hA : 0 ≠ 0 -/ · exact absurd rfl hA
    --> m : p ∈ A;  hA : phase p A * v (A.erase p) ≠ 0
    obtain ⟨x, y, z⟩ := h _ (right_ne_zero_of_mul hA)
    --> x : A.erase p ⊆ range M;  y : #({p ∈ A.erase p | p % 2 = 0}) + k = a
    --> z : #({p ∈ A.erase p | p % 2 = 1}) + k = b
    rw [card_filter] at y z
    --> y : (∑ i ∈ A.erase p, if i % 2 = 0 then 1 else 0) + k = a
    --> z : (∑ i ∈ A.erase p, if i % 2 = 1 then 1 else 0) + k = b
    rw [← add_sum_erase _ _ m, ← add_sum_erase _ _ m]
    --> ⊢ A ⊆ range M ∧ (((if p % 2 = 0 then 1 else 0) + ∑ x ∈ A.erase p, if x % 2 = 0 then 1 else 0) + (k + 1) = …) ∧ ((if p % 2 = 1 then 1 else 0) + ∑ x ∈ A.erase p, if x % 2 = 1 then 1 else 0) + (k + 1) = …
    refine ⟨insert_erase m ▸ insert_subset (mem_range.2 hp) x, ?_⟩
    --> ⊢ (((if p % 2 = 0 then 1 else 0) + ∑ x ∈ A.erase p, if x % 2 = 0 then 1 else 0) + (k + 1) = a + if p % 2 ≠ 0 then 1 else if p < 19 then 0 else 2) ∧ ((if p % 2 = 1 then 1 else 0) + ∑ x ∈ A.erase p, if x % 2 = 1 then 1 else 0) + (k + 1) = b + if p % 2 ≠ 1 then 1 else if p < 19 then 0 else 2
    split_ifs <;> omega

theorem Sec.mem {k a b : ℕ} {v : CI.Vec} (h : Sec M k a b v) (ha : a = 10 + k) (hb : b = 9 + k) : v ∈ sector M (· % 2) 10 9 := by
  refine mem_sector.2 fun A hA => ?_
  --> A : Finset ℕ;  hA : v A ≠ 0
  --> ⊢ A ⊆ range M ∧ #A = 10 + 9 ∧ #({p ∈ A | p % 2 = 0}) = 10 ∧ #({p ∈ A | p % 2 = 1}) = 9
  obtain ⟨x, y, z⟩ := h A hA
  --> x : A ⊆ range M;  y : #({p ∈ A | p % 2 = 0}) + k = a;  z : #({p ∈ A | p % 2 = 1}) + k = b
  have := card_filter_add_card_filter_not (s := A) (· % 2 = 0)
  --> this : #({x ∈ A | x % 2 = 0}) + #({a ∈ A | ¬a % 2 = 0}) = #A
  simp only [Nat.mod_two_not_eq_zero] at this
  --> this : #({x ∈ A | x % 2 = 0}) + #({x ∈ A | x % 2 = 1}) = #A
  exact ⟨x, by omega, by omega, by omega⟩

theorem Ψ_mem (hM : 19 ≤ M) (c : ℝ) (h : ∀ p q r s, T p q r s ≠ 0 → ch 0 p + ch 0 q + ch 0 r + ch 0 s = 4 ∧ ch 1 p + ch 1 q + ch 1 r + ch 1 s = 4) :
    Ψ M c T ∈ sector M (· % 2) 10 9 := by
  have s0 : Sec M 0 10 9 Φ := fun A hA => by
    --> A : Finset ℕ;  hA : Φ A ≠ 0
    --> ⊢ A ⊆ range M ∧ #({p ∈ A | p % 2 = 0}) + 0 = 10 ∧ #({p ∈ A | p % 2 = 1}) + 0 = 9
    obtain rfl : A = range 19 := by by_contra n; /-> n : ¬A = range 19  ⊢ False -/ simp [Φ, basis, n] at hA
    --> ⊢ range 19 ⊆ range M ∧ #({p ∈ range 19 | p % 2 = 0}) + 0 = 10 ∧ #({p ∈ range 19 | p % 2 = 1}) + 0 = 9
    exact ⟨range_mono hM, by decide, by decide⟩
  simp only [Ψ, V4, V3, V2, V1, C, map_smul, map_sum]
  --> ⊢ c • Φ + (1 / 4) • ∑ x ∈ range M, (1 / 3) • ∑ x_1 ∈ range M, (1 / 2) • ∑ x_2 ∈ range M, ∑ x_3 ∈ range M, T x x_1 x_2 x_3 • (e x) ((e x_1) ((e x_2) ((e x_3) Φ))) ∈ sector M (fun x => x % 2) 10 9
  refine add_mem (Submodule.smul_mem _ _ (s0.mem rfl rfl)) (Submodule.smul_mem _ _ (sum_mem fun p hp => Submodule.smul_mem _ _
    (sum_mem fun q hq => Submodule.smul_mem _ _ (sum_mem fun r hr => sum_mem fun s hs => ?_))))
  --> p : ℕ;  hp : p ∈ range M;  q : ℕ;  hq : q ∈ range M;  r : ℕ;  hr : r ∈ range M;  s : ℕ
  --> hs : s ∈ range M  ⊢ T p q r s • (e p) ((e q) ((e r) ((e s) Φ))) ∈ sector M (fun x => x % 2) 10 9
  by_cases z : T p q r s = 0
  --> z : T p q r s = 0
  · simp [z]
  --> z : ¬T p q r s = 0
  have := h p q r s z
  --> this : ch 0 p + ch 0 q + ch 0 r + ch 0 s = 4 ∧ ch 1 p + ch 1 q + ch 1 r + ch 1 s = 4
  exact Submodule.smul_mem _ _ (((((s0.step (mem_range.1 hs)).step (mem_range.1 hr)).step (mem_range.1 hq)).step (mem_range.1 hp)).mem (by omega) (by omega))
end Wick
end
end

-- Module Up
def Up.Facts : Prop :=
  (∀ «m» : ℕ, «m» < (2 : ℕ) → (((19 : ℕ) ≤ (Numerics.«tM» «m»)) ∧ ((∀ «p» : ℕ, «p» < (Numerics.«tM» «m») → (∀ «q» : ℕ, «q» < (Numerics.«tM» «m») → (((Numerics.«tbk» «m» «p» «q») < (Numerics.«tK» «m»)) ∧ (((Numerics.«tpl» «m» «p» «q») < (Numerics.«tN» «m» (Numerics.«tbk» «m» … (the rest restates the numerics in Lean)
section
set_option maxHeartbeats 400000
noncomputable section
namespace Eng
open QM Finset Real Numerics

def tT (m p q u v : ℕ) : ℝ := if p < tM m ∧ q < tM m ∧ u < tM m ∧ v < tM m then (tD m p q u v : ℝ) - 32768 else 0

variable (P : Pipe.Facts) (H : Up.Facts) {m : ℕ} (hm : m < 2)
include P H hm

theorem tT_ok {p q u v : ℕ} (h : tT m p q u v ≠ 0) : tT m p q u v = -tT m q p u v ∧ tT m p q u v = -tT m p u q v ∧
    tT m p q u v = -tT m p q v u ∧ tch 0 p + tch 0 q + tch 0 u + tch 0 v = 4 ∧ tch 1 p + tch 1 q + tch 1 u + tch 1 v = 4 := by
  obtain ⟨hp, hq, hu, hv⟩ : p < tM m ∧ q < tM m ∧ u < tM m ∧ v < tM m := by by_contra n; /-> n : ¬(p < tM m ∧ q < tM m ∧ u < tM m ∧ v < tM m)  ⊢ False -/ exact h (if_neg n)
  simp only [tT, hp, hq, hu, hv, and_self, if_true] at h ⊢
  --> h : ↑(tD m p q u v) - 32768 ≠ 0
  --> ⊢ ↑(tD m p q u v) - 32768 = -(↑(tD m q p u v) - 32768) ∧ ↑(tD m p q u v) - 32768 = -(↑(tD m p u q v) - 32768) ∧ ↑(tD m p q u v) - 32768 = -(↑(tD m p q v u) - 32768) ∧ …
  have b : tbk m u v = trb m p q := by by_contra n; rw [tD, if_neg n] at h; /-> h : ↑32768 - 32768 ≠ 0;  n : ¬tbk m u v = trb m p q  ⊢ False -/ norm_num at h
  obtain ⟨-, a1, a2, a3⟩ := (H.1 m hm).2.1 u hu v hv
  --> a1 : tpl m u v < tN m (tbk m u v);  a2 : tP m (tbk m u v) (tpl m u v) = u
  --> a3 : tQ m (tbk m u v) (tpl m u v) = v
  rw [b] at a1 a2 a3
  --> a1 : tpl m u v < tN m (trb m p q);  a2 : tP m (trb m p q) (tpl m u v) = u
  --> a3 : tQ m (trb m p q) (tpl m u v) = v
  have := (H.2.1 m hm p hp q hq).2 (tpl m u v) (by omega)
  --> this : if tpl m u v < tN m (trb m p q) then tok m p q (tP m (trb m p q) (tpl m u v)) (tQ m (trb m p q) (tpl m u v)) = 1 else tdg m p q (tpl m u v) = 32768
  rw [if_pos a1, a2, a3, tok, ite_eq_left_iff] at this
  --> this : ¬(tD m p q u v + tD m q p u v = 65536 ∧ tD m p q u v + tD m p u q v = 65536 ∧ tD m p q u v + tD m p q v u = 65536 ∧ tch 0 p + tch 0 q + tch 0 u + tch 0 v = 4 ∧ tch 1 p + tch 1 q + tch 1 u + tch 1 v = 4) → 0 = 1
  obtain ⟨x, y, z, c⟩ := not_not.1 fun n => zero_ne_one (this n)
  --> x : tD m p q u v + tD m q p u v = 65536;  y : tD m p q u v + tD m p u q v = 65536
  --> z : tD m p q u v + tD m p q v u = 65536
  --> c : tch 0 p + tch 0 q + tch 0 u + tch 0 v = 4 ∧ tch 1 p + tch 1 q + tch 1 u + tch 1 v = 4
  have k {a b : ℕ} (h : a + b = 65536) : (a : ℝ) - 32768 = -(b - 32768) := by
    have : (a : ℝ) + b = 65536 := by exact_mod_cast h
    linarith
  exact ⟨k x, k y, k z, c⟩

theorem tT_anti : Wick.Anti (tT m) := by
  have k {a b : ℝ} (h1 : a ≠ 0 → a = -b) (h2 : b ≠ 0 → b = -a) : a = -b := by grind
  exact ⟨fun _ _ _ _ => k (fun h => (tT_ok P H hm h).1) fun h => (tT_ok P H hm h).1,
    fun _ _ _ _ => k (fun h => (tT_ok P H hm h).2.1) fun h => (tT_ok P H hm h).2.1,
    fun _ _ _ _ => k (fun h => (tT_ok P H hm h).2.2.1) fun h => (tT_ok P H hm h).2.2.1⟩

theorem tG2_eq {p q r s : ℕ} (hp : p < tM m) (hq : q < tM m) (hr : r < tM m) (hs : s < tM m) :
    tG2 m p q r s = Wick.G2 (tM m) (tT m) p q r s := by
  have B : Blocks (tM m) (tK m) (tN m) (tbk m) (tpl m) (tP m) (tQ m) := ⟨(H.1 m hm).2.1, (H.1 m hm).2.2⟩
  obtain ⟨lt, pad⟩ := H.2.1 m hm p hp q hq
  --> lt : trb m p q < tK m
  --> pad : ∀ k < 4 * (tN m (trb m p q) / 4 + 1), if k < tN m (trb m p q) then tok m p q (tP m (trb m p q) k) (tQ m (trb m p q) k) = 1 else tdg m p q k = 32768
  have e {p q : ℕ} (hp : p < tM m) (hq : q < tM m) {c i : ℕ} (hc : c ∈ range (tK m)) (hi : i ∈ range (tN m c)) :
      tT m p q (tP m c i) (tQ m c i) = if c = trb m p q then v16 (fun w => tW (tro m p q + w)) i else 0 := by
    obtain ⟨a1, a2, a3, a4⟩ := B.b c (mem_range.1 hc) i (mem_range.1 hi)
    --> a1 : tP m c i < tM m;  a2 : tQ m c i < tM m;  a3 : tbk m (tP m c i) (tQ m c i) = c
    --> a4 : tpl m (tP m c i) (tQ m c i) = i
    rw [tT, if_pos ⟨hp, hq, a1, a2⟩, tD, a3, a4]; split_ifs
    --> h✝ : c = trb m p q  ⊢ ↑(tdg m p q i) - 32768 = v16 (fun w => tW (tro m p q + w)) i
    · rfl
    --> h✝ : ¬c = trb m p q  ⊢ ↑32768 - 32768 = 0
    · norm_num
  rw [Wick.G2, B.sum, sum_congr rfl fun c hc => sum_congr rfl fun i hi => by rw [e hp hq hc hi, e hr hs hc hi],
    sum_eq_single_of_mem _ (mem_range.2 lt) fun c _ h => by simp [h], tG2]
  --> ⊢ (if trb m r s = trb m p q then tdot (tro m p q) (tro m r s) (tN m (trb m p q) / 4 + 1) else 0) = (∑ i ∈ range (tN m (trb m p q)), (if trb m p q = trb m p q then v16 (fun w => tW (tro m p q + w)) i else 0) * if trb m p q = trb m r s then v16 (fun w => tW (tro m r s + w)) i else 0) / 2
  simp only [if_true, eq_comm (a := trb m p q)]
  --> ⊢ … = (∑ x ∈ range (tN m (trb m p q)), v16 (fun w => tW (tro m p q + w)) x * if trb m r s = trb m p q then v16 (fun w => tW (tro m r s + w)) x else 0) / 2
  split_ifs
  --> h✝ : trb m r s = trb m p q
  --> ⊢ … = (∑ x ∈ range (tN m (trb m p q)), v16 (fun w => tW (tro m p q + w)) x * v16 (fun w => tW (tro m r s + w)) x) / 2
  · rw [sum_cut (b := 4 * (tN m (trb m p q) / 4 + 1)), ← dot44, tdot]; /-> ⊢ (↑(∑ w ∈ range (tN m (trb m p q) / 4 + 1), w44 (tW (tro m p q + w)) (tW (tro m r s + w))) - ↑(8589934592 * (tN m (trb m p q) / 4 + 1))) * 0.25 = (↑(∑ w ∈ range (tN m (trb m p q) / 4 + 1), w44 (tW (tro m p q + w)) (tW (tro m r s + w))) - ↑(8589934592 * (tN m (trb m p q) / 4 + 1))) / 2 / 2 -/ · ring
    --> ⊢ ∀ l < max (tN m (trb m p q)) (4 * (tN m (trb m p q) / 4 + 1)), min (tN m (trb m p q)) (4 * (tN m (trb m p q) / 4 + 1)) ≤ l → v16 (fun w => tW (tro m p q + w)) l * v16 (fun w => tW (tro m r s + w)) l = 0
    intro l h1 h2
    --> l : ℕ;  h1 : l < max (tN m (trb m p q)) (4 * (tN m (trb m p q) / 4 + 1))
    --> h2 : min (tN m (trb m p q)) (4 * (tN m (trb m p q) / 4 + 1)) ≤ l
    have := pad l (by omega)
    --> this : if l < tN m (trb m p q) then tok m p q (tP m (trb m p q) l) (tQ m (trb m p q) l) = 1 else tdg m p q l = 32768
    rw [if_neg (by omega), tdg] at this
    --> this : dg16 (tW (tro m p q + l / 4)) l = 32768
    rw [v16, this]; /-> ⊢ (↑32768 - 32768) * v16 (fun w => tW (tro m r s + w)) l = 0 -/ norm_num
  --> h✝ : ¬trb m r s = trb m p q
  --> ⊢ 0 = (∑ x ∈ range (tN m (trb m p q)), v16 (fun w => tW (tro m p q + w)) x * 0) / 2
  · simp

theorem le_upper : (molecule 19 10 (geo m)).groundEnergy ≤ tE m := by
  have h4 : m + 2 < 4 := by omega
  have orb := phi_orb P h4
  --> orb : Orbitals (bn (m + 2)) (phi (m + 2))
  have so : CI.SpinOrbitals (tM m) (· % 2) fun p => phi (m + 2) (p / 2) := CI.SpinOrbitals.interleave (φ := fun _ => phi (m + 2)) fun _ _ => orb
  have mem := Wick.Ψ_mem (T := tT m) (H.1 m hm).1 (tc0 m) fun _ _ _ _ h => (tT_ok P H hm h).2.2.2
  --> mem : Wick.Ψ (tM m) (tc0 m) (tT m) ∈ CI.sector (tM m) (fun x => x % 2) 10 9
  have mo : Wick.Mom (tM m) _ (tG0 m) (tG1 m) (tG2 m) fun p q r s => tc0 m * ((tD m p q r s : ℝ) - 32768) :=
    Wick.mom (tT_anti P H hm) (H.1 m hm).1 (tc0 m) (g2 := tG2 m) fun p hp q hq r hr s hs =>
      ⟨tG2_eq P H hm hp hq hr hs, by rw [tT, if_pos ⟨hp, hq, hr, hs⟩]⟩
  --> mo : Wick.Mom (tM m) (Wick.Ψ (tM m) (tc0 m) (tT m)) (tG0 m) (tG1 m) (tG2 m) fun p q r s => tc0 m * (↑(tD m p q r s) - 32768)
  generalize Wick.Ψ _ _ _ = w at mem mo
  --> w : CI.Vec;  mem : w ∈ CI.sector (tM m) (fun x => x % 2) 10 9
  --> mo : Wick.Mom (tM m) w (tG0 m) (tG1 m) (tG2 m) fun p q r s => tc0 m * (↑(tD m p q r s) - 32768)
  have ov := CI.overlap_wave (N := 19) so rfl mem mem
  --> ov : ∫ (x : Config 19), CI.wave 19 10 (tM m) (fun x => x % 2) (fun p => phi (m + 2) (p / 2)) w x * CI.wave 19 10 (tM m) (fun x => x % 2) (fun p => phi (m + 2) (p / 2)) w x = ((CI.dot (tM m)) w) w
  simp only [← sq, mo.m00] at ov
  --> ov : ∫ (x : Config 19), CI.wave 19 10 (tM m) (fun x => x % 2) (fun p => phi (m + 2) (p / 2)) w x ^ 2 = tG0 m
  obtain ⟨pos, le⟩ := H.2.2.1 m hm
  --> pos : 0 < tG0 m;  le : upper m ≤ tE m
  refine (regular_molecule _ _ _).groundEnergy_le ((smoothable_pauli 10).admits (CI.trial_wave (v := w) so) CI.pauli_wave) (by rwa [ov]) ?_
  --> ⊢ (molecule 19 10 (geo m)).energy (CI.wave 19 10 (tM m) (fun x => x % 2) (fun p => phi (m + 2) (p / 2)) w) ≤ tE m * ∫ (x : Config 19), CI.wave 19 10 (tM m) (fun x => x % 2) (fun p => phi (m + 2) (p / 2)) w x ^ 2
  rw [ov, ← form_self, CI.element_wave (elements_molecule 19 10 (geo m)) so rfl mem mem, CI.element, geo_rep, mo.m00]
  rw [upper, div_le_iff₀ pos] at le
  --> le : nuE m * tG0 m + ∑ p ∈ range (tM m), ∑ q ∈ range (tM m), (if p % 2 = q % 2 then th m (p / 2) (q / 2) else 0) * tg m p q + ttwo m (m + 2) / 2 ≤ tE m * tG0 m
  --> ⊢ (long)
  have lt {p : ℕ} (h : p < tM m) : p / 2 < bn (m + 2) := by unfold tM at h; /-> h : p < 2 * bn (m + 2) -/ omega
  have wV : Weight fun y => -Vn m y := (weight_Vn m).neg
  have h0 {p q : ℕ} (hp : p < bn (m + 2)) (hq : q < bn (m + 2)) : form₁ (fun y => -Vn m y) (eps (m + 2) p) (eps (m + 2) q) = th1 m p q := by
    rw [eps_eq P h4 hp, eps_eq P h4 hq]
    --> ⊢ form₁ (fun y => -Vn m y) (comb (bcn (m + 2) (bNB (m + 2) + p)) (fun k => chi (m + 2) (boi (m + 2) (bNB (m + 2) + p) k)) (boc0 (m + 2) (bNB (m + 2) + p))) (comb (bcn (m + 2) (bNB (m + 2) + q)) (fun k => chi (m + 2) (boi (m + 2) (bNB (m + 2) + q) k)) (boc0 (m + 2) (bNB (m + 2) + q))) = th1 m p q
    refine (form₁_sum_sum wV _ _ _ _ (fun k hk => chi_trial P h4 _ (eps_lt P h4 hp k (mem_range.1 hk)))
      fun k hk => chi_trial P h4 _ (eps_lt P h4 hq k (mem_range.1 hk))).trans (sum_congr rfl fun k hk => sum_congr rfl fun l hl => ?_)
    --> k : ℕ;  hk : k ∈ range (bcn (m + 2) (bNB (m + 2) + p));  l : ℕ
    --> hl : l ∈ range (bcn (m + 2) (bNB (m + 2) + q))  ⊢ (long)
    have a := eps_lt P h4 hp k (mem_range.1 hk)
    --> a : boi (m + 2) (bNB (m + 2) + p) k < bM (m + 2)  ⊢ (long)
    have b := eps_lt P h4 hq l (mem_range.1 hl)
    --> b : boi (m + 2) (bNB (m + 2) + q) l < bM (m + 2)  ⊢ (long)
    rw [bT_eq P h4 a b, bV_eq P h4 a b, TT, form₁_eq wV (chi_trial P h4 _ a) (chi_trial P h4 _ b),
      form₁_eq (by fun_prop) (chi_trial P h4 _ a) (chi_trial P h4 _ b), show (m + 2) % 2 = m by omega]
    simp only [pot, neg_mul, integral_neg, zero_mul, integral_zero]; ring
  have h1 {p q : ℕ} (hp : p < bn (m + 2)) (hq : q < bn (m + 2)) : form₁ (fun y => -Vn m y) (phi (m + 2) p) (phi (m + 2) q) = th m p q := by
    rw [phi_eq P h4 hp, phi_eq P h4 hq]
    --> ⊢ form₁ (fun y => -Vn m y) (comb (bn (m + 2)) (eps (m + 2)) (bU (m + 2) p)) (comb (bn (m + 2)) (eps (m + 2)) (bU (m + 2) q)) = th m p q
    refine (form₁_sum_sum wV _ _ _ _ (fun k hk => eps_trial P h4 k (mem_range.1 hk)) fun k hk => eps_trial P h4 k (mem_range.1 hk)).trans
      (sum_congr rfl fun k hk => ?_)
    --> k : ℕ;  hk : k ∈ range (bn (m + 2))
    --> ⊢ ∑ j ∈ range (bn (m + 2)), bU (m + 2) p k * form₁ (fun y => -Vn m y) (eps (m + 2) k) (eps (m + 2) j) * bU (m + 2) q j = bU (m + 2) p k * ∑ q_1 ∈ range (bn (m + 2)), th1 m k q_1 * bU (m + 2) q q_1
    rw [mul_sum]; /-> ⊢ … = ∑ i ∈ range (bn (m + 2)), bU (m + 2) p k * (th1 m k i * bU (m + 2) q i) -/ exact sum_congr rfl fun l hl => by rw [h0 (mem_range.1 hk) (mem_range.1 hl), mul_assoc]
  have tw : ttwo m (m + 2) = S2 (tM m) fun p q => if p % 2 = q % 2 then S2 (tM m) fun r s =>
      if r % 2 = s % 2 ∧ pcl (m + 2) (p / 2) (q / 2) = pcl (m + 2) (r / 2) (s / 2) then
        (if pcl (m + 2) (p / 2) (q / 2) = 0 then (cls (m + 2) 0).four (shp (m + 2)).FC (pmo (m + 2) (p / 2) (q / 2)) (pmo (m + 2) (r / 2) (s / 2))
          else (cls (m + 2) 1).four (shp (m + 2)).FC (pmo (m + 2) (p / 2) (q / 2)) (pmo (m + 2) (r / 2) (s / 2))) * tG m p r q s else 0 else 0 := by
    clear * -
    unfold ttwo
    extract_lets top F cer0 cer2 cer1 cer3 cer cea0 cea1 cea2 ceb0 ceb1 ceb2 ceb3 ceb4 cec3 cez cor0 cor2 cor1 cor3 cor coa0 coa1 coa2 cob0 cob1 cob2 cob3 cob4 coc3 coz
    --> top : ℕ → ℕ → ℝ;  F : ℕ → ℕ → ℕ → ℝ
    --> cer0 cer2 cer1 cer3 cer cea0 cea1 cea2 ceb0 ceb1 ceb2 ceb3 ceb4 cec3 cez cor0 cor2 cor1 cor3 cor coa0 coa1 coa2 cob0 cob1 cob2 cob3 cob4 coc3 coz : ℕ → ℕ → ℝ
    --> ⊢ (long)
    have h : F = (shp (m + 2)).FC := rfl
    clear_value F; subst h
    have h : cer0 = (cls (m + 2) 0).R0 (shp (m + 2)).FC := rfl
    clear_value cer0; subst h
    have h : cer2 = (cls (m + 2) 0).R2 (shp (m + 2)).FC := rfl
    clear_value cer2; subst h
    have h : cer1 = (cls (m + 2) 0).R1 (shp (m + 2)).FC := rfl
    clear_value cer1; subst h
    have h : cer3 = (cls (m + 2) 0).R3 (shp (m + 2)).FC := rfl
    clear_value cer3; subst h
    have h : cer = (cls (m + 2) 0).R (shp (m + 2)).FC := rfl
    clear_value cer; subst h
    have h : cea0 = fun h => ((cls (m + 2) 0).t0 ((cls (m + 2) 0).R (shp (m + 2)).FC h)) := rfl
    clear_value cea0; subst h
    have h : cea1 = fun h => ((cls (m + 2) 0).ts 0 ((cls (m + 2) 0).t0 ((cls (m + 2) 0).R (shp (m + 2)).FC h))) := rfl
    clear_value cea1; subst h
    have h : cea2 = fun h => ((cls (m + 2) 0).ts 1 ((cls (m + 2) 0).ts 0 ((cls (m + 2) 0).t0 ((cls (m + 2) 0).R (shp (m + 2)).FC h)))) := rfl
    clear_value cea2; subst h
    have h : ceb0 = fun h => ((cls (m + 2) 0).t0 (fun h1 => ((cls (m + 2) 0).ts 1 ((cls (m + 2) 0).ts 0 ((cls (m + 2) 0).t0 ((cls (m + 2) 0).R (shp (m + 2)).FC h1)))) h)) := rfl
    clear_value ceb0; subst h
    have h : ceb1 = fun h => ((cls (m + 2) 0).ts 0 ((cls (m + 2) 0).t0 (fun h1 => ((cls (m + 2) 0).ts 1 ((cls (m + 2) 0).ts 0 ((cls (m + 2) 0).t0 ((cls (m + 2) 0).R (shp (m + 2)).FC h1)))) h))) := rfl
    clear_value ceb1; subst h
    have h : ceb2 = fun h => ((cls (m + 2) 0).ts 1 ((cls (m + 2) 0).ts 0 ((cls (m + 2) 0).t0 (fun h1 => ((cls (m + 2) 0).ts 1 ((cls (m + 2) 0).ts 0 ((cls (m + 2) 0).t0 ((cls (m + 2) 0).R (shp (m + 2)).FC h1)))) h)))) := rfl
    clear_value ceb2; subst h
    have h : ceb3 = fun h => ((cls (m + 2) 0).ts 2 ((cls (m + 2) 0).ts 1 ((cls (m + 2) 0).ts 0 ((cls (m + 2) 0).t0 (fun h1 => ((cls (m + 2) 0).ts 1 ((cls (m + 2) 0).ts 0 ((cls (m + 2) 0).t0 ((cls (m + 2) 0).R (shp (m + 2)).FC h1)))) h))))) := rfl
    clear_value ceb3; subst h
    have h : ceb4 = fun h => ((cls (m + 2) 0).ts 3 ((cls (m + 2) 0).ts 2 ((cls (m + 2) 0).ts 1 ((cls (m + 2) 0).ts 0 ((cls (m + 2) 0).t0 (fun h1 => ((cls (m + 2) 0).ts 1 ((cls (m + 2) 0).ts 0 ((cls (m + 2) 0).t0 ((cls (m + 2) 0).R (shp (m + 2)).FC h1)))) h)))))) := rfl
    clear_value ceb4; subst h
    have h : cec3 = fun h => ((cls (m + 2) 0).ts 2 (fun h2 => ((cls (m + 2) 0).ts 3 ((cls (m + 2) 0).ts 2 ((cls (m + 2) 0).ts 1 ((cls (m + 2) 0).ts 0 ((cls (m + 2) 0).t0 (fun h1 => ((cls (m + 2) 0).ts 1 ((cls (m + 2) 0).ts 0 ((cls (m + 2) 0).t0 ((cls (m + 2) 0).R (shp (m + 2)).FC h1)))) h2)))))) h)) := rfl
    clear_value cec3; subst h
    have h : cez = (cls (m + 2) 0).four (shp (m + 2)).FC := rfl
    clear_value cez; subst h
    have h : cor0 = (cls (m + 2) 1).R0 (shp (m + 2)).FC := rfl
    clear_value cor0; subst h
    have h : cor2 = (cls (m + 2) 1).R2 (shp (m + 2)).FC := rfl
    clear_value cor2; subst h
    have h : cor1 = (cls (m + 2) 1).R1 (shp (m + 2)).FC := rfl
    clear_value cor1; subst h
    have h : cor3 = (cls (m + 2) 1).R3 (shp (m + 2)).FC := rfl
    clear_value cor3; subst h
    have h : cor = (cls (m + 2) 1).R (shp (m + 2)).FC := rfl
    clear_value cor; subst h
    have h : coa0 = fun h => ((cls (m + 2) 1).t0 ((cls (m + 2) 1).R (shp (m + 2)).FC h)) := rfl
    clear_value coa0; subst h
    have h : coa1 = fun h => ((cls (m + 2) 1).ts 0 ((cls (m + 2) 1).t0 ((cls (m + 2) 1).R (shp (m + 2)).FC h))) := rfl
    clear_value coa1; subst h
    have h : coa2 = fun h => ((cls (m + 2) 1).ts 1 ((cls (m + 2) 1).ts 0 ((cls (m + 2) 1).t0 ((cls (m + 2) 1).R (shp (m + 2)).FC h)))) := rfl
    clear_value coa2; subst h
    have h : cob0 = fun h => ((cls (m + 2) 1).t0 (fun h1 => ((cls (m + 2) 1).ts 1 ((cls (m + 2) 1).ts 0 ((cls (m + 2) 1).t0 ((cls (m + 2) 1).R (shp (m + 2)).FC h1)))) h)) := rfl
    clear_value cob0; subst h
    have h : cob1 = fun h => ((cls (m + 2) 1).ts 0 ((cls (m + 2) 1).t0 (fun h1 => ((cls (m + 2) 1).ts 1 ((cls (m + 2) 1).ts 0 ((cls (m + 2) 1).t0 ((cls (m + 2) 1).R (shp (m + 2)).FC h1)))) h))) := rfl
    clear_value cob1; subst h
    have h : cob2 = fun h => ((cls (m + 2) 1).ts 1 ((cls (m + 2) 1).ts 0 ((cls (m + 2) 1).t0 (fun h1 => ((cls (m + 2) 1).ts 1 ((cls (m + 2) 1).ts 0 ((cls (m + 2) 1).t0 ((cls (m + 2) 1).R (shp (m + 2)).FC h1)))) h)))) := rfl
    clear_value cob2; subst h
    have h : cob3 = fun h => ((cls (m + 2) 1).ts 2 ((cls (m + 2) 1).ts 1 ((cls (m + 2) 1).ts 0 ((cls (m + 2) 1).t0 (fun h1 => ((cls (m + 2) 1).ts 1 ((cls (m + 2) 1).ts 0 ((cls (m + 2) 1).t0 ((cls (m + 2) 1).R (shp (m + 2)).FC h1)))) h))))) := rfl
    clear_value cob3; subst h
    have h : cob4 = fun h => ((cls (m + 2) 1).ts 3 ((cls (m + 2) 1).ts 2 ((cls (m + 2) 1).ts 1 ((cls (m + 2) 1).ts 0 ((cls (m + 2) 1).t0 (fun h1 => ((cls (m + 2) 1).ts 1 ((cls (m + 2) 1).ts 0 ((cls (m + 2) 1).t0 ((cls (m + 2) 1).R (shp (m + 2)).FC h1)))) h)))))) := rfl
    clear_value cob4; subst h
    have h : coc3 = fun h => ((cls (m + 2) 1).ts 2 (fun h2 => ((cls (m + 2) 1).ts 3 ((cls (m + 2) 1).ts 2 ((cls (m + 2) 1).ts 1 ((cls (m + 2) 1).ts 0 ((cls (m + 2) 1).t0 (fun h1 => ((cls (m + 2) 1).ts 1 ((cls (m + 2) 1).ts 0 ((cls (m + 2) 1).t0 ((cls (m + 2) 1).R (shp (m + 2)).FC h1)))) h2)))))) h)) := rfl
    clear_value coc3; subst h
    have h : coz = (cls (m + 2) 1).four (shp (m + 2)).FC := rfl
    clear_value coz; subst h
    rfl
  refine le_of_eq_of_le ?_ le
  rw [tw]
  refine congrArg₂ (fun a b => nuE m * tG0 m + a + b / 2) (S2_congr fun p hp q hq => ?_) (S2_congr fun p hp q hq => ?_)
  --> p : ℕ;  hp : p < tM m;  q : ℕ;  hq : q < tM m
  --> ⊢ (if p % 2 = q % 2 then form₁ (fun y => -(List.map (fun n => n.1 / ‖y - n.2‖) (geo m)).sum) (phi (m + 2) (p / 2)) (phi (m + 2) (q / 2)) else 0) * ((CI.dot (tM m)) ((CI.ann p) w)) ((CI.ann q) w) = (if p % 2 = q % 2 then th m (p / 2) (q / 2) else 0) * tg m p q
  · simp only [geo_pot]; rw [h1 (lt hp) (lt hq), mo.one hp hq]; /-> ⊢ (… * if p < 19 then if q < 19 then kd p q * tG0 m - tG1 m q p else 0 else if q < 19 then 0 else tG1 m p q) = (if p % 2 = q % 2 then th m (p / 2) (q / 2) else 0) * tg m p q -/ rfl
  --> p : ℕ;  hp : p < tM m;  q : ℕ;  hq : q < tM m  ⊢ (long)
  · by_cases e : p % 2 = q % 2; swap; /-> e : ¬p % 2 = q % 2  ⊢ (long) -/ · simp [e]
    --> e : p % 2 = q % 2  ⊢ (long)
    rw [if_pos e]; refine S2_congr fun r hr s hs => ?_
    --> r : ℕ;  hr : r < tM m;  s : ℕ;  hs : s < tM m  ⊢ (long)
    have g := four_glue P h4 ker_coulomb (shp (m + 2)).tab_FC (lt hp) (lt hq) (lt hr) (lt hs)
    have t : _ = tG m p r q s := mo.two hp hq hr hs
    --> t : ((CI.dot (tM m)) ((CI.ann r) ((CI.ann p) w))) ((CI.ann s) ((CI.ann q) w)) = tG m p r q s
    --> ⊢ (long)
    simp only [BB, mul_one_div] at g
    simp only [Pi.mul_apply]; rw [← g, t]
    by_cases a : r % 2 = s % 2; swap; /-> a : ¬r % 2 = s % 2  ⊢ (long) -/ · simp [a]
    --> a : r % 2 = s % 2  ⊢ (long)
    by_cases b : pcl (m + 2) (p / 2) (q / 2) = pcl (m + 2) (r / 2) (s / 2)
    --> b : pcl (m + 2) (p / 2) (q / 2) = pcl (m + 2) (r / 2) (s / 2)  ⊢ (long)
    · rw [if_pos ⟨e, a⟩, if_neg (not_not.2 b), if_pos (And.intro a b)]
    --> b : ¬pcl (m + 2) (p / 2) (q / 2) = pcl (m + 2) (r / 2) (s / 2)  ⊢ (long)
    · simp [b]
end Eng
end
end

-- Module Cov
def Cov.Facts : Prop :=
  (∀ «w» : ℕ, «w» < (4 : ℕ) → (∀ «j» : ℕ, «j» < ((Numerics.«cvn» «w») * (16 : ℕ)) → (((0 : ℝ) < (Numerics.«cva» «w» «j»)) ∧ ((if ((Numerics.«cvh» «w» «j») = (0 : ℕ)) then ((Numerics.«cvc» «w» «j») ≤ (0 : ℝ)) else ((0 : ℝ) ≤ (Numerics.«cvc» «w» «j»))) ∧ (∀ «d» : ℕ, «d» < (3 : … (the rest restates the numerics in Lean)
section
set_option maxHeartbeats 300000
noncomputable section
namespace Eng
open QM Finset Real Numerics

theorem cad_eq (x z : ℕ) : (cad x z : ℝ) = |(x : ℝ) - z| := by
  rcases le_total x z with h | h
  · rw [cad, Nat.sub_eq_zero_of_le h, zero_add, Nat.cast_sub h, abs_sub_comm, abs_of_nonneg (by simpa using h)]
  · rw [cad, Nat.sub_eq_zero_of_le h, add_zero, Nat.cast_sub h, abs_of_nonneg (by simpa using h)]

theorem cnode_up {b H t : ℝ} (hb : 0 < b) (h0 : 0 ≤ t) (h1 : t ≤ 1) (d : ℝ) :
    exp (-(b * (d + 2 * H * t) ^ 2)) ≤ (1 - t) * cnode 0 b H d + t * cnode 0 b H (d + 2 * H) := by
  simp only [cnode, if_true]; split_ifs
  --> h✝ : b * (H * H) < 0.5001
  --> ⊢ rexp (-(b * (d + 2 * H * t) ^ 2)) ≤ (1 - t) * rexp (b * (H * H - d * d)) + t * rexp (b * (H * H - (d + 2 * H) * (d + 2 * H)))
  · refine le_trans (exp_le_exp.2 ?_) (convexOn_exp.2 trivial trivial (sub_nonneg.2 h1) h0 (by ring))
    --> ⊢ -(b * (d + 2 * H * t) ^ 2) ≤ (1 - t) • (b * (H * H - d * d)) + t • (b * (H * H - (d + 2 * H) * (d + 2 * H)))
    simp only [smul_eq_mul]
    --> ⊢ -(b * (d + 2 * H * t) ^ 2) ≤ (1 - t) * (b * (H * H - d * d)) + t * (b * (H * H - (d + 2 * H) * (d + 2 * H)))
    linarith [mul_nonneg hb.le (sq_nonneg (H * (1 - 2 * t)))]
  --> h✝ : ¬b * (H * H) < 0.5001  ⊢ rexp (-(b * (d + 2 * H * t) ^ 2)) ≤ (1 - t) * 1 + t * 1
  · exact (exp_le_one_iff.2 (neg_nonpos.2 (by positivity))).trans_eq (by ring)

theorem cnode_lo {b H t : ℝ} {s : ℕ} (hs : s ≠ 0) (hb : 0 < b) (h0 : 0 ≤ t) (h1 : t ≤ 1) (d : ℝ) :
    (1 - t) * cnode s b H d + t * cnode s b H (d + 2 * H) ∈ Set.Icc 0 (exp (-(b * (d + 2 * H * t) ^ 2))) := by
  have p (H d : ℝ) : 0 ≤ ctan b H d := by
    unfold ctan; split_ifs with h; swap; /-> h : ¬b * (H * H + |H * (d + d)|) < 0.9999  ⊢ 0 ≤ 0 -/ · rfl
    --> h : b * (H * H + |H * (d + d)|) < 0.9999  ⊢ 0 ≤ rexp (-(b * (d * d))) * (1 - b * H * (H + (d + d)))
    exact mul_nonneg (exp_pos _).le (by linarith [mul_le_mul_of_nonneg_left (le_abs_self (H * (d + d))) hb.le])
  have h2 := sub_nonneg.2 h1
  --> h2 : 0 ≤ 1 - t
  simp only [cnode, if_neg hs]
  --> ⊢ (1 - t) * min (ctan b (-H) (d + H)) (ctan b H (d - H)) + t * min (ctan b (-H) (d + 2 * H + H)) (ctan b H (d + 2 * H - H)) ∈ …
  refine ⟨add_nonneg (mul_nonneg h2 (le_min (p _ _) (p _ _))) (mul_nonneg h0 (le_min (p _ _) (p _ _))), ?_⟩
  --> ⊢ … ≤ rexp (-(b * (d + 2 * H * t) ^ 2))
  refine (add_le_add (mul_le_mul_of_nonneg_left (min_le_left _ _) h2) (mul_le_mul_of_nonneg_left (min_le_right _ _) h0)).trans ?_
  --> ⊢ (1 - t) * ctan b (-H) (d + H) + t * ctan b H (d + 2 * H - H) ≤ rexp (-(b * (d + 2 * H * t) ^ 2))
  rw [show d + 2 * H - H = d + H by ring]
  --> ⊢ (1 - t) * ctan b (-H) (d + H) + t * ctan b H (d + H) ≤ rexp (-(b * (d + 2 * H * t) ^ 2))
  simp only [ctan, neg_mul, mul_neg, neg_neg, abs_neg]; split_ifs; swap
  --> h✝ : ¬b * (H * H + |H * (d + H + (d + H))|) < 0.9999
  --> ⊢ (1 - t) * 0 + t * 0 ≤ rexp (-(b * (d + 2 * H * t) ^ 2))
  · simpa using (exp_pos _).le
  --> h✝ : b * (H * H + |H * (d + H + (d + H))|) < 0.9999
  --> ⊢ (1 - t) * (rexp (-(b * ((d + H) * (d + H)))) * (1 - -(b * H * (-H + (d + H + (d + H)))))) + t * (rexp (-(b * ((d + H) * (d + H)))) * (1 - b * H * (H + (d + H + (d + H))))) ≤ rexp (-(b * (d + 2 * H * t) ^ 2))
  rw [show -(b * (d + 2 * H * t) ^ 2) = -(b * ((d + H) * (d + H))) + b * ((d + H) ^ 2 - (d + 2 * H * t) ^ 2) by ring, exp_add,
    mul_left_comm (1 - t), mul_left_comm t, ← mul_add]
  --> ⊢ rexp (-(b * ((d + H) * (d + H)))) * ((1 - t) * … + t * …) ≤ rexp (-(b * ((d + H) * (d + H)))) * rexp (b * ((d + H) ^ 2 - (d + 2 * H * t) ^ 2))
  refine mul_le_mul_of_nonneg_left (le_trans ?_ (add_one_le_exp _)) (exp_pos _).le
  --> ⊢ … + … ≤ b * ((d + H) ^ 2 - (d + 2 * H * t) ^ 2) + 1
  linarith [mul_nonneg (mul_nonneg hb.le (sq_nonneg H)) (mul_nonneg h0 h2)]

def cG (w j : ℕ) (x y z : ℝ) : ℝ :=
  cvc w j * exp (-(cvb w j * ((x - cvz w j 0) ^ 2 + (y - cvz w j 1) ^ 2 + (z - cvz w j 2) ^ 2)))
def cF (w : ℕ) (x y z : ℝ) : ℝ := cvk w + ∑ j ∈ range (cvn w * 16), cG w j x y z
def ctail (w j : ℕ) : ℝ := min (cvc w j) 0 * exp (-(cvb w j * ((cvR w j ^ 2 : ℕ) : ℝ)))

theorem none_bad {n : ℕ} {p : ℕ → Prop} [∀ i, Decidable (p i)] (h : (∑ i ∈ range n, if p i then 0 else 1) = 0) (i : ℕ) (hi : i < n) : p i := by
  by_contra c; /-> c : ¬p i  ⊢ False -/ simpa [c] using sum_eq_zero_iff.1 h i (mem_range.2 hi)

def cP (w H X d i j : ℕ) : ℝ := cnode (cvh w j) (cvb w j) (H / 8) (X - cvz w j d + ((2 * i : ℕ) : ℝ) * (H / 8))

theorem clow_ok {w X Y Z H : ℕ} (h : clow w X Y Z H = 0) {a b c : ℕ} (ha : a < 9) (hb : b < 9) (hc : c < 9) :
    0 ≤ ck0 w + ∑ j ∈ range (cvn w * 16) with cuse w j (X + H) (Y + H) (Z + H) H ≠ 0,
      cvc w j * cP w H X 0 a j * cP w H Y 1 b j * cP w H Z 2 c j := by
  unfold clow at h
  extract_lets hh u ng pre rk n ix at h
  --> hh : ℝ;  u ng pre rk : ℕ → ℕ;  n : ℕ;  ix : ℕ → ℕ;  px✝ py✝ pz✝ : ℕ → ℕ → ℝ;  pxy✝ : ℕ → ℕ → ℕ → ℝ
  --> grid✝ : ℕ → ℕ
  --> h : (if n < 600 ∧ (∑ j ∈ range (cvn w * 16), if u j = 0 ∨ rk j < n ∧ ix (rk j) = j then 0 else 1) = 0 ∧ (∑ k ∈ range n, if ix k < cvn w * 16 ∧ u (ix k) ≠ 0 ∧ rk (ix k) = k then 0 else 1) = 0 then grid✝ 0 else 1) = 0
  split_ifs at h with q
  --> q : n < 600 ∧ (∑ j ∈ range (cvn w * 16), if u j = 0 ∨ rk j < n ∧ ix (rk j) = j then 0 else 1) = 0 ∧ (∑ k ∈ range n, if ix k < cvn w * 16 ∧ u (ix k) ≠ 0 ∧ rk (ix k) = k then 0 else 1) = 0
  --> h : grid✝ 0 = 0
  have k := none_bad (sum_eq_zero_iff.1 (sum_eq_zero_iff.1 h a (mem_range.2 ha)) b (mem_range.2 hb)) c hc
  --> k : 0 < ck0 w + ∑ k ∈ range n, pxy✝ a b k * pz✝ c k
  have q1 (j) (hj : j ∈ {j ∈ range (cvn w * 16) | u j ≠ 0}) := (none_bad q.2.1 j (mem_range.1 (mem_filter.1 hj).1)).resolve_left (mem_filter.1 hj).2
  --> q1 : ∀ j ∈ {j ∈ range (cvn w * 16) | u j ≠ 0}, rk j < n ∧ ix (rk j) = j
  have q2 (j) (hj : j ∈ range n) := none_bad q.2.2 j (mem_range.1 hj)
  --> q2 : ∀ j ∈ range n, ix j < cvn w * 16 ∧ u (ix j) ≠ 0 ∧ rk (ix j) = j
  refine k.le.trans_eq ((add_right_inj _).2 ?_)
  --> ⊢ ∑ k ∈ range n, pxy✝ a b k * pz✝ c k = …
  exact sum_nbij' ix rk (fun j hj => mem_filter.2 ⟨mem_range.2 (q2 j hj).1, (q2 j hj).2.1⟩) (fun j hj => mem_range.2 (q1 j hj).1)
    (fun j hj => (q2 j hj).2.2) (fun j hj => (q1 j hj).2) fun _ _ => rfl

variable (F : Cov.Facts) {w : ℕ} (hw : w < 4)
include F hw

theorem cvb_pos {j : ℕ} (hj : j < cvn w * 16) : 0 < cvb w j := div_pos (F.1 w hw j hj).1 (by norm_num)

theorem cfar {j : ℕ} (hj : j < cvn w * 16) {x y z : ℝ}
    (h : (cvR w j : ℝ) ^ 2 ≤ (x - cvz w j 0) ^ 2 + (y - cvz w j 1) ^ 2 + (z - cvz w j 2) ^ 2) :
    ctail w j ≤ cG w j x y z := by
  have := cvb_pos F hw hj
  --> this : 0 < cvb w j
  refine (mul_le_mul_of_nonpos_left ?_ (min_le_right _ _)).trans (mul_le_mul_of_nonneg_right (min_le_left _ _) (exp_pos _).le)
  --> ⊢ rexp (-(cvb w j * ((x - ↑(cvz w j 0)) ^ 2 + (y - ↑(cvz w j 1)) ^ 2 + (z - ↑(cvz w j 2)) ^ 2))) ≤ rexp (-(cvb w j * ↑(cvR w j ^ 2)))
  push_cast; /-> ⊢ … ≤ rexp (-(cvb w j * ↑(cvR w j) ^ 2)) -/ gcongr

theorem cskip {X Y Z H j : ℕ} (hj : j < cvn w * 16) {x y z : ℝ} (hx : |x - X| ≤ H) (hy : |y - Y| ≤ H) (hz : |z - Z| ≤ H)
    (hu : cuse w j X Y Z H = 0) : ctail w j ≤ cG w j x y z := by
  have sq {t : ℝ} (h : |t| ≤ H) : t ^ 2 ≤ (H : ℝ) ^ 2 := by rw [← sq_abs]; /-> ⊢ |t| ^ 2 ≤ ↑H ^ 2 -/ gcongr
  have d2 : (cd2 w j X Y Z : ℝ) = (X - cvz w j 0 : ℝ) ^ 2 + (Y - cvz w j 1 : ℝ) ^ 2 + (Z - cvz w j 2 : ℝ) ^ 2 := by
    simp [cd2, cad_eq]
  have q : (cvR w j + (7 * H / 4 + 1)) ^ 2 ≤ cd2 w j X Y Z := by
    by_contra n; rw [cuse, if_neg n] at hu; /-> hu : 1 = 0;  n : ¬(cvR w j + (7 * H / 4 + 1)) ^ 2 ≤ cd2 w j X Y Z  ⊢ False -/ exact one_ne_zero hu
  apply cfar F hw hj
  --> ⊢ ↑(cvR w j) ^ 2 ≤ (x - ↑(cvz w j 0)) ^ 2 + (y - ↑(cvz w j 1)) ^ 2 + (z - ↑(cvz w j 2)) ^ 2
  have r : 7 * H ≤ 4 * (7 * H / 4 + 1) := by omega
  generalize 7 * H / 4 + 1 = ρ at q r
  --> ρ : ℕ;  q : (cvR w j + ρ) ^ 2 ≤ cd2 w j X Y Z;  r : 7 * H ≤ 4 * ρ
  have q : ((cvR w j : ℝ) + ρ) ^ 2 ≤ cd2 w j X Y Z := by exact_mod_cast q
  have r : 7 * (H : ℝ) ≤ 4 * ρ := by exact_mod_cast r
  let A : Space := !₂[x - cvz w j 0, y - cvz w j 1, z - cvz w j 2]
  let B : Space := !₂[x - X, y - Y, z - Z]
  have n1 : ‖B‖ ≤ ρ := le_of_sq_le_sq (by
    --> ⊢ ‖B‖ ^ 2 ≤ ↑ρ ^ 2
    rw [nsq]; simp [B]; nlinarith [sq hx, sq hy, sq hz, H.cast_nonneg (α := ℝ)]) (by positivity)
  have n2 : (cvR w j : ℝ) + ρ ≤ ‖A - B‖ := le_of_sq_le_sq (by rw [nsq]; simpa [A, B, d2] using q) (by positivity)
  have n3 : (cvR w j : ℝ) ^ 2 ≤ ‖A‖ ^ 2 := by gcongr; /-> ⊢ ↑(cvR w j) ≤ ‖A‖ -/ linarith [norm_sub_le A B]
  rw [nsq] at n3; /-> n3 : ↑(cvR w j) ^ 2 ≤ A.ofLp 0 ^ 2 + A.ofLp 1 ^ 2 + A.ofLp 2 ^ 2 -/ exact n3

theorem ccell {X Y Z H : ℕ} (H0 : 0 < H) {x y z : ℝ} (hx : X ≤ x ∧ x ≤ X + 2 * H) (hy : Y ≤ y ∧ y ≤ Y + 2 * H) (hz : Z ≤ z ∧ z ≤ Z + 2 * H)
    (h : clow w X Y Z H = 0) : 0 ≤ cF w x y z := by
  have loc {X : ℕ} {x : ℝ} (hx : X ≤ x ∧ x ≤ X + 2 * H) (d : ℕ) : ∃ i < 8, ∃ t : ℝ, 0 ≤ t ∧ 0 ≤ 1 - t ∧ ∀ j < cvn w * 16,
      if cvh w j = 0 then exp (-(cvb w j * (x - cvz w j d) ^ 2)) ≤ (1 - t) * cP w H X d i j + t * cP w H X d (i + 1) j
      else (1 - t) * cP w H X d i j + t * cP w H X d (i + 1) j ∈ Set.Icc 0 (exp (-(cvb w j * (x - cvz w j d) ^ 2))) := by
    have H0 : (0 : ℝ) < H := by exact_mod_cast H0
    obtain ⟨i, hi, a, b⟩ := exists_mesh_cell (m := 8) (x := 4 * (x - X) / H) (fun i => i) (by omega)
      ⟨by rw [le_div_iff₀ H0]; push_cast; linarith, by rw [div_le_iff₀ H0]; push_cast; /-> ⊢ 4 * (x - ↑X) ≤ 8 * ↑H -/ linarith⟩
    --> i : ℕ;  hi : i < 8;  a : ↑i ≤ 4 * (x - ↑X) / ↑H;  b : 4 * (x - ↑X) / ↑H ≤ ↑(i + 1)
    push_cast at a b
    --> b : 4 * (x - ↑X) / ↑H ≤ ↑i + 1
    have t0 : 0 ≤ 4 * (x - X) / H - i := by linarith
    have t1 : 4 * (x - X) / H - i ≤ 1 := by linarith
    refine ⟨i, hi, _, t0, by linarith, fun j hj => ?_⟩
    --> j : ℕ;  hj : j < cvn w * 16
    --> ⊢ if cvh w j = 0 then … ≤ (1 - (4 * (x - ↑X) / ↑H - ↑i)) * cP w H X d i j + (4 * (x - ↑X) / ↑H - ↑i) * cP w H X d (i + 1) j else (1 - (4 * (x - ↑X) / ↑H - ↑i)) * cP w H X d i j + (4 * (x - ↑X) / ↑H - ↑i) * cP w H X d (i + 1) j ∈ …
    rw [cP, cP, show (X - cvz w j d + ((2 * (i + 1) : ℕ) : ℝ) * (H / 8) : ℝ) = X - cvz w j d + ((2 * i : ℕ) : ℝ) * (H / 8) + 2 * (H / 8) by push_cast; /-> ⊢ ↑X - ↑(cvz w j d) + 2 * (↑i + 1) * (↑H / 8) = ↑X - ↑(cvz w j d) + 2 * ↑i * (↑H / 8) + 2 * (↑H / 8) -/ ring,
      show x - cvz w j d = X - cvz w j d + ((2 * i : ℕ) : ℝ) * (H / 8) + 2 * (H / 8) * (4 * (x - X) / H - i) by push_cast; field_simp; /-> ⊢ (x - ↑(cvz w j d)) * 8 = (↑X - ↑(cvz w j d)) * 8 + 2 * ↑i * ↑H + 2 * (4 * (x - ↑X) - ↑i * ↑H) -/ ring]
    split_ifs with s
    --> s : cvh w j = 0
    --> ⊢ rexp (-(cvb w j * (↑X - ↑(cvz w j d) + ↑(2 * i) * (↑H / 8) + 2 * (↑H / 8) * (4 * (x - ↑X) / ↑H - ↑i)) ^ 2)) ≤ (1 - (4 * (x - ↑X) / ↑H - ↑i)) * cnode (cvh w j) (cvb w j) (↑H / 8) (↑X - ↑(cvz w j d) + ↑(2 * i) * (↑H / 8)) + (4 * (x - ↑X) / ↑H - ↑i) * cnode (cvh w j) (cvb w j) (↑H / 8) (↑X - ↑(cvz w j d) + ↑(2 * i) * (↑H / 8) + 2 * (↑H / 8))
    · rw [s]; /-> ⊢ … ≤ (1 - (4 * (x - ↑X) / ↑H - ↑i)) * cnode 0 (cvb w j) (↑H / 8) … + (4 * (x - ↑X) / ↑H - ↑i) * cnode 0 (cvb w j) (↑H / 8) … -/ exact cnode_up (cvb_pos F hw hj) t0 t1 _
    --> s : ¬cvh w j = 0
    --> ⊢ (1 - (4 * (x - ↑X) / ↑H - ↑i)) * cnode (cvh w j) (cvb w j) (↑H / 8) (↑X - ↑(cvz w j d) + ↑(2 * i) * (↑H / 8)) + (4 * (x - ↑X) / ↑H - ↑i) * cnode (cvh w j) (cvb w j) (↑H / 8) (↑X - ↑(cvz w j d) + ↑(2 * i) * (↑H / 8) + 2 * (↑H / 8)) ∈ Set.Icc 0 (rexp (-(cvb w j * (↑X - ↑(cvz w j d) + ↑(2 * i) * (↑H / 8) + 2 * (↑H / 8) * (4 * (x - ↑X) / ↑H - ↑i)) ^ 2)))
    · exact cnode_lo s (cvb_pos F hw hj) t0 t1 _
  obtain ⟨a, ha, r, r0, r1, kx⟩ := loc hx 0
  --> a : ℕ;  ha : a < 8;  r : ℝ;  r0 : 0 ≤ r;  r1 : 0 ≤ 1 - r
  --> kx : ∀ j < cvn w * 16, if cvh w j = 0 then rexp (-(cvb w j * (x - ↑(cvz w j 0)) ^ 2)) ≤ (1 - r) * cP w H X 0 a j + r * cP w H X 0 (a + 1) j else (1 - r) * cP w H X 0 a j + r * cP w H X 0 (a + 1) j ∈ Set.Icc 0 (rexp (-(cvb w j * (x - ↑(cvz w j 0)) ^ 2)))
  obtain ⟨b, hb, s, s0, s1, ky⟩ := loc hy 1
  --> b : ℕ;  hb : b < 8;  s : ℝ;  s0 : 0 ≤ s;  s1 : 0 ≤ 1 - s
  --> ky : ∀ j < cvn w * 16, if cvh w j = 0 then rexp (-(cvb w j * (y - ↑(cvz w j 1)) ^ 2)) ≤ (1 - s) * cP w H Y 1 b j + s * cP w H Y 1 (b + 1) j else (1 - s) * cP w H Y 1 b j + s * cP w H Y 1 (b + 1) j ∈ Set.Icc 0 (rexp (-(cvb w j * (y - ↑(cvz w j 1)) ^ 2)))
  obtain ⟨c, hc, t, t0, t1, kz⟩ := loc hz 2
  --> c : ℕ;  hc : c < 8;  t : ℝ;  t0 : 0 ≤ t;  t1 : 0 ≤ 1 - t
  --> kz : ∀ j < cvn w * 16, if cvh w j = 0 then rexp (-(cvb w j * (z - ↑(cvz w j 2)) ^ 2)) ≤ (1 - t) * cP w H Z 2 c j + t * cP w H Z 2 (c + 1) j else (1 - t) * cP w H Z 2 c j + t * cP w H Z 2 (c + 1) j ∈ Set.Icc 0 (rexp (-(cvb w j * (z - ↑(cvz w j 2)) ^ 2)))
  generalize hS : {j ∈ range (cvn w * 16) | cuse w j (X + H) (Y + H) (Z + H) H ≠ 0} = S
  --> S : Finset ℕ;  hS : {j ∈ range (cvn w * 16) | cuse w j (X + H) (Y + H) (Z + H) H ≠ 0} = S
  have mix {t : ℝ} (t0 : 0 ≤ t) (t1 : 0 ≤ 1 - t) {f g : ℕ → ℝ} (hf : 0 ≤ ck0 w + ∑ j ∈ S, f j) (hg : 0 ≤ ck0 w + ∑ j ∈ S, g j) :
      0 ≤ ck0 w + ∑ j ∈ S, ((1 - t) * f j + t * g j) := by
    rw [sum_add_distrib, ← mul_sum, ← mul_sum]; /-> ⊢ 0 ≤ ck0 w + ((1 - t) * ∑ i ∈ S, f i + t * ∑ i ∈ S, g i) -/ linarith [mul_nonneg t1 hf, mul_nonneg t0 hg]
  have v := @clow_ok w X Y Z H h
  --> v : ∀ {a b c : ℕ}, a < 9 → b < 9 → c < 9 → 0 ≤ ck0 w + ∑ j ∈ range (cvn w * 16) with cuse w j (X + H) (Y + H) (Z + H) H ≠ 0, cvc w j * cP w H X 0 a j * cP w H Y 1 b j * cP w H Z 2 c j
  rw [hS] at v
  --> v : ∀ {a b c : ℕ}, a < 9 → b < 9 → c < 9 → 0 ≤ ck0 w + ∑ j ∈ S, …
  have v1 {a b : ℕ} (ha : a < 9) (hb : b < 9) := mix t0 t1 (v ha hb (c := c) (by omega)) (v ha hb (c := c + 1) (by omega))
  --> v1 : ∀ {a b : ℕ}, a < 9 → b < 9 → 0 ≤ ck0 w + ∑ j ∈ S, ((1 - t) * (cvc w j * cP w H X 0 a j * cP w H Y 1 b j * cP w H Z 2 c j) + t * (cvc w j * cP w H X 0 a j * cP w H Y 1 b j * cP w H Z 2 (c + 1) j))
  have v2 {a : ℕ} (ha : a < 9) := mix s0 s1 (v1 ha (b := b) (by omega)) (v1 ha (b := b + 1) (by omega))
  --> v2 : ∀ {a : ℕ}, a < 9 → 0 ≤ ck0 w + ∑ j ∈ S, ((1 - s) * ((1 - t) * (cvc w j * cP w H X 0 a j * cP w H Y 1 b j * cP w H Z 2 c j) + t * (cvc w j * cP w H X 0 a j * cP w H Y 1 b j * cP w H Z 2 (c + 1) j)) + s * ((1 - t) * (cvc w j * cP w H X 0 a j * cP w H Y 1 (b + 1) j * cP w H Z 2 c j) + t * (cvc w j * cP w H X 0 a j * cP w H Y 1 (b + 1) j * cP w H Z 2 (c + 1) j)))
  refine (mix r0 r1 (v2 (a := a) (by omega)) (v2 (a := a + 1) (by omega))).trans ?_
  have e0 : ck0 w = cvk w + ∑ j ∈ range (cvn w * 16), ctail w j := rfl
  rw [e0, cF, add_assoc, add_le_add_iff_left, ← hS, sum_filter, ← sum_add_distrib]
  refine sum_le_sum fun j hj => ?_
  --> j : ℕ;  hj : j ∈ range (cvn w * 16)  ⊢ (long)
  have hj := mem_range.1 hj
  --> hj : j < cvn w * 16  ⊢ (long)
  by_cases u : cuse w j (X + H) (Y + H) (Z + H) H = 0
  --> u : cuse w j (X + H) (Y + H) (Z + H) H = 0  ⊢ (long)
  · rw [if_neg (not_not.2 u), add_zero]
    --> ⊢ ctail w j ≤ cG w j x y z
    have k {X : ℕ} {x : ℝ} (hx : X ≤ x ∧ x ≤ X + 2 * H) : |x - (X + H : ℕ)| ≤ H := by
      push_cast; rw [abs_le]; /-> ⊢ -↑H ≤ x - (↑X + ↑H) ∧ x - (↑X + ↑H) ≤ ↑H -/ constructor <;> linarith only [hx.1, hx.2]
    exact cskip F hw hj (k hx) (k hy) (k hz) u
  --> u : ¬cuse w j (X + H) (Y + H) (Z + H) H = 0  ⊢ (long)
  rw [if_pos u]
  have tl : ctail w j ≤ 0 := mul_nonpos_of_nonpos_of_nonneg (min_le_right _ _) (exp_pos _).le
  have key : cvc w j * (((1 - r) * cP w H X 0 a j + r * cP w H X 0 (a + 1) j) * ((1 - s) * cP w H Y 1 b j + s * cP w H Y 1 (b + 1) j) *
      ((1 - t) * cP w H Z 2 c j + t * cP w H Z 2 (c + 1) j)) ≤ cG w j x y z := by
    have sg := (F.1 w hw j hj).2.1
    --> sg : if cvh w j = 0 then cvc w j ≤ 0 else 0 ≤ cvc w j
    have kx := kx j hj; have ky := ky j hj; have kz := kz j hj
    --> kx : if cvh w j = 0 then rexp (-(cvb w j * (x - ↑(cvz w j 0)) ^ 2)) ≤ (1 - r) * cP w H X 0 a j + r * cP w H X 0 (a + 1) j else (1 - r) * cP w H X 0 a j + r * cP w H X 0 (a + 1) j ∈ Set.Icc 0 (rexp (-(cvb w j * (x - ↑(cvz w j 0)) ^ 2)))
    --> ky : if cvh w j = 0 then rexp (-(cvb w j * (y - ↑(cvz w j 1)) ^ 2)) ≤ (1 - s) * cP w H Y 1 b j + s * cP w H Y 1 (b + 1) j else (1 - s) * cP w H Y 1 b j + s * cP w H Y 1 (b + 1) j ∈ Set.Icc 0 (rexp (-(cvb w j * (y - ↑(cvz w j 1)) ^ 2)))
    --> kz : if cvh w j = 0 then rexp (-(cvb w j * (z - ↑(cvz w j 2)) ^ 2)) ≤ (1 - t) * cP w H Z 2 c j + t * cP w H Z 2 (c + 1) j else (1 - t) * cP w H Z 2 c j + t * cP w H Z 2 (c + 1) j ∈ Set.Icc 0 (rexp (-(cvb w j * (z - ↑(cvz w j 2)) ^ 2)))
    rw [cG, mul_add (cvb w j), mul_add (cvb w j), neg_add, neg_add, exp_add, exp_add]
    --> ⊢ … ≤ cvc w j * (rexp (-(cvb w j * (x - ↑(cvz w j 0)) ^ 2)) * rexp (-(cvb w j * (y - ↑(cvz w j 1)) ^ 2)) * rexp (-(cvb w j * (z - ↑(cvz w j 2)) ^ 2)))
    have m3 {a b c A B C : ℝ} (a0 : 0 ≤ a) (b0 : 0 ≤ b) (c0 : 0 ≤ c) (h1 : a ≤ A) (h2 : b ≤ B) (h3 : c ≤ C) : a * b * c ≤ A * B * C :=
      mul_le_mul (mul_le_mul h1 h2 b0 (a0.trans h1)) h3 c0 (mul_nonneg (a0.trans h1) (b0.trans h2))
    split_ifs at sg kx ky kz
    --> h✝ : cvh w j = 0;  sg : cvc w j ≤ 0
    --> kx : rexp (-(cvb w j * (x - ↑(cvz w j 0)) ^ 2)) ≤ (1 - r) * cP w H X 0 a j + r * cP w H X 0 (a + 1) j
    --> ky : rexp (-(cvb w j * (y - ↑(cvz w j 1)) ^ 2)) ≤ (1 - s) * cP w H Y 1 b j + s * cP w H Y 1 (b + 1) j
    --> kz : rexp (-(cvb w j * (z - ↑(cvz w j 2)) ^ 2)) ≤ (1 - t) * cP w H Z 2 c j + t * cP w H Z 2 (c + 1) j
    · exact mul_le_mul_of_nonpos_left (m3 (exp_pos _).le (exp_pos _).le (exp_pos _).le kx ky kz) sg
    --> h✝ : ¬cvh w j = 0;  sg : 0 ≤ cvc w j
    --> kx : (1 - r) * cP w H X 0 a j + r * cP w H X 0 (a + 1) j ∈ Set.Icc 0 (rexp (-(cvb w j * (x - ↑(cvz w j 0)) ^ 2)))
    --> ky : (1 - s) * cP w H Y 1 b j + s * cP w H Y 1 (b + 1) j ∈ Set.Icc 0 (rexp (-(cvb w j * (y - ↑(cvz w j 1)) ^ 2)))
    --> kz : (1 - t) * cP w H Z 2 c j + t * cP w H Z 2 (c + 1) j ∈ Set.Icc 0 (rexp (-(cvb w j * (z - ↑(cvz w j 2)) ^ 2)))
    · exact mul_le_mul_of_nonneg_left (m3 kx.1 ky.1 kz.1 kx.2 ky.2 kz.2) sg
  linarith only [key, tl]

theorem cbad_ok {x y z : ℝ} (n X Y Z : ℕ) (h : cbad n w X Y Z = 0) (hx : X ≤ x ∧ x ≤ X + 2 * 2 ^ n)
    (hy : Y ≤ y ∧ y ≤ Y + 2 * 2 ^ n) (hz : Z ≤ z ∧ z ≤ Z + 2 * 2 ^ n) : 0 ≤ cF w x y z := by
  induction n using Nat.strong_induction_on generalizing X Y Z with | _ n ih => ?_
  --> ih : ∀ m < n, ∀ (X Y Z : ℕ), cbad m w X Y Z = 0 → ↑X ≤ x ∧ x ≤ ↑X + 2 * 2 ^ m → ↑Y ≤ y ∧ y ≤ ↑Y + 2 * 2 ^ m → ↑Z ≤ z ∧ z ≤ ↑Z + 2 * 2 ^ m → 0 ≤ cF w x y z
  rw [cbad] at h
  --> h : (if clow w X Y Z (2 ^ n) = 0 then 0 else if n = 0 then cvn 99 + 1 else ∑ i ∈ range 2, ∑ j ∈ range 2, ∑ k ∈ range 2, cbad (n - 1) w (X + i * 2 ^ n) (Y + j * 2 ^ n) (Z + k * 2 ^ n)) = 0
  split_ifs at h with a b
  --> a : clow w X Y Z (2 ^ n) = 0;  h : 0 = 0
  · refine ccell F hw (by positivity) ?_ ?_ ?_ a <;> push_cast <;> assumption
  --> a : ¬clow w X Y Z (2 ^ n) = 0;  b : ¬n = 0
  --> h : ∑ i ∈ range 2, ∑ j ∈ range 2, ∑ k ∈ range 2, cbad (n - 1) w (X + i * 2 ^ n) (Y + j * 2 ^ n) (Z + k * 2 ^ n) = 0
  · have s {x : ℝ} {X : ℕ} (h : X ≤ x ∧ x ≤ X + 2 * 2 ^ n) : ∃ i ∈ range 2,
        ((X + i * 2 ^ n : ℕ) : ℝ) ≤ x ∧ x ≤ ((X + i * 2 ^ n : ℕ) : ℝ) + 2 * 2 ^ (n - 1) := by
      rw [mul_pow_sub_one b]
      --> ⊢ ∃ i ∈ range 2, ↑(X + i * 2 ^ n) ≤ x ∧ x ≤ ↑(X + i * 2 ^ n) + 2 ^ n
      rcases le_total x (X + 2 ^ n) with q | q
      --> q : x ≤ ↑X + 2 ^ n
      · exact ⟨0, by simp, by push_cast; /-> ⊢ ↑X + 0 * 2 ^ n ≤ x ∧ x ≤ ↑X + 0 * 2 ^ n + 2 ^ n -/ constructor <;> linarith⟩
      --> q : ↑X + 2 ^ n ≤ x
      · exact ⟨1, by simp, by push_cast; /-> ⊢ ↑X + 1 * 2 ^ n ≤ x ∧ x ≤ ↑X + 1 * 2 ^ n + 2 ^ n -/ constructor <;> linarith⟩
    obtain ⟨i, i1, i2⟩ := s hx
    --> i : ℕ;  i1 : i ∈ range 2;  i2 : ↑(X + i * 2 ^ n) ≤ x ∧ x ≤ ↑(X + i * 2 ^ n) + 2 * 2 ^ (n - 1)
    obtain ⟨j, j1, j2⟩ := s hy
    --> j : ℕ;  j1 : j ∈ range 2;  j2 : ↑(Y + j * 2 ^ n) ≤ y ∧ y ≤ ↑(Y + j * 2 ^ n) + 2 * 2 ^ (n - 1)
    obtain ⟨k, k1, k2⟩ := s hz
    --> k : ℕ;  k1 : k ∈ range 2;  k2 : ↑(Z + k * 2 ^ n) ≤ z ∧ z ≤ ↑(Z + k * 2 ^ n) + 2 * 2 ^ (n - 1)
    exact ih (n - 1) (by omega) _ _ _ (sum_eq_zero_iff.1 (sum_eq_zero_iff.1 (sum_eq_zero_iff.1 h i i1) j j1) k k1) i2 j2 k2

theorem cF_nonneg (x y z : ℝ) : 0 ≤ cF w x y z := by
  wlog hz : 1073741824 ≤ z generalizing z
  --> this : ∀ (z : ℝ), 1073741824 ≤ z → 0 ≤ cF w x y z;  hz : ¬1073741824 ≤ z
  · refine (this (2147483648 - z) (by linarith)).trans_eq ?_
    --> ⊢ cF w x y (2147483648 - z) = cF w x y z
    rw [cF, cF, add_right_inj]
    --> ⊢ ∑ j ∈ range (cvn w * 16), cG w j x y (2147483648 - z) = ∑ j ∈ range (cvn w * 16), cG w j x y z
    have m (j) (hj : j ∈ range (cvn w * 16)) := F.2.1 w hw j (mem_range.1 hj)
    --> m : ∀ j ∈ range (cvn w * 16), cvm w j < cvn w * 16 ∧ cvm w (cvm w j) = j ∧ cvc w (cvm w j) = cvc w j ∧ cva w (cvm w j) = cva w j ∧ cvz w (cvm w j) 0 = cvz w j 0 ∧ cvz w (cvm w j) 1 = cvz w j 1 ∧ cvz w (cvm w j) 2 + cvz w j 2 = 2147483648
    refine sum_nbij' (cvm w) (cvm w) (fun j hj => mem_range.2 (m j hj).1) (fun j hj => mem_range.2 (m j hj).1)
      (fun j hj => (m j hj).2.1) (fun j hj => (m j hj).2.1) fun j hj => ?_
    --> j : ℕ;  hj : j ∈ range (cvn w * 16)  ⊢ cG w j x y (2147483648 - z) = cG w (cvm w j) x y z
    obtain ⟨-, -, a, b, c, d, e⟩ := m j hj
    --> a : cvc w (cvm w j) = cvc w j;  b : cva w (cvm w j) = cva w j;  c : cvz w (cvm w j) 0 = cvz w j 0
    --> d : cvz w (cvm w j) 1 = cvz w j 1;  e : cvz w (cvm w j) 2 + cvz w j 2 = 2147483648
    have e : (cvz w (cvm w j) 2 : ℝ) + cvz w j 2 = 2147483648 := by exact_mod_cast e
    simp only [cG, cvb, a, b, c, d, ← e]; congr 2; /-> ⊢ -(cva w j / 1073741824000000 * ((x - ↑(cvz w j 0)) ^ 2 + (y - ↑(cvz w j 1)) ^ 2 + (↑(cvz w (cvm w j) 2) + ↑(cvz w j 2) - z - ↑(cvz w j 2)) ^ 2)) = -(cva w j / 1073741824000000 * ((x - ↑(cvz w j 0)) ^ 2 + (y - ↑(cvz w j 1)) ^ 2 + (z - ↑(cvz w (cvm w j) 2)) ^ 2)) -/ ring
  --> hz : 1073741824 ≤ z
  have k0 := F.2.2.1.1 w hw
  --> k0 : 0 ≤ ck0 w
  by_cases h : 0 ≤ x ∧ x < 2147483648 ∧ 0 ≤ y ∧ y < 2147483648 ∧ z < 2147483648
  --> h : 0 ≤ x ∧ x < 2147483648 ∧ 0 ≤ y ∧ y < 2147483648 ∧ z < 2147483648
  · have s (x : ℝ) (n : ℕ) (a : 0 ≤ x) (b : x < n * 134217728) : ∃ i < n, (i : ℝ) * 134217728 ≤ x ∧ x ≤ i * 134217728 + 134217728 :=
      ⟨⌊x / 134217728⌋₊, (Nat.floor_lt (by positivity)).2 (by linarith),
        by linarith [Nat.floor_le (a := x / 134217728) (by positivity)], by linarith [Nat.lt_floor_add_one (x / 134217728)]⟩
    obtain ⟨i, i1, i2⟩ := s x 16 h.1 (by push_cast; /-> ⊢ x < 16 * 134217728 -/ linarith)
    --> i : ℕ;  i1 : i < 16;  i2 : ↑i * 134217728 ≤ x ∧ x ≤ ↑i * 134217728 + 134217728
    obtain ⟨j, j1, j2⟩ := s y 16 h.2.2.1 (by push_cast; /-> ⊢ y < 16 * 134217728 -/ linarith)
    --> j : ℕ;  j1 : j < 16;  j2 : ↑j * 134217728 ≤ y ∧ y ≤ ↑j * 134217728 + 134217728
    obtain ⟨k, k1, k2⟩ := s (z - 1073741824) 8 (by linarith) (by push_cast; /-> ⊢ z - 1073741824 < 8 * 134217728 -/ linarith)
    --> k : ℕ;  k1 : k < 8
    --> k2 : ↑k * 134217728 ≤ z - 1073741824 ∧ z - 1073741824 ≤ ↑k * 134217728 + 134217728
    have := F.2.2.1.2 (256 * w + 16 * j + i) (by omega) k k1
    --> this : cbad 26 ((256 * w + 16 * j + i) / 256) ((256 * w + 16 * j + i) % 16 * 134217728) ((256 * w + 16 * j + i) / 16 % 16 * 134217728) (1073741824 + k * 134217728) = 0
    rw [show (256 * w + 16 * j + i) % 16 = i by omega, show (256 * w + 16 * j + i) / 16 % 16 = j by omega, show (256 * w + 16 * j + i) / 256 = w by omega] at this
    --> this : cbad 26 w (i * 134217728) (j * 134217728) (1073741824 + k * 134217728) = 0
    refine cbad_ok F hw _ _ _ _ this ?_ ?_ ?_ <;> push_cast <;> constructor <;> linarith
  --> h : ¬(0 ≤ x ∧ x < 2147483648 ∧ 0 ≤ y ∧ y < 2147483648 ∧ z < 2147483648)
  · refine k0.trans (add_le_add le_rfl (sum_le_sum fun j hj => cfar F hw (mem_range.1 hj) ?_))
    --> j : ℕ;  hj : j ∈ range (cvn w * 16)
    --> ⊢ ↑(cvR w j) ^ 2 ≤ (x - ↑(cvz w j 0)) ^ 2 + (y - ↑(cvz w j 1)) ^ 2 + (z - ↑(cvz w j 2)) ^ 2
    have m (d) (hd : d < 3) : (cvR w j : ℝ) ≤ cvz w j d ∧ (cvz w j d : ℝ) + cvR w j ≤ 2147483648 := by
      exact_mod_cast (F.1 w hw j (mem_range.1 hj)).2.2 d hd
    contrapose! h
    --> h : (x - ↑(cvz w j 0)) ^ 2 + (y - ↑(cvz w j 1)) ^ 2 + (z - ↑(cvz w j 2)) ^ 2 < ↑(cvR w j) ^ 2
    --> ⊢ 0 ≤ x ∧ x < 2147483648 ∧ 0 ≤ y ∧ y < 2147483648 ∧ z < 2147483648
    have a := abs_lt_of_sq_lt_sq' (a := x - cvz w j 0) (b := cvR w j) (by linarith [sq_nonneg (y - cvz w j 1), sq_nonneg (z - cvz w j 2)]) (by positivity)
    --> a : -↑(cvR w j) < x - ↑(cvz w j 0) ∧ x - ↑(cvz w j 0) < ↑(cvR w j)
    have b := abs_lt_of_sq_lt_sq' (a := y - cvz w j 1) (b := cvR w j) (by linarith [sq_nonneg (x - cvz w j 0), sq_nonneg (z - cvz w j 2)]) (by positivity)
    --> b : -↑(cvR w j) < y - ↑(cvz w j 1) ∧ y - ↑(cvz w j 1) < ↑(cvR w j)
    have c := abs_lt_of_sq_lt_sq' (a := z - cvz w j 2) (b := cvR w j) (by linarith [sq_nonneg (y - cvz w j 1), sq_nonneg (x - cvz w j 0)]) (by positivity)
    --> c : -↑(cvR w j) < z - ↑(cvz w j 2) ∧ z - ↑(cvz w j 2) < ↑(cvR w j)
    have := m 0 (by omega); have := m 1 (by omega); have := m 2 (by omega)
    --> this✝¹ : ↑(cvR w j) ≤ ↑(cvz w j 0) ∧ ↑(cvz w j 0) + ↑(cvR w j) ≤ 2147483648
    --> this✝ : ↑(cvR w j) ≤ ↑(cvz w j 1) ∧ ↑(cvz w j 1) + ↑(cvR w j) ≤ 2147483648
    --> this : ↑(cvR w j) ≤ ↑(cvz w j 2) ∧ ↑(cvz w j 2) + ↑(cvR w j) ≤ 2147483648
    refine ⟨?_, ?_, ?_, ?_, ?_⟩ <;> linarith

def cpos (w j : ℕ) : Space := vec fun d => ((cvz w j d : ℝ) - 1073741824) / 32768000

theorem cover_ok (x : Space) : 0 ≤ cvk w + ∑ j ∈ range (cvn w * 16), cvc w j * gto (cva w j) (cpos w j) 0 x := by
  refine (cF_nonneg F hw (x 0 * 32768000 + 1073741824) (x 1 * 32768000 + 1073741824) (x 2 * 32768000 + 1073741824)).trans_eq
    (congrArg _ (sum_congr rfl fun j _ => ?_))
  --> j : ℕ;  x✝ : j ∈ range (cvn w * 16)
  --> ⊢ cG w j (x.ofLp 0 * 32768000 + 1073741824) (x.ofLp 1 * 32768000 + 1073741824) (x.ofLp 2 * 32768000 + 1073741824) = …
  simp only [cG, gto0, nsq, cvb]; congr 2
  --> ⊢ -(cva w j / 1073741824000000 * ((x.ofLp 0 * 32768000 + 1073741824 - ↑(cvz w j 0)) ^ 2 + (x.ofLp 1 * 32768000 + 1073741824 - ↑(cvz w j 1)) ^ 2 + (x.ofLp 2 * 32768000 + 1073741824 - ↑(cvz w j 2)) ^ 2)) = -cva w j * ((x - cpos w j).ofLp 0 ^ 2 + (x - cpos w j).ofLp 1 ^ 2 + (x - cpos w j).ofLp 2 ^ 2)
  simp [cpos, vec]; /-> ⊢ cva w j / 1073741824000000 * … = cva w j * ((x.ofLp 0 - (↑(cvz w j 0) - 1073741824) / 32768000) ^ 2 + (x.ofLp 1 - (↑(cvz w j 1) - 1073741824) / 32768000) ^ 2 + (x.ofLp 2 - (↑(cvz w j 2) - 1073741824) / 32768000) ^ 2) -/ ring
end Eng
end
end

-- Module Lng
def Lng.Facts : Prop :=
  (∀ «k» : ℕ, «k» < ((3 : ℕ) + (Numerics.«lK» (0 : ℕ))) → (((0 : ℝ) < (Numerics.«lc» «k»)) ∧ (((0 : ℝ) < (Numerics.«la» «k»)) ∧ (∀ «m» : ℕ, «m» < (2 : ℕ) → (∀ «c» : ℕ, «c» < (5 : ℕ) → ((0 : ℝ) ≤ (Numerics.«ls» «m» «k» «c»))))))) ∧
  (∀ «m» : ℕ, «m» < (2 : ℕ) → (∀ «a» : ℕ, … (the rest restates the numerics in Lean)
section
noncomputable section
namespace Eng
open QM Finset Real Numerics

theorem vec_d2 (x y : ℕ → ℝ) : ‖vec x - vec y‖ ^ 2 = ∑ d ∈ range 3, (x d - y d) ^ 2 := by
  simp [nsq, vec, sum_range_succ]

theorem pk_cloud {a : ℝ} (ha : 0 < a) : PosKernel fun x y : Space × ℝ =>
    lkc a (|x.2| + |y.2|) * exp (-lka a (|x.2| + |y.2|) * ‖x.1 - y.1‖ ^ 2) := by
  have h := (PosKernel.const (X := Space × ℝ) (show (0 : ℝ) ≤ 1 / √a ^ 3 by positivity)).mul
    (posKernel_cloud_overlap (fun x : Space × ℝ => x.1) (s := fun x => 1 / (2 * a) + |x.2|) fun x => by positivity)
  --> h : PosKernel fun x y => 1 / √a ^ 3 * (rexp (-‖x.1 - y.1‖ ^ 2 / (1 / (2 * a) + |x.2| + (1 / (2 * a) + |y.2|))) / √(1 / (2 * a) + |x.2| + (1 / (2 * a) + |y.2|)) ^ 3)
  convert h using 3 with x y
  --> x y : Space × ℝ
  --> ⊢ … = 1 / √a ^ 3 * (rexp (-‖x.1 - y.1‖ ^ 2 / (1 / (2 * a) + |x.2| + (1 / (2 * a) + |y.2|))) / √(1 / (2 * a) + |x.2| + (1 / (2 * a) + |y.2|)) ^ 3)
  have e : 1 / (2 * a) + |x.2| + (1 / (2 * a) + |y.2|) = (1 + a * (|x.2| + |y.2|)) / a := by field_simp; /-> ⊢ 1 + 2 * a * |x.2| + (1 + 2 * a * |y.2|) = 2 * (1 + a * (|x.2| + |y.2|)) -/ ring
  have := sqrt_pos.2 ha
  --> this : 0 < √a
  rw [e, sqrt_div' _ ha.le, lkc, lka]; /-> ⊢ 1 / √(1 + a * (|x.2| + |y.2|)) ^ 3 * rexp (-(a / (1 + a * (|x.2| + |y.2|))) * ‖x.1 - y.1‖ ^ 2) = 1 / √a ^ 3 * (rexp (-‖x.1 - y.1‖ ^ 2 / ((1 + a * (|x.2| + |y.2|)) / a)) / (√(1 + a * (|x.2| + |y.2|)) / √a) ^ 3) -/ field_simp

theorem level {a : ℝ} (ha : 0 < a) (q : ℕ → ℝ) {s : ℕ → ℝ} (hs : ∀ c < 5, 0 ≤ s c) (R : ℕ → Space) (N : ℕ) (z : ℕ → Space)
    (B : ℕ → ℕ → ℝ) (hB : ∀ y, quad N (fun i j => exp (-a * ‖z i - z j‖ ^ 2)) (vm N B y) ≤ ∑ i ∈ range N, y i ^ 2) :
    ∃ x0 : ℕ → ℝ, ∀ x : Config 19,
      ∑ i, ∑ c ∈ range 5, q c * (lkc a (s c) * exp (-lka a (s c) * ‖x i - R c‖ ^ 2)) - 19 / 2 -
      (∑ c ∈ range 5, ∑ e ∈ range 5, q c * (lkc a (s c + s e) * exp (-lka a (s c + s e) * ‖R c - R e‖ ^ 2)) * q e) / 2 +
      (∑ α ∈ range N, (∑ i, comb N (fun j => gto a (z j) 0) (B α) (x i) - x0 α) ^ 2) / 2 ≤
      ∑ i, ∑ j ∈ Iio i, exp (-a * ‖x i - x j‖ ^ 2) := by
  let J (x : Space) := ∑ c ∈ range 5, q c * (lkc a (s c) * exp (-lka a (s c) * ‖x - R c‖ ^ 2))
  refine ⟨fun α => ∑ j ∈ range N, B α j * J (z j), fun x => ?_⟩
  --> x : Config 19  ⊢ … + (∑ α ∈ range N, (… - (fun α => ∑ j ∈ range N, B α j * J (z j)) α) ^ 2) / 2 ≤ …
  let y (α : ℕ) := ∑ i, comb N (fun j => gto a (z j) 0) (B α) (x i) - ∑ j ∈ range N, B α j * J (z j)
  have h := (pk_cloud ha).onsager (fun i => (x i, 0)) ((range 5).disjSum (range N)) (Sum.elim q (vm N B y))
    (Sum.elim (fun c => (R c, s c)) fun j => (z j, 0))
  have z0 : lkc a 0 = 1 ∧ lka a 0 = a := by simp [lkc, lka]
  have ab (c) (hc : c ∈ range 5) : |s c| = s c := abs_of_nonneg (hs c (mem_range.1 hc))
  simp +contextual only [sum_disjSum, Sum.elim_inl, Sum.elim_inr, abs_zero, add_zero, zero_add, z0, one_mul, ab,
    sum_add_distrib, sum_sub_distrib] at h
  have e0 : ∑ i, exp (-a * ‖x i - x i‖ ^ 2) / 2 = 19 / 2 := by simp; /-> ⊢ 19 * 2⁻¹ = 19 / 2 -/ norm_num
  have e1 : ∑ j ∈ range N, ∑ c ∈ range 5, vm N B y j * (lkc a (s c) * exp (-lka a (s c) * ‖z j - R c‖ ^ 2)) * q c =
      ∑ j ∈ range N, vm N B y j * J (z j) := by
    simp only [J, mul_sum]; /-> ⊢ … = ∑ x ∈ range N, ∑ i ∈ range 5, vm N B y x * (q i * (lkc a (s i) * rexp (-lka a (s i) * ‖z x - R i‖ ^ 2))) -/ exact sum_congr rfl fun _ _ => sum_congr rfl fun _ _ => by ring
  have e2 : ∑ c ∈ range 5, ∑ j ∈ range N, q c * (lkc a (s c) * exp (-lka a (s c) * ‖R c - z j‖ ^ 2)) * vm N B y j =
      ∑ j ∈ range N, vm N B y j * J (z j) := by
    rw [← e1, sum_comm]; /-> ⊢ ∑ y_1 ∈ range N, ∑ x ∈ range 5, q x * (lkc a (s x) * rexp (-lka a (s x) * ‖R x - z y_1‖ ^ 2)) * vm N B y y_1 = ∑ j ∈ range N, ∑ c ∈ range 5, vm N B y j * (lkc a (s c) * rexp (-lka a (s c) * ‖z j - R c‖ ^ 2)) * q c -/ exact sum_congr rfl fun _ _ => sum_congr rfl fun _ _ => by rw [norm_sub_rev]; /-> x✝² : x✝³ ∈ range N;  x✝ : x✝¹ ∈ range 5  ⊢ q x✝¹ * (lkc a (s x✝¹) * rexp (-lka a (s x✝¹) * ‖z x✝³ - R x✝¹‖ ^ 2)) * vm N B y x✝³ = vm N B y x✝³ * (lkc a (s x✝¹) * rexp (-lka a (s x✝¹) * ‖z x✝³ - R x✝¹‖ ^ 2)) * q x✝¹ -/ ring
  have k (F : ℕ → ℝ) : ∑ j ∈ range N, vm N B y j * F j = ∑ α ∈ range N, y α * ∑ j ∈ range N, B α j * F j := by
    simp only [vm, sum_mul, mul_sum, mul_assoc]; /-> ⊢ ∑ j ∈ range N, ∑ x ∈ range N, y x * (B x j * F j) = ∑ x ∈ range N, ∑ i ∈ range N, y x * (B x i * F i) -/ exact sum_comm
  have e3 : ∑ i, ∑ j ∈ range N, vm N B y j * exp (-a * ‖x i - z j‖ ^ 2) - ∑ j ∈ range N, vm N B y j * J (z j) =
      ∑ α ∈ range N, y α ^ 2 := by
    simp only [k]
    --> ⊢ ∑ x_1, ∑ α ∈ range N, y α * ∑ j ∈ range N, B α j * rexp (-a * ‖x x_1 - z j‖ ^ 2) - ∑ α ∈ range N, y α * ∑ j ∈ range N, B α j * J (z j) = ∑ α ∈ range N, y α ^ 2
    rw [sum_comm, ← sum_sub_distrib]; refine sum_congr rfl fun α _ => ?_
    --> α : ℕ;  x✝ : α ∈ range N  ⊢ ∑ x_1, … - … = y α ^ 2
    rw [← mul_sum, ← mul_sub, sq]; /-> ⊢ y α * (∑ i, ∑ j ∈ range N, B α j * rexp (-a * ‖x i - z j‖ ^ 2) - ∑ j ∈ range N, B α j * J (z j)) = y α * y α -/ simp only [y, comb, gto0]
  have h2 := hB y
  --> h2 : quad N (fun i j => rexp (-a * ‖z i - z j‖ ^ 2)) (vm N B y) ≤ ∑ i ∈ range N, y i ^ 2
  rw [e0, e1, e2] at h
  unfold quad at h2
  --> h2 : ∑ i ∈ range N, ∑ j ∈ range N, vm N B y i * … i j * vm N B y j ≤ ∑ i ∈ range N, y i ^ 2
  change _ + (∑ α ∈ range N, y α ^ 2) / 2 ≤ _
  --> ⊢ … + (∑ α ∈ range N, y α ^ 2) / 2 ≤ …
  linarith

theorem int_comb {n : ℕ} {ρ : ℕ → Fn} (h : ∀ k < n, Trial (ρ k)) (c : ℕ → ℝ) {u : Fn} (hu : Trial u) :
    ∫ x, comb n ρ c x * u x = ∑ k ∈ range n, c k * ∫ x, ρ k x * u x :=
  isLin_int (by fun_prop) n c ρ fun k hk => (h k hk).rapid

theorem int_comm (f g : Fn) : ∫ x, f x * g x = ∫ x, g x * f x := by simp only [mul_comm]

theorem int_comb2 {n m : ℕ} {ρ σ : ℕ → Fn} (h : ∀ k < n, Trial (ρ k)) (h' : ∀ k < m, Trial (σ k)) (c d : ℕ → ℝ)
    {A : ℕ → ℕ → ℝ} (hA : ∀ i < n, ∀ j < m, A i j = ∫ x, ρ i x * σ j x) :
    ∫ x, comb n ρ c x * comb m σ d x = ∑ j ∈ range m, vm n A c j * d j := by
  rw [int_comm, int_comb h' d (u := comb n ρ c) (trial_comb c h)]
  --> ⊢ ∑ k ∈ range m, d k * ∫ (x : Space), σ k x * comb n ρ c x = ∑ j ∈ range m, vm n A c j * d j
  refine sum_congr rfl fun j hj => ?_
  --> j : ℕ;  hj : j ∈ range m  ⊢ d j * ∫ (x : Space), σ j x * comb n ρ c x = vm n A c j * d j
  rw [int_comm, int_comb h c (h' j (mem_range.1 hj)), mul_comm]; congr 1
  --> ⊢ ∑ k ∈ range n, c k * ∫ (x : Space), ρ k x * σ j x = vm n A c j
  exact sum_congr rfl fun i hi => by rw [hA i (mem_range.1 hi) j (mem_range.1 hj)]

def xg (m t : ℕ) : Fn := gto (xa m t) (vec (xz m t)) 0
def xk (m k q : ℕ) : Fn := comb (xN m k) (fun j => comb (bn m) (fun i x => xg m (xpt m k j) x * eps m i x) (xb m k q j)) fun _ => 1
def xf (m k α : ℕ) : Fn := comb (xN m k) (fun j => xg m (xpt m k j)) (xB m k α)

variable (P : Pipe.Facts) (H : Lng.Facts) {m : ℕ} (hm : m < 2)
include P H hm

theorem tri_eq {a b : ℕ} (ha : a < bM m) (hb : b < bM m) {e : ℝ} (he : 0 ≤ e) (z : ℕ → ℝ) :
    tri m (d1i m a 0) (d1i m b 0) 0 e (z 0) * tri m (d1i m a 1) (d1i m b 1) 1 e (z 1) * tri m (d1i m a 2) (d1i m b 2) 2 e (z 2) =
      pot (gto e (vec z) 0) (chi m a) (chi m b) := by
  have p1 := se_pos P (by omega) ha
  --> p1 : 0 < bse m (bsh m a)
  have p2 := se_pos P (by omega) hb
  --> p2 : 0 < bse m (bsh m b)
  simp only [pot, chi, Bas.chi, bas]
  --> ⊢ … = ∫ (x : Space), gto e (vec z) 0 x * (gto (bse m (bsh m a)) (vec (bsx m (bsh m a))) (fun k => bbl m a ↑k) x * gto (bse m (bsh m b)) (vec (bsx m (bsh m b))) (fun k => bbl m b ↑k) x)
  rw [gto_triple (by positivity), Fin.prod_univ_three]
  have x := H.2.1 m hm a ha
  --> x : ∀ d < 3, d1s m (d1i m a d) = bsh m a ∧ d1l m (d1i m a d) = bbl m a d  ⊢ (long)
  have y := H.2.1 m hm b hb
  --> y : ∀ d < 3, d1s m (d1i m b d) = bsh m b ∧ d1l m (d1i m b d) = bbl m b d  ⊢ (long)
  simp (disch := omega) only [tri, x, y]; rfl

theorem xg_trial {t : ℕ} (ht : t < xG m) : Trial (xg m t) := trial_gto (H.2.2.1 m hm t ht).1

theorem xH_eq {t a p : ℕ} (ht : t < xG m) (ha : a < bM m) (hp : p < bn m) : xH m t a p = pot (xg m t) (eps m p) (chi m a) := by
  have h4 : m < 4 := by omega
  rw [eps_eq P h4 hp, pot_comb (xg_trial P H hm ht).rapid.weight (fun k hk => chi_trial P h4 _ (eps_lt P h4 hp k hk)) _ (chi_trial P h4 a ha)]
  --> ⊢ xH m t a p = ∑ a_1 ∈ range (bcn m (bNB m + p)), boc0 m (bNB m + p) a_1 * pot (xg m t) (chi m (boi m (bNB m + p) a_1)) (chi m a)
  refine sum_congr rfl fun l hl => ?_
  --> l : ℕ;  hl : l ∈ range (bcn m (bNB m + p))
  --> ⊢ boc0 m (bNB m + p) l * (xJ m (xid m t 0) (d1i m (boi m (bNB m + p) l) 0) (d1i m a 0) * xJ m (xid m t 1) (d1i m (boi m (bNB m + p) l) 1) (d1i m a 1) * xJ m (xid m t 2) (d1i m (boi m (bNB m + p) l) 2) (d1i m a 2)) = boc0 m (bNB m + p) l * pot (xg m t) (chi m (boi m (bNB m + p) l)) (chi m a)
  obtain ⟨x, y⟩ := H.2.2.1 m hm t ht
  --> x : 0 < xa m t
  --> y : ∀ d < 3, x1a m (xid m t d) = xa m t ∧ x1z m (xid m t d) = xz m t d ∧ x1d m (xid m t d) = d
  rw [xg, ← tri_eq P H hm (eps_lt P h4 hp l (mem_range.1 hl)) ha x.le]
  --> ⊢ … = boc0 m (bNB m + p) l * (tri m (d1i m (boi m (bNB m + p) l) 0) (d1i m a 0) 0 (xa m t) (xz m t 0) * tri m (d1i m (boi m (bNB m + p) l) 1) (d1i m a 1) 1 (xa m t) (xz m t 1) * tri m (d1i m (boi m (bNB m + p) l) 2) (d1i m a 2) 2 (xa m t) (xz m t 2))
  simp (disch := omega) only [xJ, y]

theorem xH2_eq {t p q : ℕ} (ht : t < xG m) (hp : p < bn m) (hq : q < bn m) : xH2 m t p q = pot (xg m t) (eps m q) (eps m p) := by
  have h4 : m < 4 := by omega
  rw [eps_eq P h4 hq, pot_comb (xg_trial P H hm ht).rapid.weight (fun k hk => chi_trial P h4 _ (eps_lt P h4 hq k hk)) _ (eps_trial P h4 p hp)]
  --> ⊢ xH2 m t p q = ∑ a ∈ range (bcn m (bNB m + q)), boc0 m (bNB m + q) a * pot (xg m t) (chi m (boi m (bNB m + q) a)) (eps m p)
  refine sum_congr rfl fun l hl => ?_
  --> l : ℕ;  hl : l ∈ range (bcn m (bNB m + q))
  --> ⊢ boc0 m (bNB m + q) l * xH1 m t (boi m (bNB m + q) l) p = boc0 m (bNB m + q) l * pot (xg m t) (chi m (boi m (bNB m + q) l)) (eps m p)
  rw [xH1, xH_eq P H hm ht (eps_lt P h4 hq l (mem_range.1 hl)) hp, pot_comm]

variable {k : ℕ} (hk : k < 3)
include hk

theorem xp_trial (j : ℕ) (hj : j < xN m k) : Trial (xg m (xpt m k j)) := xg_trial P H hm (H.2.2.2.1 m hm k hk j hj).1
theorem xe_trial {j : ℕ} (hj : j < xN m k) (i : ℕ) (hi : i < bn m) : Trial fun x => xg m (xpt m k j) x * eps m i x := by
  have := xp_trial P H hm hk j hj; have := eps_trial P (by omega) i hi; /-> this✝ : Trial (xg m (xpt m k j));  this : Trial (eps m i) -/ fun_prop
theorem xc_trial (q j : ℕ) (hj : j < xN m k) : Trial (comb (bn m) (fun i x => xg m (xpt m k j) x * eps m i x) (xb m k q j)) :=
  trial_comb _ (xe_trial P H hm hk hj)
theorem xk_trial (q : ℕ) : Trial (xk m k q) := trial_comb _ (xc_trial P H hm hk q)
theorem xf_trial (α : ℕ) : Trial (xf m k α) := trial_comb _ (xp_trial P H hm hk)

theorem xk_int (q : ℕ) {u : Fn} (hu : Trial u) : ∫ x, xk m k q x * u x =
    ∑ j ∈ range (xN m k), ∑ i ∈ range (bn m), xb m k q j i * ∫ x, xg m (xpt m k j) x * eps m i x * u x := by
  rw [xk, int_comb (xc_trial P H hm hk q) _ hu]
  --> ⊢ ∑ k_1 ∈ range (xN m k), 1 * ∫ (x : Space), comb (bn m) (fun i x => xg m (xpt m k k_1) x * eps m i x) (xb m k q k_1) x * u x = …
  exact sum_congr rfl fun j hj => by rw [one_mul, int_comb (xe_trial P H hm hk (mem_range.1 hj)) _ hu]

theorem xKC_eq (q : ℕ) {a : ℕ} (ha : a < bM m) : xKC m k q a = ∫ x, xk m k q x * chi m a x := by
  rw [xk_int P H hm hk q (chi_trial P (by omega) a ha)]
  --> ⊢ xKC m k q a = ∑ j ∈ range (xN m k), ∑ i ∈ range (bn m), xb m k q j i * ∫ (x : Space), xg m (xpt m k j) x * eps m i x * chi m a x
  refine sum_congr rfl fun j hj => sum_congr rfl fun i hi => ?_
  --> j : ℕ;  hj : j ∈ range (xN m k);  i : ℕ;  hi : i ∈ range (bn m)
  --> ⊢ xb m k q j i * xH3 m (xpt m k j) a i = …
  rw [xH3, xH_eq P H hm (H.2.2.2.1 m hm k hk j (mem_range.1 hj)).1 ha (mem_range.1 hi)]; /-> ⊢ xb m k q j i * pot (xg m (xpt m k j)) (eps m i) (chi m a) = … -/ simp only [pot, mul_assoc]

theorem xKK_eq (q r : ℕ) : xKK m k q r = ∫ x, xk m k q x * xk m k r x := by
  rw [int_comm, xk_int P H hm hk r (xk_trial P H hm hk q)]
  --> ⊢ xKK m k q r = ∑ j ∈ range (xN m k), ∑ i ∈ range (bn m), xb m k r j i * ∫ (x : Space), xg m (xpt m k j) x * eps m i x * xk m k q x
  refine sum_congr rfl fun j hj => sum_congr rfl fun i hi => congrArg _ ?_
  --> j : ℕ;  hj : j ∈ range (xN m k);  i : ℕ;  hi : i ∈ range (bn m)
  --> ⊢ xT m k q j i = ∫ (x : Space), xg m (xpt m k j) x * eps m i x * xk m k q x
  rw [mem_range] at hi hj
  --> hj : j < xN m k;  hi : i < bn m
  rw [int_comm, xk_int P H hm hk q (xe_trial P H hm hk hj i hi), xT, if_pos hj]
  --> ⊢ ∑ l ∈ range (xN m k), xKh m k l j * ∑ p ∈ range (bn m), xb m k q l p * xH2 m (xpr m k l j) i p = ∑ j_1 ∈ range (xN m k), ∑ i_1 ∈ range (bn m), xb m k q j_1 i_1 * ∫ (x : Space), xg m (xpt m k j_1) x * eps m i_1 x * (xg m (xpt m k j) x * eps m i x)
  refine sum_congr rfl fun l hl => ?_
  --> l : ℕ;  hl : l ∈ range (xN m k)
  --> ⊢ … = ∑ i_1 ∈ range (bn m), xb m k q l i_1 * ∫ (x : Space), xg m (xpt m k l) x * eps m i_1 x * (xg m (xpt m k j) x * eps m i x)
  rw [mul_sum]; refine sum_congr rfl fun p hp => ?_
  --> p : ℕ;  hp : p ∈ range (bn m)
  --> ⊢ xKh m k l j * (xb m k q l p * xH2 m (xpr m k l j) i p) = xb m k q l p * ∫ (x : Space), xg m (xpt m k l) x * eps m p x * (xg m (xpt m k j) x * eps m i x)
  obtain ⟨-, a1, a2⟩ := H.2.2.2.1 m hm k hk l (mem_range.1 hl)
  --> a1 : xa m (xpt m k l) = la k
  --> a2 : ∀ j < xN m k, xpr m k l j < xG m ∧ xa m (xpr m k l j) = 2 * la k ∧ ∀ d < 3, 2 * xz m (xpr m k l j) d = xz m (xpt m k l) d + xz m (xpt m k j) d
  obtain ⟨b1, b2, b3⟩ := a2 j hj
  --> b1 : xpr m k l j < xG m;  b2 : xa m (xpr m k l j) = 2 * la k
  --> b3 : ∀ d < 3, 2 * xz m (xpr m k l j) d = xz m (xpt m k l) d + xz m (xpt m k j) d
  rw [mul_left_comm, xH2_eq P H hm b1 hi (mem_range.1 hp), pot, ← integral_const_mul]
  --> ⊢ xb m k q l p * ∫ (a : Space), xKh m k l j * (xg m (xpr m k l j) a * (eps m p a * eps m i a)) = …
  congr 2; ext x
  --> x : Space  ⊢ xKh m k l j * (xg m (xpr m k l j) x * (eps m p x * eps m i x)) = …
  have : xKh m k l j * xg m (xpr m k l j) x = xg m (xpt m k l) x * xg m (xpt m k j) x := by
    have c (d) (hd : d < 3) : xz m (xpr m k l j) d = (xz m (xpt m k l) d + xz m (xpt m k j) d) / 2 := by linarith [b3 d hd]
    simp only [xKh, xg, gto0, ← exp_add, a1, b2, (H.2.2.2.1 m hm k hk j hj).2.1, nsq]; congr 1
    simp [xd2, vec, sum_range_succ, c]; ring
  rw [← mul_assoc, this]; /-> ⊢ xg m (xpt m k l) x * xg m (xpt m k j) x * (eps m p x * eps m i x) = … -/ ring

theorem xk_fit {u : Fn} (hu : Trial u) (y : ℕ → ℝ) {κ : ℝ} (hκ : 0 < κ) :
    ∑ q ∈ range (bn m), vm (bM m) (fun a q => xbe m k q a) (fun a => ∫ x, chi m a x * u x) q * y q ≤
      ∑ q ∈ range (bn m), (∫ x, xk m k q x * u x) * y q + κ * (∫ x, u x ^ 2) + 1 / (4 * κ) * quad (bn m) (xRG m k) y := by
  have h4 : m < 4 := by omega
  have tk (q) (_ : q < bn m) := xk_trial P H hm hk q
  --> tk : ∀ q < bn m, Trial (xk m k q)
  have tc := chi_trial P h4
  --> tc : ∀ a < bM m, Trial (chi m a)
  let b := vm (bn m) (xbe m k) y
  have e1 := int_comb2 tk tk y y fun q _ r _ => xKK_eq P H hm hk q r
  --> e1 : ∫ (x : Space), comb (bn m) (xk m k) y x * comb (bn m) (xk m k) y x = ∑ j ∈ range (bn m), vm (bn m) (xKK m k) y j * y j
  have e2 := int_comb2 tk tc y b fun q _ a ha => xKC_eq P H hm hk q ha
  --> e2 : ∫ (x : Space), comb (bn m) (xk m k) y x * comb (bM m) (chi m) b x = ∑ j ∈ range (bM m), vm (bn m) (fun q a => xKC m k q a) y j * b j
  have e3 := int_comb2 tc tc b b fun _ ha _ hb => bS_eq P h4 ha hb
  --> e3 : ∫ (x : Space), comb (bM m) (chi m) b x * comb (bM m) (chi m) b x = ∑ j ∈ range (bM m), vm (bM m) (fun x x_1 => bS m x x_1) b j * b j
  have e4 := int_comb tk y hu
  --> e4 : ∫ (x : Space), comb (bn m) (xk m k) y x * u x = ∑ k_1 ∈ range (bn m), y k_1 * ∫ (x : Space), xk m k k_1 x * u x
  have e5 := int_comb tc b hu
  --> e5 : ∫ (x : Space), comb (bM m) (chi m) b x * u x = ∑ k ∈ range (bM m), b k * ∫ (x : Space), chi m k x * u x
  have t1 : Trial (comb _ _ y) := trial_comb y tk
  --> t1 : Trial (comb (bn m) (xk m k) y)
  have t2 : Trial (comb _ _ b) := trial_comb b tc
  --> t2 : Trial (comb (bM m) (chi m) b)
  generalize comb (bn m) (xk m k) y = f at *
  --> f : Space → ℝ;  e1 : ∫ (x : Space), f x * f x = ∑ j ∈ range (bn m), vm (bn m) (xKK m k) y j * y j
  --> e2 : ∫ (x : Space), f x * comb (bM m) (chi m) b x = …
  --> e4 : ∫ (x : Space), f x * u x = ∑ k_1 ∈ range (bn m), y k_1 * ∫ (x : Space), xk m k k_1 x * u x
  --> t1 : Trial f
  generalize comb (bM m) (chi m) b = g at *
  --> g : Space → ℝ
  --> e3 : ∫ (x : Space), g x * g x = ∑ j ∈ range (bM m), vm (bM m) (fun x x_1 => bS m x x_1) b j * b j
  --> e5 : ∫ (x : Space), g x * u x = ∑ k ∈ range (bM m), b k * ∫ (x : Space), chi m k x * u x
  --> t2 : Trial g
  --> e2 : ∫ (x : Space), f x * g x = ∑ j ∈ range (bM m), vm (bn m) (fun q a => xKC m k q a) y j * b j
  have h : ∫ x, g x * u x ≤ ∫ x, (f x * u x + κ * u x ^ 2 + 1 / (4 * κ) * (f x * f x - 2 * (f x * g x) + g x * g x)) := by
    refine integral_mono (by fun_prop) (by fun_prop) fun x => ?_
    --> x : Space
    --> ⊢ g x * u x ≤ f x * u x + κ * u x ^ 2 + 1 / (4 * κ) * (f x * f x - 2 * (f x * g x) + g x * g x)
    have : 0 ≤ 1 / (4 * κ) * (f x - g x + 2 * κ * u x) ^ 2 := by positivity
    refine sub_nonneg.1 (this.trans_eq ?_); field_simp; /-> ⊢ (f x - g x + κ * 2 * u x) ^ 2 = 4 * κ * u x * (f x + κ * u x) + (f x * (f x - g x * 2) + g x ^ 2) - 4 * κ * g x * u x -/ ring
  simp (disch := fun_prop) only [integral_add, integral_sub, integral_const_mul] at h
  --> h : ∫ (x : Space), g x * u x ≤ ((∫ (a : Space), f a * u a) + κ * ∫ (a : Space), u a ^ 2) + 1 / (4 * κ) * (((∫ (a : Space), f a * f a) - 2 * ∫ (a : Space), f a * g a) + ∫ (a : Space), g a * g a)
  rw [e1, e2, e3, e4, e5, quad_vm, quad_vm] at h
  --> h : ∑ k ∈ range (bM m), b k * ∫ (x : Space), chi m k x * u x ≤ ((∑ k_1 ∈ range (bn m), y k_1 * ∫ (x : Space), xk m k k_1 x * u x) + κ * ∫ (a : Space), u a ^ 2) + 1 / (4 * κ) * (quad (bn m) (xKK m k) y - 2 * ∑ j ∈ range (bM m), vm (bn m) (fun q a => xKC m k q a) y j * b j + quad (bM m) (fun x x_1 => bS m x x_1) b)
  unfold xRG xBS
  --> ⊢ … ≤ … + 1 / (4 * κ) * quad (bn m) (fun q r => xKK m k q r - 2 * ∑ a ∈ range (bM m), xKC m k q a * xbe m k r a + ∑ a ∈ range (bM m), (∑ a_1 ∈ range (bM m), xbe m k q a_1 * bS m a_1 a) * xbe m k r a) y
  rw [quad_add, quad_sand, quad_sub, quad_mul, quad_prod]
  --> ⊢ … ≤ … + 1 / (4 * κ) * (quad (bn m) (xKK m k) y - 2 * ∑ k_1 ∈ range (bM m), vm (bn m) (xKC m k) y k_1 * vm (bn m) (xbe m k) y k_1 + quad (bM m) (bS m) (vm (bn m) (xbe m k) y))
  simp only [mul_comm _ (y _)]
  --> ⊢ ∑ x ∈ range (bn m), y x * vm (bM m) (fun a q => xbe m k q a) … x ≤ ((∑ x ∈ range (bn m), y x * ∫ (x_1 : Space), xk m k x x_1 * u x_1) + κ * ∫ (x : Space), u x ^ 2) + …
  refine le_of_eq_of_le ?_ h
  --> ⊢ … = ∑ k ∈ range (bM m), b k * ∫ (x : Space), chi m k x * u x
  simp only [b, vm, sum_mul, mul_sum]; rw [sum_comm]
  --> ⊢ ∑ y_1 ∈ range (bM m), ∑ x ∈ range (bn m), y x * ((∫ (x : Space), chi m y_1 x * u x) * xbe m k x y_1) = ∑ x ∈ range (bM m), ∑ i ∈ range (bn m), y i * xbe m k i x * ∫ (x_1 : Space), chi m x x_1 * u x_1
  exact sum_congr rfl fun _ _ => sum_congr rfl fun _ _ => by ring

theorem xk_eq (q : ℕ) : xk m k q = fun x => ∑ α ∈ range (xN m k), 1 * ∑ p ∈ range (bn m), xA m k α q p * (xf m k α x * phi m p x) := by
  ext x
  --> x : Space
  --> ⊢ xk m k q x = ∑ α ∈ range (xN m k), 1 * ∑ p ∈ range (bn m), xA m k α q p * (xf m k α x * phi m p x)
  have (α) (h : α ∈ range (xN m k)) : 1 * ∑ p ∈ range (bn m), xA m k α q p * (xf m k α x * phi m p x) =
      xf m k α x * ∑ i ∈ range (bn m), xb1 m k α q i * eps m i x := by
    rw [one_mul, sum_congr rfl fun p hp => by rw [phi_eq P (by omega) (mem_range.1 hp)]]
    --> ⊢ ∑ p ∈ range (bn m), xA m k α q p * (xf m k α x * comb (bn m) (eps m) (bU m p) x) = …
    simp only [xb1, if_pos (mem_range.1 h), comb, sum_mul, mul_sum]; rw [sum_comm]
    --> ⊢ ∑ y ∈ range (bn m), ∑ x_1 ∈ range (bn m), xA m k α q x_1 * (xf m k α x * (bU m x_1 y * eps m y x)) = ∑ x_1 ∈ range (bn m), ∑ i ∈ range (bn m), xf m k α x * (xA m k α q i * bU m i x_1 * eps m x_1 x)
    exact sum_congr rfl fun _ _ => sum_congr rfl fun _ _ => by ring
  rw [sum_congr rfl this]
  --> ⊢ xk m k q x = ∑ x_1 ∈ range (xN m k), xf m k x_1 x * ∑ i ∈ range (bn m), xb1 m k x_1 q i * eps m i x
  simp only [xf, xk, comb, sum_mul_sum, one_mul]
  --> ⊢ ∑ x_1 ∈ range (xN m k), ∑ x_2 ∈ range (bn m), xb m k q x_1 x_2 * (xg m (xpt m k x_1) x * eps m x_2 x) = ∑ x_1 ∈ range (xN m k), ∑ i ∈ range (xN m k), ∑ j ∈ range (bn m), xB m k x_1 i * xg m (xpt m k i) x * (xb1 m k x_1 q j * eps m j x)
  conv_rhs => rw [sum_comm]
  --> ⊢ … = ∑ y ∈ range (xN m k), ∑ x_1 ∈ range (xN m k), ∑ j ∈ range (bn m), xB m k x_1 y * xg m (xpt m k y) x * (xb1 m k x_1 q j * eps m j x)
  refine sum_congr rfl fun j _ => ?_
  --> j : ℕ;  x✝ : j ∈ range (xN m k)
  --> ⊢ ∑ x_1 ∈ range (bn m), xb m k q j x_1 * (xg m (xpt m k j) x * eps m x_1 x) = ∑ x_1 ∈ range (xN m k), ∑ j_1 ∈ range (bn m), xB m k x_1 j * xg m (xpt m k j) x * (xb1 m k x_1 q j_1 * eps m j_1 x)
  rw [sum_comm]; simp only [xb, sum_mul]
  --> ⊢ ∑ x_1 ∈ range (bn m), ∑ i ∈ range (xN m k), xB m k i j * xb1 m k i q x_1 * (xg m (xpt m k j) x * eps m x_1 x) = ∑ y ∈ range (bn m), ∑ x_1 ∈ range (xN m k), xB m k x_1 j * xg m (xpt m k j) x * (xb1 m k x_1 q y * eps m y x)
  exact sum_congr rfl fun _ _ => sum_congr rfl fun _ _ => by ring

theorem xk_g1 (S : St) (q : ℕ) (g : Fn) : S.g1 (xk m k q) g =
    ∑ α ∈ range (xN m k), ∑ p ∈ range (bn m), xA m k α q p * S.g1 (fun y => xf m k α y * phi m p y) g := by
  have r (α p) (hp : p < bn m) : Rapid fun y => xf m k α y * phi m p y := by
    have := xf_trial P H hm hk α; have := (phi_orb P (b := m) (by omega)).trial p hp; /-> this✝ : Trial (xf m k α);  this : Trial (phi m p) -/ fun_prop
  rw [xk_eq P H hm hk]
  --> ⊢ S.g1 (fun x => ∑ α ∈ range (xN m k), 1 * ∑ p ∈ range (bn m), xA m k α q p * (xf m k α x * phi m p x)) g = …
  refine (S.g1_lin g _ _ _ fun α _ => rapid_comb _ (r α)).trans (sum_congr rfl fun α _ => ?_)
  --> α : ℕ;  x✝ : α ∈ range (xN m k)
  --> ⊢ (1 * (fun x => S.g1 x g) fun x => ∑ k_1 ∈ range (bn m), xA m k α q k_1 * (xf m k α x * phi m k_1 x)) = …
  rw [one_mul]; /-> ⊢ ((fun x => S.g1 x g) …) = … -/ exact S.g1_lin g _ _ _ (r α)

omit P H hm hk in
def Jk (m k : ℕ) : Fn := fun x => ∑ c ∈ range 5, lq m k c * (lkc (la k) (ls m k c) * exp (-lka (la k) (ls m k c) * ‖x - nuc m c‖ ^ 2))

omit hk in
theorem lka_pos {k c : ℕ} (hk : k < 3 + lK 0) (hc : c < 5) : 0 < lka (la k) (ls m k c) := by
  obtain ⟨-, a, b⟩ := H.1 k hk
  --> a : 0 < la k;  b : ∀ m < 2, ∀ c < 5, 0 ≤ ls m k c
  have := b m hm c hc
  --> this : 0 ≤ ls m k c
  unfold lka; /-> ⊢ 0 < la k / (1 + la k * ls m k c) -/ positivity

omit hk in
theorem Jk_trial {k : ℕ} (hk : k < 3 + lK 0) : Trial (Jk m k) :=
  trial_comb _ fun c hc => by have := lka_pos P H hm hk hc; /-> this : 0 < lka (la k) (ls m k c)  ⊢ Trial fun x => lkc (la k) (ls m k c) * rexp (-lka (la k) (ls m k c) * ‖x - nuc m c‖ ^ 2) -/ fun_prop (disch := assumption)

omit hk in
theorem level_int (S : St) {k : ℕ} (hk : k < 3 + lK 0) {N : ℕ} {g : ℕ → Fn} (hg : ∀ α, Trial (g α)) {x0 : ℕ → ℝ}
    (h : ∀ x : Config 19, ∑ i, Jk m k (x i) - 19 / 2 - lD m k / 2 + (∑ α ∈ range N, (∑ i, g α (x i) - x0 α) ^ 2) / 2 ≤
      ∑ i, ∑ j ∈ Iio i, exp (-la k * ‖x i - x j‖ ^ 2)) :
    ∑ i, (∫ x, Jk m k (x i) * S.ψ x ^ 2) - (19 + lD m k) / 2 + (∑ α ∈ range N, ∫ x, (∑ i, g α (x i) - x0 α) ^ 2 * S.ψ x ^ 2) / 2 ≤
      ∑ i, ∑ j ∈ Iio i, ∫ x, exp (-la k * ‖x i - x j‖ ^ 2) * S.ψ x ^ 2 := by
  have t := Jk_trial P H hm hk
  --> t : Trial (Jk m k)
  have hψ := S.hT
  --> hψ : Test S.ψ
  have a0 := (H.1 k hk).2.1
  --> a0 : 0 < la k
  obtain ⟨G, tG, eG⟩ : ∃ G : Fn, Trial G ∧ ∀ z, exp (-la k * ‖z‖ ^ 2) = G z := ⟨_, by fun_prop (disch := assumption), fun _ => rfl⟩
  simp only [eG] at h ⊢
  --> h : ∀ (x : Config 19), … ≤ ∑ x_1, ∑ x_2 < x_1, G (x x_1 - x x_2)
  --> ⊢ … ≤ ∑ x, ∑ x_1 < x, ∫ (x_2 : Config 19), G (x_2 x - x_2 x_1) * S.ψ x_2 ^ 2
  have : ∫ x, (∑ i, Jk m k (x i) * S.ψ x ^ 2 - (19 + lD m k) / 2 * S.ψ x ^ 2 +
      (∑ α ∈ range N, (∑ i, g α (x i) - x0 α) ^ 2 * S.ψ x ^ 2) / 2) ≤ ∫ x, ∑ i, ∑ j ∈ Iio i, G (x i - x j) * S.ψ x ^ 2 := by
    refine integral_mono (by fun_prop) (by fun_prop) fun x => ?_
    --> x : Config 19
    --> ⊢ ∑ i, Jk m k (x i) * S.ψ x ^ 2 - (19 + lD m k) / 2 * S.ψ x ^ 2 + (∑ α ∈ range N, (∑ i, g α (x i) - x0 α) ^ 2 * S.ψ x ^ 2) / 2 ≤ ∑ i, ∑ j < i, G (x i - x j) * S.ψ x ^ 2
    simp only [← sum_mul]
    --> ⊢ (∑ i, Jk m k (x i)) * S.ψ x ^ 2 - (19 + lD m k) / 2 * S.ψ x ^ 2 + (∑ i ∈ range N, (∑ i_1, g i (x i_1) - x0 i) ^ 2) * S.ψ x ^ 2 / 2 ≤ (∑ i, ∑ i_1 < i, G (x i - x i_1)) * S.ψ x ^ 2
    linarith [mul_le_mul_of_nonneg_right (h x) (sq_nonneg (S.ψ x))]
  simpa (disch := (intros; fun_prop)) only [integral_add, integral_sub, integral_finsetSum, integral_div, integral_const_mul, S.h1, mul_one] using this

omit hk in
theorem level_lo (S : St) {k : ℕ} (hk : k < 3 + lK 0) : ∑ i, (∫ x, Jk m k (x i) * S.ψ x ^ 2) - (19 + lD m k) / 2 ≤
      ∑ i, ∑ j ∈ Iio i, ∫ x, exp (-la k * ‖x i - x j‖ ^ 2) * S.ψ x ^ 2 := by
  obtain ⟨x0, h⟩ := level (H.1 k hk).2.1 (lq m k) ((H.1 k hk).2.2 m hm) (nuc m) 0 0 0 (by simp [quad])
  --> x0 : ℕ → ℝ
  simp only [nuc, vec_d2] at h
  simpa only [sum_range_zero, zero_div, add_zero] using level_int P H hm S hk (N := 0) (x0 := x0) (g := fun _ => gto 1 0 0) (fun _ => trial_gto one_pos) h

theorem level_hi (S : St) (hn : S.n = bn m) (hf : S.f = phi m) :
    ∑ i, (∫ x, Jk m k (x i) * S.ψ x ^ 2) - (19 + lD m k) / 2 + (∑ q ∈ range (bn m), S.g1 (xk m k q) (phi m q) -
      (S4 (bn m) fun p q r s => (∑ α ∈ range (xN m k), xA m k α p q * xA m k α r s) * inner ℝ (S.E p q) (S.E r s)) / 2) ≤
      ∑ i, ∑ j ∈ Iio i, ∫ x, exp (-la k * ‖x i - x j‖ ^ 2) * S.ψ x ^ 2 := by
  have hk' : k < 3 + lK 0 := by omega
  obtain ⟨x0, h⟩ := level (H.1 k hk').2.1 (lq m k) ((H.1 k hk').2.2 m hm) (nuc m) (xN m k) (fun j => vec (xz m (xpt m k j))) (xB m k) (fun y => by
    --> y : ℕ → ℝ
    --> ⊢ quad (xN m k) (fun i j => rexp (-la k * ‖vec (xz m (xpt m k i)) - vec (xz m (xpt m k j))‖ ^ 2)) (vm (xN m k) (xB m k) y) ≤ ∑ i ∈ range (xN m k), y i ^ 2
    have : 0 ≤ quad _ _ y := H.2.2.2.2.1 m hm k hk y
    --> this : 0 ≤ quad (xN m k) (fun a b => (if a = b then 1 else 0) - ∑ j ∈ range (xN m k), (∑ i ∈ range (xN m k), xB m k a i * xK m k i j) * xB m k b j) y
    simp only [quad_sub, quad_sand, quad_dg, one_mul, sub_nonneg] at this
    --> this : quad (xN m k) (xK m k) (vm (xN m k) (xB m k) y) ≤ ∑ x ∈ range (xN m k), y x ^ 2
    simp only [vec_d2]; /-> ⊢ quad (xN m k) (fun i j => rexp (-la k * ∑ d ∈ range 3, (xz m (xpt m k i) d - xz m (xpt m k j) d) ^ 2)) (vm (xN m k) (xB m k) y) ≤ ∑ i ∈ range (xN m k), y i ^ 2 -/ exact this)
  --> x0 : ℕ → ℝ
  have e (α) : comb (xN m k) (fun j => gto (la k) (vec (xz m (xpt m k j))) 0) (xB m k α) = xf m k α := by
    ext x; /-> x : Space  ⊢ comb (xN m k) (fun j => gto (la k) (vec (xz m (xpt m k j))) 0) (xB m k α) x = xf m k α x -/ exact sum_congr rfl fun j hj => by simp only [xg, (H.2.2.2.1 m hm k hk j (mem_range.1 hj)).2.1]
  simp only [nuc, vec_d2, e] at h
  refine le_trans (add_le_add le_rfl ?_) (level_int P H hm S hk' (xf_trial P H hm hk) h)
  --> ⊢ … - … ≤ (∑ α ∈ range (xN m k), ∫ (x : Config 19), (∑ i, xf m k α (x i) - x0 α) ^ 2 * S.ψ x ^ 2) / 2
  have u := sum_le_sum fun α (_ : α ∈ range (xN m k)) => S.uncertain (xf_trial P H hm hk α) (x0 α) (A := xA m k α) (fun _ _ _ _ => by simp [xA])
  --> u : ∑ i ∈ range (xN m k), ((2 * S2 S.n fun q p => xA m k i q p * S.g1 (fun y => xf m k i y * S.f p y) (S.f q)) - S4 S.n fun p q r s => xA m k i p q * xA m k i r s * inner ℝ (S.E p q) (S.E r s)) ≤ ∑ i ∈ range (xN m k), ∫ (x : Config 19), (∑ i_1, xf m k i (x i_1) - x0 i) ^ 2 * S.ψ x ^ 2
  rw [hn, hf, sum_sub_distrib, ← mul_sum] at u
  --> u : ((2 * ∑ i ∈ range (xN m k), S2 (bn m) fun q p => xA m k i q p * S.g1 (fun y => xf m k i y * phi m p y) (phi m q)) - ∑ x ∈ range (xN m k), S4 (bn m) fun p q r s => xA m k x p q * xA m k x r s * inner ℝ (S.E p q) (S.E r s)) ≤ …
  have e1 : ∑ q ∈ range (bn m), S.g1 (xk m k q) (phi m q) = ∑ α ∈ range (xN m k), S2 (bn m) fun q p =>
      xA m k α q p * S.g1 (fun y => xf m k α y * phi m p y) (phi m q) := by
    simp only [xk_g1 P H hm hk]; /-> ⊢ ∑ x ∈ range (bn m), ∑ α ∈ range (xN m k), ∑ p ∈ range (bn m), xA m k α x p * S.g1 (fun y => xf m k α y * phi m p y) (phi m x) = … -/ exact sum_comm
  have e2 (F : ℕ → ℕ → ℕ → ℕ → ℕ → ℝ) (N : ℕ) : (S4 (bn m) fun p q r s => ∑ α ∈ range N, F α p q r s) = ∑ α ∈ range N, S4 (bn m) (F α) := by
    induction N with
    --> ⊢ (S4 (bn m) fun p q r s => ∑ α ∈ range 0, F α p q r s) = ∑ α ∈ range 0, S4 (bn m) (F α)
    | zero => simp [S4]
    --> ih : (S4 (bn m) fun p q r s => ∑ α ∈ range N, F α p q r s) = ∑ α ∈ range N, S4 (bn m) (F α)
    --> ⊢ (S4 (bn m) fun p q r s => ∑ α ∈ range (N + 1), F α p q r s) = ∑ α ∈ range (N + 1), S4 (bn m) (F α)
    | succ N ih => simp only [sum_range_succ, S4_add, ih]
  simp only [e1, sum_mul, e2]; /-> ⊢ (∑ α ∈ range (xN m k), S2 (bn m) fun q p => xA m k α q p * S.g1 (fun y => xf m k α y * phi m p y) (phi m q)) - (∑ α ∈ range (xN m k), S4 (bn m) fun p q r s => xA m k α p q * xA m k α r s * inner ℝ (S.E p q) (S.E r s)) / 2 ≤ … -/ linarith
end Eng
end
end

-- Module Ext
def Ext.Facts : Prop :=
  (∀ «j» : ℕ, «j» < (Numerics.«uK» (0 : ℕ)) → ((0 : ℝ) ≤ (Numerics.«ua» «j»))) ∧
  (∀ «m» : ℕ, «m» < (2 : ℕ) → (((3 : ℕ) ≤ (Numerics.«bn» «m»)) ∧ (∀ «p» : ℕ, «p» < (Numerics.«bn» «m») → (∀ «k» : ℕ, «k» < (Numerics.«bcn» «m» ((Numerics.«bNB» «m») + «p»)) → ((Numerics.«boi» … (the rest restates the numerics in Lean)
section
set_option maxHeartbeats 300000
noncomputable section
namespace Eng
open QM Finset Real Numerics

def Uk : ℝ → ℝ := gsum (uK 0) uc ua
def eta (m c j : ℕ) : Fn := comb (bcn m (eo m c j)) (fun k => chi m (boi m (eo m c j) k)) (boc m (eo m c j))
def UU (f f' g g' : Fn) : ℝ := BB Uk (fun x => f x * g x) fun x => f' x * g' x
def Bf (m c : ℕ) (f g : Fn) : ℝ := ∑ j ∈ range (en c), ec m c j * UU (eta m c j) (eta m c j) f g

theorem rapid_mul {f g : Fn} (hf : Trial f) (hg : Trial g) : Rapid fun x => f x * g x := by fun_prop
theorem UU_comm (f f' g g') : UU f f' g g' = UU g g' f f' := by simp only [UU, mul_comm (f _), mul_comm (f' _)]

section
variable (hU : Weight fun z : Space => Uk ‖z‖) {f f' g g' : Fn} (hf : Trial f) (hf' : Trial f')
include hU hf hf'
theorem UU_comb {n k : ℕ} {ρ σ : ℕ → Fn} (hρ : ∀ i < n, Trial (ρ i)) (hσ : ∀ i < k, Trial (σ i)) (c d : ℕ → ℝ) :
    UU f f' (comb n ρ c) (comb k σ d) = ∑ i ∈ range n, ∑ j ∈ range k, c i * d j * UU f f' (ρ i) (σ j) := by
  simp only [UU, comb, mul_sum, mul_left_comm (f _), mul_left_comm (f' _)]
  --> ⊢ (BB Uk (fun x => ∑ x_1 ∈ range n, c x_1 * (f x * ρ x_1 x)) fun x => ∑ x_1 ∈ range k, d x_1 * (f' x * σ x_1 x)) = ∑ i ∈ range n, ∑ j ∈ range k, c i * d j * BB Uk (fun x => f x * ρ i x) fun x => f' x * σ j x
  rw [BB, interaction_sum_sum hU _ _ c d (fun i hi => rapid_mul hf (hρ i (mem_range.1 hi))) fun i hi => rapid_mul hf' (hσ i (mem_range.1 hi))]
  --> ⊢ ∑ i ∈ range n, c i * ∑ j ∈ range k, d j * ∫ (x : Space) (y : Space), f x * ρ i x * (f' y * σ j y) * Uk ‖x - y‖ = …
  simp only [BB, mul_sum, mul_assoc (c _)]

theorem UU_swap (hg : Trial g) (hg' : Trial g') : UU f f' g g' = UU f' f g' g := BB_comm hU (rapid_mul hf hg) (rapid_mul hf' hg')

omit hU in
theorem tens_trial : Trial fun y : Config 2 => f (y 0) * f' (y 1) := by fun_prop

theorem UU_int (hg : Trial g) (hg' : Trial g') : ∫ y : Config 2, Uk ‖y 0 - y 1‖ * (f (y 0) * f' (y 1)) * (g (y 0) * g' (y 1)) = UU f f' g g' := by
  have i (W g h : Config 2 → ℝ) (hW : Weight W) (hg : Trial g) (hh : Trial h) : Integrable fun y => W y * g y * h y := by fun_prop
  have mp := (volume_preserving_finTwoArrow Space).symm
  --> mp : MeasurePreserving (⇑MeasurableEquiv.finTwoArrow.symm) volume volume
  have J := (mp.integrable_comp_emb (MeasurableEquiv.measurableEmbedding _)).2 (i _ _ _ (weight_rel hU (0 : Fin 2) 1) (tens_trial hf hf') (tens_trial hg hg'))
  --> J : Integrable ((fun y => Uk ‖y 0 - y 1‖ * (f (y 0) * f' (y 1)) * (g (y 0) * g' (y 1))) ∘ ⇑MeasurableEquiv.finTwoArrow.symm) volume
  rw [← mp.integral_comp', Measure.volume_eq_prod, integral_prod _ (by exact J)]
  --> ⊢ ∫ (x : Space) (y : Space), Uk ‖MeasurableEquiv.finTwoArrow.symm (x, y) 0 - MeasurableEquiv.finTwoArrow.symm (x, y) 1‖ * (f (MeasurableEquiv.finTwoArrow.symm (x, y) 0) * f' (MeasurableEquiv.finTwoArrow.symm (x, y) 1)) * (g (MeasurableEquiv.finTwoArrow.symm (x, y) 0) * g' (MeasurableEquiv.finTwoArrow.symm (x, y) 1)) = UU f f' g g'
  unfold UU BB; congr 1; ext x; congr 1; ext y
  --> x y : Space  ⊢ … = (fun x => f x * g x) x * (fun x => f' x * g' x) y * Uk ‖x - y‖
  simp; /-> ⊢ Uk ‖x - y‖ * (f x * f' y) * (g x * g' y) = f x * g x * (f' y * g' y) * Uk ‖x - y‖ -/ ring
end

def UP (F G : Config 2 → ℝ) : ℝ := ∫ y : Config 2, Uk ‖y 0 - y 1‖ * F y * G y
theorem UP_comm (F G) : UP F G = UP G F := by simp only [UP, mul_right_comm]

section
variable {ι : Type} {s : Finset ι} {F : ι → Config 2 → ℝ} (hF : ∀ a ∈ s, Trial (F a)) (c : ι → ℝ)
include hF
theorem sum2_trial : Trial fun y => ∑ a ∈ s, c a * F a y := by
  apply Trial.sum; intro a ha; have := hF a ha; /-> a : ι;  ha : a ∈ s;  this : Trial (F a)  ⊢ Trial fun x => c a * F a x -/ fun_prop

theorem sum2_int {W : Config 2 → ℝ} (hW : Weight W) : ∫ y, (∑ a ∈ s, c a * F a y) * W y = ∑ a ∈ s, c a * ∫ y, F a y * W y := by
  simp only [sum_mul, mul_assoc, ← integral_const_mul]
  --> ⊢ ∫ (y : Config 2), ∑ x ∈ s, c x * (F x y * W y) = ∑ x ∈ s, ∫ (a : Config 2), c x * (F x a * W a)
  exact integral_finsetSum _ fun k hk => by have := hF k hk; /-> k : ι;  hk : k ∈ s;  this : Trial (F k)  ⊢ Integrable (fun y => c k * (F k y * W y)) volume -/ fun_prop

theorem UP_sum (hU : Weight fun z : Space => Uk ‖z‖) {G : Config 2 → ℝ} (hG : Trial G) :
    UP (fun y => ∑ a ∈ s, c a * F a y) G = ∑ a ∈ s, c a * UP (F a) G := by
  have i (W : Config 2 → ℝ) (hW : Weight W) : Weight fun y => W y * G y := by fun_prop
  simpa only [UP, mul_assoc, mul_left_comm (Uk _)] using sum2_int hF c (i _ (weight_rel hU (0 : Fin 2) 1))
end

section
variable (hU : Weight fun z : Space => Uk ‖z‖) {n : ℕ} {F : ℕ → ℕ → Config 2 → ℝ} (hF : ∀ p < n, ∀ q < n, Trial (F p q))
include hF
theorem gen_trial (a : ℕ × ℕ) (h : a ∈ range n ×ˢ range n) : Trial (F a.1 a.2) := by
  simp only [mem_product, mem_range] at h; /-> h : a.1 < n ∧ a.2 < n -/ exact hF _ h.1 _ h.2

include hU
theorem gen_U (e : ℕ → ℕ → ℝ) : Q4 n (fun p q r s => UP (F p q) (F r s)) e =
    UP (fun y => ∑ a ∈ range n ×ˢ range n, e a.1 a.2 * F a.1 a.2 y) fun y => ∑ a ∈ range n ×ˢ range n, e a.1 a.2 * F a.1 a.2 y := by
  rw [UP_sum (gen_trial hF) _ hU (sum2_trial (gen_trial hF) _), sum_product]
  --> ⊢ … = ∑ x ∈ range n, ∑ y ∈ range n, e (x, y).1 (x, y).2 * UP (F (x, y).1 (x, y).2) …
  refine S2_congr fun p hp q hq => ?_
  --> p : ℕ;  hp : p < n;  q : ℕ;  hq : q < n
  --> ⊢ ∑ r ∈ range n, ∑ s ∈ range n, (fun p q r s => (fun p q r s => UP (F p q) (F r s)) p q r s * (e p q * e r s)) p q r s = e (p, q).1 (p, q).2 * UP (F (p, q).1 (p, q).2) …
  rw [UP_comm, UP_sum (gen_trial hF) _ hU (hF p hp q hq), mul_sum, sum_product]
  --> ⊢ … = ∑ x ∈ range n, ∑ y ∈ range n, e (p, q).1 (p, q).2 * (e (x, y).1 (x, y).2 * UP (F (x, y).1 (x, y).2) (F p q))
  exact S2_congr fun r _ s _ => by simp only [UP_comm (F p q)]; /-> r : ℕ;  x✝¹ : r < n;  s : ℕ;  x✝ : s < n  ⊢ UP (F r s) (F p q) * (e p q * e r s) = e p q * (e r s * UP (F r s) (F p q)) -/ ring

theorem gen_nonneg (h : ∀ r > 0, 0 ≤ Uk r) (e) : 0 ≤ Q4 n (fun p q r s => UP (F p q) (F r s)) e := by
  rw [gen_U hU hF]
  --> ⊢ 0 ≤ UP (fun y => ∑ a ∈ range n ×ˢ range n, e a.1 a.2 * F a.1 a.2 y) fun y => ∑ a ∈ range n ×ˢ range n, e a.1 a.2 * F a.1 a.2 y
  refine integral_nonneg_of_ae (ae_distinct.mono fun y hy => ?_)
  --> y : Config 2;  hy : ∀ (i j : Fin 2), i ≠ j → y i ≠ y j
  --> ⊢ 0 y ≤ (fun y => Uk ‖y 0 - y 1‖ * … y * (fun y => …) y) y
  simp only [mul_assoc (Uk _)]; /-> ⊢ 0 y ≤ Uk ‖y 0 - y 1‖ * ((∑ a ∈ range n ×ˢ range n, e a.1 a.2 * F a.1 a.2 y) * …) -/ exact mul_nonneg (h _ (norm_sub_pos_iff.2 (hy 0 1 (by decide)))) (mul_self_nonneg _)

theorem gen_bazley {S : ℝ → ℝ} (hS : Weight fun z : Space => S ‖z‖) (h : ∀ r > 0, 0 < S r ∧ 1 ≤ Uk r * S r) {u : Config 2 → ℝ} (hu : Test u) (e) :
    2 * (S2 n fun p q => e p q * ∫ y, F p q y * u y) - Q4 n (fun p q r s => UP (F p q) (F r s)) e ≤ ∫ y, S ‖y 0 - y 1‖ * u y ^ 2 := by
  have e1 := sum2_int (gen_trial hF) (fun a => e a.1 a.2) hu.rapid.weight
  --> e1 : ∫ (y : Config 2), (∑ a ∈ range n ×ˢ range n, e a.1 a.2 * F a.1 a.2 y) * u y = ∑ a ∈ range n ×ˢ range n, e a.1 a.2 * ∫ (y : Config 2), F a.1 a.2 y * u y
  rw [sum_product] at e1
  --> e1 : … = ∑ x ∈ range n, ∑ y ∈ range n, e (x, y).1 (x, y).2 * ∫ (y_1 : Config 2), F (x, y).1 (x, y).2 y_1 * u y_1
  rw [S2, ← e1, gen_U hU hF]
  --> ⊢ ((2 * ∫ (y : Config 2), (∑ a ∈ range n ×ˢ range n, e a.1 a.2 * F a.1 a.2 y) * u y) - UP (fun y => ∑ a ∈ range n ×ˢ range n, e a.1 a.2 * F a.1 a.2 y) fun y => ∑ a ∈ range n ×ˢ range n, e a.1 a.2 * F a.1 a.2 y) ≤ …
  have key (U S g : Config 2 → ℝ) (hU : Weight U) (hS : Weight S) (hg : Trial g) (h : ∀ᵐ y, 0 < S y ∧ 1 ≤ U y * S y) :
      2 * (∫ y, g y * u y) - ∫ y, U y * g y * g y ≤ ∫ y, S y * u y ^ 2 := by
    rw [← integral_const_mul, ← integral_sub (by fun_prop) (by fun_prop)]
    --> ⊢ ∫ (a : Config 2), 2 * (g a * u a) - U a * g a * g a ≤ ∫ (y : Config 2), S y * u y ^ 2
    refine integral_mono_ae (by fun_prop) (by fun_prop) (h.mono fun y hy => le_of_mul_le_mul_left ?_ hy.1)
    --> y : Config 2;  hy : 0 < S y ∧ 1 ≤ U y * S y
    --> ⊢ S y * (fun a => 2 * (g a * u a) - U a * g a * g a) y ≤ S y * (fun y => S y * u y ^ 2) y
    linarith [sq_nonneg (S y * u y - g y), mul_le_mul_of_nonneg_right hy.2 (sq_nonneg (g y))]
  exact key _ _ _ (weight_rel hU 0 1) (weight_rel hS 0 1) (sum2_trial (gen_trial hF) _)
    (ae_distinct.mono fun y hy => h _ (norm_sub_pos_iff.2 (hy 0 1 (by decide))))
end

def eFn (m c : ℕ) (y : Config 2) : ℝ := ∑ j ∈ range (en c), ec m c j * (eta m c j (y 0) * eta m c j (y 1))

theorem hermiteSum_z (a A l b B k F) : hermiteSum a A l b B k F =
    ∑ v ∈ range (l 2 + k 2 + 1), qm_product a (A 2) (l 2) b (B 2) (k 2) v *
    ∑ t ∈ range (l 0 + k 0 + 1), qm_product a (A 0) (l 0) b (B 0) (k 0) t *
    ∑ u ∈ range (l 1 + k 1 + 1), qm_product a (A 1) (l 1) b (B 1) (k 1) u * F ![t, u, v] := by
  simp only [hermiteSum, mul_sum]; symm
  rw [sum_comm]; refine sum_congr rfl fun _ _ => ?_
  --> x✝¹ : ℕ;  x✝ : x✝¹ ∈ range (l 0 + k 0 + 1)  ⊢ (long)
  rw [sum_comm]; exact sum_congr rfl fun _ _ => sum_congr rfl fun _ _ => by ring

section
variable (P : Pipe.Facts) (H : Ext.Facts) {m c : ℕ} (hm : m < 2) (hc : c < 6)
include H
theorem Uk_w : Weight fun z : Space => Uk ‖z‖ := (ker_gauss uc H.1).w
include P hm hc

theorem eta_kids {j : ℕ} (hj : j < en c) (k : ℕ) (hk : k < bcn m (eo m c j)) : Trial (chi m (boi m (eo m c j) k)) :=
  chi_trial P (by omega) _ ((H.2.2.1 m hm c hc j hj).2.2.2.2 k hk).1
theorem eta_trial {j : ℕ} (hj : j < en c) : Trial (eta m c j) := trial_comb _ (eta_kids P H hm hc hj)

theorem eta_norm {j : ℕ} (hj : j < en c) : ∫ x, eta m c j x * eta m c j x ≤ 1 := by
  obtain ⟨-, -, -, a, b⟩ := H.2.2.1 m hm c hc j hj
  --> a : ∑ k ∈ range (bcn m (eo m c j)), ∑ l ∈ range (bcn m (eo m c j)), boc m (eo m c j) k * boc m (eo m c j) l * bS m (boi m (eo m c j) k) (boi m (eo m c j) l) ≤ 1
  --> b : ∀ k < bcn m (eo m c j), boi m (eo m c j) k < bM m ∧ eK 0 ≤ boi m (eo m c j) k ∧ bsh m (boi m (eo m c j) k) = es m c
  refine le_of_eq_of_le ((integral_sum_mul_sum _ _ _ _ fun k hk l hl =>
    (rapid_mul (eta_kids P H hm hc hj k (mem_range.1 hk)) (eta_kids P H hm hc hj l (mem_range.1 hl))).integrable).trans ?_) a
  --> ⊢ ∑ i ∈ range (bcn m (eo m c j)), ∑ j_1 ∈ range (bcn m (eo m c j)), (boc m (eo m c j) i * ∫ (x : Space), chi m (boi m (eo m c j) i) x * chi m (boi m (eo m c j) j_1) x) * boc m (eo m c j) j_1 = ∑ k ∈ range (bcn m (eo m c j)), ∑ l ∈ range (bcn m (eo m c j)), boc m (eo m c j) k * boc m (eo m c j) l * bS m (boi m (eo m c j) k) (boi m (eo m c j) l)
  exact sum_congr rfl fun k hk => sum_congr rfl fun l hl => by
    --> k : ℕ;  hk : k ∈ range (bcn m (eo m c j));  l : ℕ;  hl : l ∈ range (bcn m (eo m c j))
    --> ⊢ (boc m (eo m c j) k * ∫ (x : Space), chi m (boi m (eo m c j) k) x * chi m (boi m (eo m c j) l) x) * boc m (eo m c j) l = …
    rw [bS_eq P (by omega) (b k (mem_range.1 hk)).1 (b l (mem_range.1 hl)).1]; /-> ⊢ … = … * ∫ (x : Space), chi m (boi m (eo m c j) k) x * chi m (boi m (eo m c j) l) x -/ ring

theorem eta_int {j : ℕ} (hj : j < en c) {u : Fn} (hu : Trial u) :
    ∫ x, eta m c j x * u x = vm (bM m) (eC m c) (fun a => ∫ x, chi m a x * u x) j := by
  refine (isLin_int hu.rapid.weight _ _ _ fun k hk => (eta_kids P H hm hc hj k hk).rapid).trans ?_
  --> ⊢ ∑ k ∈ range (bcn m (eo m c j)), boc m (eo m c j) k * (fun ρ => ∫ (x : Space), ρ x * u x) (chi m (boi m (eo m c j) k)) = …
  simp only [vm, eC, mul_sum]; rw [sum_comm]
  --> ⊢ ∑ x ∈ range (bcn m (eo m c j)), boc m (eo m c j) x * ∫ (x_1 : Space), chi m (boi m (eo m c j) x) x_1 * u x_1 = ∑ y ∈ range (bcn m (eo m c j)), ∑ x ∈ range (bM m), (∫ (x_1 : Space), chi m x x_1 * u x_1) * if boi m (eo m c j) y = x then boc m (eo m c j) y else 0
  exact sum_congr rfl fun k hk => by simp [((H.2.2.1 m hm c hc j hj).2.2.2.2 k (mem_range.1 hk)).1]; /-> k : ℕ;  hk : k ∈ range (bcn m (eo m c j))  ⊢ boc m (eo m c j) k * ∫ (x : Space), chi m (boi m (eo m c j) k) x * u x = (∫ (x : Space), chi m (boi m (eo m c j) k) x * u x) * boc m (eo m c j) k -/ ring

theorem Bf_comm {f g : Fn} (hf : Trial f) (hg : Trial g) : Bf m c f g = Bf m c g f :=
  sum_congr rfl fun j hj => by have := eta_trial P H hm hc (mem_range.1 hj); /-> this : Trial (eta m c j)  ⊢ ec m c j * UU (eta m c j) (eta m c j) f g = ec m c j * UU (eta m c j) (eta m c j) g f -/ rw [UU_swap (Uk_w H) this this hf hg]

theorem Bf_comb {n k : ℕ} {ρ σ : ℕ → Fn} (hρ : ∀ i < n, Trial (ρ i)) (hσ : ∀ i < k, Trial (σ i)) (a b : ℕ → ℝ) {X : ℕ → ℕ → ℝ}
    (h : ∀ i < n, ∀ j < k, X i j = Bf m c (ρ i) (σ j)) :
    ∑ i ∈ range n, ∑ j ∈ range k, a i * b j * X i j = Bf m c (comb n ρ a) (comb k σ b) := by
  conv_rhs => rw [Bf, sum_congr rfl fun j hj => by
    --> j : ℕ;  hj : j ∈ range (en c)
    --> ⊢ ec m c j * UU (eta m c j) (eta m c j) (comb n ρ a) (comb k σ b) = ?m.62 j
    rw [UU_comb (Uk_w H) (eta_trial P H hm hc (mem_range.1 hj)) (eta_trial P H hm hc (mem_range.1 hj)) hρ hσ, mul_sum], sum_comm]
  --> ⊢ … = ∑ y ∈ range n, ∑ x ∈ range (en c), ec m c x * ∑ j ∈ range k, a y * b j * UU (eta m c x) (eta m c x) (ρ y) (σ j)
  refine sum_congr rfl fun i hi => ?_
  --> i : ℕ;  hi : i ∈ range n
  --> ⊢ ∑ j ∈ range k, a i * b j * X i j = ∑ x ∈ range (en c), ec m c x * ∑ j ∈ range k, a i * b j * UU (eta m c x) (eta m c x) (ρ i) (σ j)
  simp only [mul_sum]; rw [sum_comm]; refine sum_congr rfl fun j hj => ?_
  --> j : ℕ;  hj : j ∈ range k
  --> ⊢ a i * b j * X i j = ∑ x ∈ range (en c), ec m c x * (a i * b j * UU (eta m c x) (eta m c x) (ρ i) (σ j))
  rw [h i (mem_range.1 hi) j (mem_range.1 hj), Bf, mul_sum]
  --> ⊢ ∑ i_1 ∈ range (en c), a i * b j * (ec m c i_1 * UU (eta m c i_1) (eta m c i_1) (ρ i) (σ j)) = …
  exact sum_congr rfl fun _ _ => by ring

theorem eX1_eq {a b : ℕ} (ha : a < bM m) (hb : b < bM m) : eX1 m c a b = Bf m c (chi m a) (chi m b) := by
  have h4 : m < 4 := by omega
  have z {a : ℕ} (ha : a < bM m) := ((P.1 m h4).1 a (ha.trans_le (P.2.1 m h4).1)).2
  --> z : ∀ {a : ℕ}, a < bM m → bsx m (bsh m a) 2 = 0
  have sk (e x : ℝ) : (if e = 0 then 0 else e * x) = e * x := by split_ifs with h <;> simp [h]
  unfold eX1
  extract_lets x y R ket both
  --> x y : ℝ;  R : ℕ → ℕ → ℕ → ℝ;  ket : ℕ → ℕ → ℕ → ℕ → ℝ;  both : ℕ → ℕ → ℝ
  --> ⊢ ∑ j ∈ range (en c), ec m c j * ∑ k ∈ range (bcn m (eo m c j)), ∑ l ∈ range (bcn m (eo m c j)), boc m (eo m c j) k * boc m (eo m c j) l * both (boi m (eo m c j) k) (boi m (eo m c j) l) = Bf m c (chi m a) (chi m b)
  have key {i j : ℕ} (hi : i < bM m) (hj : j < bM m) (si : bsh m i = es m c) (sj : bsh m j = es m c) :
      both i j = UU (chi m i) (chi m j) (chi m a) (chi m b) := by
    have p1 := add_pos (se_pos P h4 hi) (se_pos P h4 ha)
    --> p1 : 0 < bse m (bsh m i) + bse m (bsh m a)
    have p2 := add_pos (se_pos P h4 hi) (se_pos P h4 hb)
    --> p2 : 0 < bse m (bsh m i) + bse m (bsh m b)
    have z0 := z hi
    --> z0 : bsx m (bsh m i) 2 = 0
    rw [si] at p1 p2 z0
    --> p1 : 0 < bse m (es m c) + bse m (bsh m a);  p2 : 0 < bse m (es m c) + bse m (bsh m b)
    --> z0 : bsx m (es m c) 2 = 0
    simp only [UU, BB, chi, Bas.chi, bas, si, sj]
    --> ⊢ both i j = ∫ (x : Space) (y : Space), gto (bse m (es m c)) (vec (bsx m (es m c))) (fun k => bbl m i ↑k) x * gto (bse m (bsh m a)) (vec (bsx m (bsh m a))) (fun k => bbl m a ↑k) x * (gto (bse m (es m c)) (vec (bsx m (es m c))) (fun k => bbl m j ↑k) y * gto (bse m (bsh m b)) (vec (bsx m (bsh m b))) (fun k => bbl m b ↑k) y) * Uk ‖x - y‖
    rw [gto_interaction p1 p2 (Uk_w H)]
    have k := (ker_gauss uc H.1).eq _ _ p1 p2
    have zz : (productCentre (bse m (es m c)) (vec (bsx m (es m c))) (bse m (bsh m a)) (vec (bsx m (bsh m a))) -
        productCentre (bse m (es m c)) (vec (bsx m (es m c))) (bse m (bsh m b)) (vec (bsx m (bsh m b)))) 2 = 0 := by
      simp [productCentre, vec, z0, z ha, z hb]
    simp only [BB] at k
    simp only [Uk, k, hfull_eq _ zz, nsq, zz, zero_pow two_ne_zero, add_zero, hermiteSum_z, both, sk]
    refine sum_congr rfl fun v _ => congrArg₂ _ rfl (sum_congr rfl fun t _ => congrArg₂ _ rfl (sum_congr rfl fun u _ => congrArg₂ _ rfl ?_))
    --> v : ℕ;  x✝² : v ∈ range (bbl m i ↑2 + bbl m a ↑2 + 1);  t : ℕ
    --> x✝¹ : t ∈ range (bbl m i ↑0 + bbl m a ↑0 + 1);  u : ℕ;  x✝ : u ∈ range (bbl m i ↑1 + bbl m a ↑1 + 1)
    --> ⊢ (long)
    simp only [ket, sk]; simp only [mul_sum (range (_ + 1))]
    refine sum_congr rfl fun r _ => sum_congr rfl fun p _ => sum_congr rfl fun q _ => ?_
    --> r : ℕ;  x✝² : r ∈ range (bbl m j ↑2 + bbl m b ↑2 + 1);  p : ℕ
    --> x✝¹ : p ∈ range (bbl m j ↑0 + bbl m b ↑0 + 1);  q : ℕ;  x✝ : q ∈ range (bbl m j ↑1 + bbl m b ↑1 + 1)
    --> ⊢ (long)
    have e : R (t + p) (u + q) (v + r) = hsum (eF m c (bsh m a) (bsh m b)) (t + p) (u + q) (v + r) x y := sk _ _
    show _ = eE m c b 2 (bbl m j 2) r * (eE m c b 0 (bbl m j 0) p * (eE m c b 1 (bbl m j 1) q *
      ((-1) ^ (p + q + r) * hsum (eF m c (bsh m a) (bsh m b)) (t + p) (u + q) (v + r) x y)))
    --> ⊢ eEb m c b 2 (bbl m j 2) r * (eEb m c b 0 (bbl m j 0) p * (eEb m c b 1 (bbl m j 1) q * R (t + p) (u + q) (v + r))) = eE m c b 2 (bbl m j 2) r * (eE m c b 0 (bbl m j 0) p * (eE m c b 1 (bbl m j 1) q * ((-1) ^ (p + q + r) * hsum (eF m c (bsh m a) (bsh m b)) (t + p) (u + q) (v + r) x y)))
    rw [e]; simp only [eEb]; /-> ⊢ eE m c b 2 (bbl m j 2) r * (-1) ^ r * (eE m c b 0 (bbl m j 0) p * (-1) ^ p * (eE m c b 1 (bbl m j 1) q * (-1) ^ q * …)) = eE m c b 2 (bbl m j 2) r * (eE m c b 0 (bbl m j 0) p * (eE m c b 1 (bbl m j 1) q * ((-1) ^ (p + q + r) * hsum (eF m c (bsh m a) (bsh m b)) (t + p) (u + q) (v + r) x y))) -/ ring
  clear_value both
  refine sum_congr rfl fun j hj => congrArg _ ?_
  --> j : ℕ;  hj : j ∈ range (en c)  ⊢ … = UU (eta m c j) (eta m c j) (chi m a) (chi m b)
  have hj := mem_range.1 hj
  --> hj : j < en c
  have kd := (H.2.2.1 m hm c hc j hj).2.2.2.2
  --> kd : ∀ k < bcn m (eo m c j), boi m (eo m c j) k < bM m ∧ eK 0 ≤ boi m (eo m c j) k ∧ bsh m (boi m (eo m c j) k) = es m c
  rw [UU_comm, eta, UU_comb (Uk_w H) (chi_trial P h4 a ha) (chi_trial P h4 b hb) (eta_kids P H hm hc hj) (eta_kids P H hm hc hj)]
  --> ⊢ … = ∑ i ∈ range (bcn m (eo m c j)), ∑ j_1 ∈ range (bcn m (eo m c j)), boc m (eo m c j) i * boc m (eo m c j) j_1 * UU (chi m a) (chi m b) (chi m (boi m (eo m c j) i)) (chi m (boi m (eo m c j) j_1))
  exact S2_congr fun k hk l hl => by rw [key (kd k hk).1 (kd l hl).1 (kd k hk).2.2 (kd l hl).2.2, UU_comm]

theorem eX_eq {a b : ℕ} (ha : a < bM m) (hb : b < bM m) (h : a < eK 0 ↔ b < eK 0) : eX m c a b = Bf m c (chi m a) (chi m b) := by
  have h4 : m < 4 := by omega
  wlog le : b ≤ a generalizing a b
  --> this : ∀ {a b : ℕ}, a < bM m → b < bM m → (a < eK 0 ↔ b < eK 0) → b ≤ a → eX m c a b = Bf m c (chi m a) (chi m b)
  --> le : ¬b ≤ a
  · rw [Bf_comm P H hm hc (chi_trial P h4 a ha) (chi_trial P h4 b hb), ← this hb ha h.symm (by omega), eX, eX, max_comm, min_comm]
  --> le : b ≤ a
  rw [eX, max_eq_left le, min_eq_right le, eX0]
  --> ⊢ (if bpar m a = bpar m b ∧ b ≤ a ∧ (a < eK 0 ∨ eK 0 ≤ b) then eX1 m c a b else 0) = Bf m c (chi m a) (chi m b)
  split_ifs with q
  --> q : bpar m a = bpar m b ∧ b ≤ a ∧ (a < eK 0 ∨ eK 0 ≤ b)  ⊢ eX1 m c a b = Bf m c (chi m a) (chi m b)
  · exact eX1_eq P H hm hc ha hb
  --> q : ¬(bpar m a = bpar m b ∧ b ≤ a ∧ (a < eK 0 ∨ eK 0 ≤ b))  ⊢ 0 = Bf m c (chi m a) (chi m b)
  have ok := bas_ok P h4
  --> ok : (bas m).OK
  have lt {a : ℕ} (ha : a < bM m) : a < bNO m := by have := P.2.1 m h4; unfold bo2 at this; /-> this : bM m ≤ bNB m ∧ bNB m + bn m + bn m ≤ bNO m ∧ ∀ a < bM m, 0 < bse m (bsh m a) -/ omega
  refine (sum_eq_zero fun j hj => mul_eq_zero_of_right _ ?_).symm
  --> j : ℕ;  hj : j ∈ range (en c)  ⊢ UU (eta m c j) (eta m c j) (chi m a) (chi m b) = 0
  obtain ⟨o1, o2, -, -, kd⟩ := H.2.2.1 m hm c hc j (mem_range.1 hj)
  --> o1 : bNB m ≤ eo m c j;  o2 : eo m c j < bNO m
  --> kd : ∀ k < bcn m (eo m c j), boi m (eo m c j) k < bM m ∧ eK 0 ≤ boi m (eo m c j) k ∧ bsh m (boi m (eo m c j) k) = es m c
  have e : eta m c j = (bas m).orb (eo m c j) := by
    rw [ok.orb_hi (o := eo m c j) o1 o2]; ext x
    --> x : Space
    --> ⊢ eta m c j x = ∑ k ∈ range ((bas m).cn (eo m c j)), (bas m).oc (eo m c j) k * (bas m).orb ((bas m).oi (eo m c j) k) x
    exact sum_congr rfl fun k hk => congrArg _ (congrFun (orb_chi P h4 (kd k (mem_range.1 hk)).1).symm x)
  rw [e, ← orb_chi P h4 ha, ← orb_chi P h4 hb]
  --> ⊢ UU ((bas m).orb (eo m c j)) ((bas m).orb (eo m c j)) ((bas m).orb a) ((bas m).orb b) = 0
  refine BB_zero _ ((ok.par _ o2).mul (ok.par a (lt ha))) ((ok.par _ o2).mul (ok.par b (lt hb))) ?_
  --> ⊢ ((bas m).par (eo m c j) + (bas m).par a) % 2 ≠ ((bas m).par (eo m c j) + (bas m).par b) % 2
  have := ((P.1 m h4).2 a (lt ha)).1; have := ((P.1 m h4).2 b (lt hb)).1
  --> this✝ : bpar m a < 2;  this : bpar m b < 2
  simp only [bas]; /-> ⊢ (bpar m (eo m c j) + bpar m a) % 2 ≠ (bpar m (eo m c j) + bpar m b) % 2 -/ omega

theorem eB_eq {p q : ℕ} (hp : p < bn m) (hq : q < bn m) : eB m c p q = Bf m c (phi m p) (phi m q) := by
  have h4 : m < 4 := by omega
  simp only [eB, eB2, mul_sum, ← mul_assoc]
  --> ⊢ ∑ i ∈ range (bn m), ∑ x ∈ range (bn m), bU m p i * bU m q x * eB1 m c i x = Bf m c (phi m p) (phi m q)
  rw [phi_eq P h4 hp, phi_eq P h4 hq]
  --> ⊢ … = Bf m c (comb (bn m) (eps m) (bU m p)) (comb (bn m) (eps m) (bU m q))
  refine Bf_comb P H hm hc (eps_trial P h4) (eps_trial P h4) _ _ fun i hi j hj => ?_
  --> i : ℕ;  hi : i < bn m;  j : ℕ;  hj : j < bn m  ⊢ eB1 m c i j = Bf m c (eps m i) (eps m j)
  rw [eps_eq P h4 hi, eps_eq P h4 hj]
  --> ⊢ eB1 m c i j = Bf m c (comb (bcn m (bNB m + i)) (fun k => chi m (boi m (bNB m + i) k)) (boc0 m (bNB m + i))) (comb (bcn m (bNB m + j)) (fun k => chi m (boi m (bNB m + j) k)) (boc0 m (bNB m + j)))
  exact Bf_comb P H hm hc (fun k hk => chi_trial P h4 _ (eps_lt P h4 hi k hk)) (fun k hk => chi_trial P h4 _ (eps_lt P h4 hj k hk)) _ _ fun k hk l hl =>
    eX_eq P H hm hc (eps_lt P h4 hi k hk) (eps_lt P h4 hj l hl) (iff_of_true ((H.2.1 m hm).2 i hi k hk) ((H.2.1 m hm).2 j hj l hl))

theorem eFn_kids (j : ℕ) (hj : j ∈ range (en c)) : Trial fun y : Config 2 => eta m c j (y 0) * eta m c j (y 1) :=
  tens_trial (eta_trial P H hm hc (mem_range.1 hj)) (eta_trial P H hm hc (mem_range.1 hj))
theorem eFn_trial : Trial (eFn m c) := sum2_trial (eFn_kids P H hm hc) _

theorem eFn_UP {f g : Fn} (hf : Trial f) (hg : Trial g) : UP (eFn m c) (fun y => f (y 0) * g (y 1)) = Bf m c f g :=
  (UP_sum (eFn_kids P H hm hc) _ (Uk_w H) (tens_trial hf hg)).trans (sum_congr rfl fun _ hj => congrArg _
    (UU_int (Uk_w H) (eta_trial P H hm hc (mem_range.1 hj)) (eta_trial P H hm hc (mem_range.1 hj)) hf hg))

theorem eU_eq {e : ℕ} (he : e < 6) : UP (eFn m c) (eFn m e) = eU m c e := by
  rw [UP_comm]
  --> ⊢ UP (eFn m e) (eFn m c) = eU m c e
  refine (UP_sum (eFn_kids P H hm he) _ (Uk_w H) (eFn_trial P H hm hc)).trans (sum_congr rfl fun j hj => congrArg _ ?_)
  --> j : ℕ;  hj : j ∈ range (en e)
  --> ⊢ UP (fun y => eta m e j (y 0) * eta m e j (y 1)) (eFn m c) = ∑ k ∈ range (bcn m (eo m e j)), ∑ l ∈ range (bcn m (eo m e j)), boc m (eo m e j) k * boc m (eo m e j) l * eX m c (boi m (eo m e j) k) (boi m (eo m e j) l)
  have hj := mem_range.1 hj
  --> hj : j < en e
  have kd := (H.2.2.1 m hm e he j hj).2.2.2.2
  --> kd : ∀ k < bcn m (eo m e j), boi m (eo m e j) k < bM m ∧ eK 0 ≤ boi m (eo m e j) k ∧ bsh m (boi m (eo m e j) k) = es m e
  rw [UP_comm, eFn_UP P H hm hc (eta_trial P H hm he hj) (eta_trial P H hm he hj)]
  --> ⊢ Bf m c (eta m e j) (eta m e j) = …
  exact (Bf_comb P H hm hc (eta_kids P H hm he hj) (eta_kids P H hm he hj) _ _ fun k hk l hl =>
    eX_eq P H hm hc (kd k hk).1 (kd l hl).1 (iff_of_false (kd k hk).2.1.not_gt (kd l hl).2.1.not_gt)).symm

omit hc in
theorem eM_quad {u : Fn} (hu : Trial u) : quad (bM m) (eM m) (fun a => ∫ x, chi m a x * u x) =
    ∑ c ∈ range 6, ∑ j ∈ range (en c), ee m c j * ((∫ x, eta m c j x * u x) * ∫ x, eta m c j x * u x) := by
  unfold eM; simp only [quad_sum, quad_mul]
  --> ⊢ (∑ x ∈ range 6, ∑ x_1 ∈ range (en x), ee m x x_1 * quad (bM m) (fun i j => eC m x i x_1 * eC m x j x_1) …) = …
  refine sum_congr rfl fun c hc => sum_congr rfl fun j hj => congrArg _ ?_
  --> c : ℕ;  hc : c ∈ range 6;  j : ℕ;  hj : j ∈ range (en c)
  --> ⊢ (quad (bM m) (fun i j_1 => eC m c i j * eC m c j_1 j) …) = (∫ (x : Space), eta m c j x * u x) * ∫ (x : Space), eta m c j x * u x
  rw [eta_int P H hm (mem_range.1 hc) (mem_range.1 hj) hu, vm, sum_mul_sum]
  --> ⊢ … = ∑ i ∈ range (bM m), ∑ j_1 ∈ range (bM m), (∫ (x : Space), chi m i x * u x) * eC m c i j * ((∫ (x : Space), chi m j_1 x * u x) * eC m c j_1 j)
  exact S2_congr fun _ _ _ _ => by ring
end

namespace St
open Fock
variable (S : St)
def g2 (f f' g g' : Fn) : ℝ := ∑ s ∈ range 2, ∑ t ∈ range 2, inner ℝ (destroy t f' (destroy s f S.Ψ)) (destroy t g' (destroy s g S.Ψ))

theorem pair_bound {f g : Fn} (hf : Rapid f) (hg : Rapid g) (nf : ∫ x, f x * f x ≤ 1) (ng : ∫ x, g x * g x ≤ 1) (c : ℝ) {e : ℝ} (he : 0 < e) :
    0 ≤ c * S.g2 f f g g + e * S.g1 g g + c ^ 2 / (2 * e) := by
  have nm {f : Fn} (hf : Rapid f) (nf : ∫ x, f x * f x ≤ 1) (s : ℕ) {u : Fock} (hu : inner ℝ u u ≤ 1) :
      inner ℝ (create s f u) (create s f u) ≤ 1 ∧ inner ℝ (destroy s f u) (destroy s f u) ≤ 1 := by
    have h : inner ℝ (create s f u) (create s f u) = (∫ x, f x * f x) * inner ℝ u u - inner ℝ (destroy s f u) (destroy s f u) := by
      rw [inner_create, destroy_create _ _ _ hf hf, if_pos rfl, inner_sub_right, real_inner_smul_right, real_inner_comm (create _ _ _), inner_create]
    have := mul_le_one₀ nf (real_inner_self_nonneg (x := u)) hu
    --> this : (∫ (x : Space), f x * f x) * inner ℝ u u ≤ 1
    constructor <;> linarith [real_inner_self_nonneg (x := create s f u), real_inner_self_nonneg (x := destroy s f u)]
  have z (s : ℕ) (u : Fock) : inner ℝ u (destroy s g (destroy s g S.Ψ)) = 0 := by
    have := congrArg (inner ℝ u) (destroy_destroy (f := g) (g := g) s s S.Ψ)
    --> this : inner ℝ u ((destroy s g) ((destroy s g) S.Ψ)) = inner ℝ u (-(destroy s g) ((destroy s g) S.Ψ))
    rw [inner_neg_right] at this; /-> this : inner ℝ u ((destroy s g) ((destroy s g) S.Ψ)) = -inner ℝ u ((destroy s g) ((destroy s g) S.Ψ)) -/ linarith
  have k (s t : ℕ) : 0 ≤ c * inner ℝ (destroy t f (destroy s f S.Ψ)) (destroy t g (destroy s g S.Ψ)) +
      e * inner ℝ (destroy s g S.Ψ) (destroy s g S.Ψ) + c ^ 2 / (2 * e) / 2 := by
    rw [← inner_create]
    --> ⊢ 0 ≤ c * inner ℝ ((create t g) ((destroy t f) ((destroy s f) S.Ψ))) ((destroy s g) S.Ψ) + … + c ^ 2 / (2 * e) / 2
    have h := (nm hg ng t (nm hf nf t (nm hf nf s S.one.le).2).2).1
    --> h : inner ℝ ((create t g) ((destroy t f) ((destroy s f) S.Ψ))) ((create t g) ((destroy t f) ((destroy s f) S.Ψ))) ≤ 1
    generalize create t g _ = u at h
    --> u : Fock;  h : inner ℝ u u ≤ 1  ⊢ 0 ≤ c * inner ℝ u ((destroy s g) S.Ψ) + … + c ^ 2 / (2 * e) / 2
    generalize destroy s g _ = v
    --> v : Fock  ⊢ 0 ≤ c * inner ℝ u v + e * inner ℝ v v + c ^ 2 / (2 * e) / 2
    have p := real_inner_self_nonneg (x := c • u + (2 * e) • v)
    --> p : 0 ≤ inner ℝ (c • u + (2 * e) • v) (c • u + (2 * e) • v)
    simp only [real_inner_add_add_self, real_inner_smul_left, real_inner_smul_right] at p
    --> p : 0 ≤ c * (c * inner ℝ u u) + 2 * (2 * e * (c * inner ℝ u v)) + 2 * e * (2 * e * inner ℝ v v)
    have q : e * (c ^ 2 / (2 * e) / 2) = c ^ 2 / 4 := by field_simp; /-> ⊢ c ^ 2 * 4 = c ^ 2 * 2 ^ 2 -/ ring
    refine le_of_mul_le_mul_left ?_ he
    --> ⊢ e * 0 ≤ e * (c * inner ℝ u v + e * inner ℝ v v + c ^ 2 / (2 * e) / 2)
    rw [mul_add, q]; /-> ⊢ e * 0 ≤ e * (c * inner ℝ u v + e * inner ℝ v v) + c ^ 2 / 4 -/ linarith [mul_le_mul_of_nonneg_left h (sq_nonneg c)]
  simp only [g2, g1, sum_range_succ, sum_range_zero, z]
  --> ⊢ 0 ≤ c * (0 + (0 + 0 + inner ℝ ((destroy 1 f) ((destroy 0 f) S.Ψ)) ((destroy 1 g) ((destroy 0 g) S.Ψ))) + (0 + inner ℝ ((destroy 0 f) ((destroy 1 f) S.Ψ)) ((destroy 0 g) ((destroy 1 g) S.Ψ)) + 0)) + e * (0 + inner ℝ ((destroy 0 g) S.Ψ) ((destroy 0 g) S.Ψ) + inner ℝ ((destroy 1 g) S.Ψ) ((destroy 1 g) S.Ψ)) + c ^ 2 / (2 * e)
  linarith [k 0 1, k 1 0]

theorem lift_gen {w : ℝ → ℝ} (hw : Weight fun y : Config 2 => w ‖y 0 - y 1‖) {ι : Type} {I : Finset ι} {M : ι → ι → ℝ} {f g : ι → Fn}
    (hf : ∀ a ∈ I, Rapid (f a) ∧ Rapid (g a))
    (H : ∀ u : Config 2 → ℝ, Test u → ∑ a ∈ I, ∑ b ∈ I, M a b *
      ((∫ y, f a (y 0) * g a (y 1) * u y) * ∫ y, f b (y 0) * g b (y 1) * u y) ≤ ∫ y, w ‖y 0 - y 1‖ * u y ^ 2) :
    ∑ a ∈ I, ∑ b ∈ I, M a b * S.g2 (f a) (g a) (f b) (g b) ≤ 2 * ∑ i, ∑ j ∈ Iio i, ∫ x, w ‖x i - x j‖ * S.ψ x ^ 2 := by
  have key (s t : ℕ) := lift_pairs s t S.hP S.hT hw hf fun u hu _ => H u hu
  --> key : ∀ (s t : ℕ), ∑ a ∈ I, ∑ b ∈ I, M a b * spinRdm₂ 10 S.ψ s t (f a) (g a) (f b) (g b) ≤ ∑ i with spin 10 i = s, ∑ j with spin 10 j = t ∧ j ≠ i, ∫ (x : Config 19), w ‖![x i, x j] 0 - ![x i, x j] 1‖ * S.ψ x ^ 2
  have := sum_le_sum fun s (_ : s ∈ range 2) => sum_le_sum fun t (_ : t ∈ range 2) => key s t
  --> this : ∑ i ∈ range 2, ∑ i_1 ∈ range 2, ∑ a ∈ I, ∑ b ∈ I, M a b * spinRdm₂ 10 S.ψ i i_1 (f a) (g a) (f b) (g b) ≤ ∑ i ∈ range 2, ∑ i_1 ∈ range 2, ∑ i with spin 10 i = i, ∑ j with spin 10 j = i_1 ∧ j ≠ i, ∫ (x : Config 19), w ‖![x i, x j] 0 - ![x i, x j] 1‖ * S.ψ x ^ 2
  rw [← sum_pairs_by_spin] at this
  --> this : … ≤ ∑ i, ∑ j < i, ((∫ (x : Config 19), …) + ∫ (x : Config 19), w ‖![x j, x i] 0 - ![x j, x i] 1‖ * S.ψ x ^ 2)
  refine le_of_eq_of_le ?_ (this.trans_eq ?_)
  --> ⊢ … = ∑ i ∈ range 2, ∑ i_1 ∈ range 2, ∑ a ∈ I, ∑ b ∈ I, M a b * spinRdm₂ 10 S.ψ i i_1 (f a) (g a) (f b) (g b)
  · simp only [sum_range_succ _ 1, sum_range_one, ← sum_add_distrib]
    --> ⊢ … = ∑ x ∈ I, ∑ x_1 ∈ I, (M x x_1 * spinRdm₂ 10 S.ψ 0 0 (f x) (g x) (f x_1) (g x_1) + M x x_1 * spinRdm₂ 10 S.ψ 0 1 (f x) (g x) (f x_1) (g x_1) + (M x x_1 * spinRdm₂ 10 S.ψ 1 0 (f x) (g x) (f x_1) (g x_1) + M x x_1 * spinRdm₂ 10 S.ψ 1 1 (f x) (g x) (f x_1) (g x_1)))
    refine sum_congr rfl fun a ha => sum_congr rfl fun b hb => ?_
    --> a : ι;  ha : a ∈ I;  b : ι;  hb : b ∈ I
    --> ⊢ … = M a b * spinRdm₂ 10 S.ψ 0 0 (f a) (g a) (f b) (g b) + M a b * spinRdm₂ 10 S.ψ 0 1 (f a) (g a) (f b) (g b) + (M a b * spinRdm₂ 10 S.ψ 1 0 (f a) (g a) (f b) (g b) + M a b * spinRdm₂ 10 S.ψ 1 1 (f a) (g a) (f b) (g b))
    simp only [g2, Ψ, inner_destroy₂ _ _ S.hP S.hT.rapid (hf a ha).1 (hf a ha).2 (hf b hb).1 (hf b hb).2, sum_range_succ _ 1, sum_range_one]; /-> ⊢ M a b * (… + … + (… + …)) = M a b * spinRdm₂ 10 S.ψ 0 0 (f a) (g a) (f b) (g b) + M a b * spinRdm₂ 10 S.ψ 0 1 (f a) (g a) (f b) (g b) + (M a b * spinRdm₂ 10 S.ψ 1 0 (f a) (g a) (f b) (g b) + M a b * spinRdm₂ 10 S.ψ 1 1 (f a) (g a) (f b) (g b)) -/ ring
  --> ⊢ ∑ i, ∑ j < i, ((∫ (x : Config 19), w ‖![x i, x j] 0 - ![x i, x j] 1‖ * S.ψ x ^ 2) + ∫ (x : Config 19), w ‖![x j, x i] 0 - ![x j, x i] 1‖ * S.ψ x ^ 2) = …
  · simp only [mul_sum]; refine sum_congr rfl fun i _ => sum_congr rfl fun j _ => ?_
    --> i : Fin 19;  x✝¹ : i ∈ univ;  j : Fin 19;  x✝ : j ∈ Iio i
    --> ⊢ (∫ (x : Config 19), w ‖![x i, x j] 0 - ![x i, x j] 1‖ * S.ψ x ^ 2) + ∫ (x : Config 19), w ‖![x j, x i] 0 - ![x j, x i] 1‖ * S.ψ x ^ 2 = 2 * ∫ (x : Config 19), w ‖x i - x j‖ * S.ψ x ^ 2
    simp only [Matrix.cons_val, two_mul, fun x : Config 19 => norm_sub_rev (x j) (x i)]

theorem lift_one2 {v : Fn} (hv : Weight v) {k : ℕ → Fn} (hk : ∀ q < S.n, Rapid (k q)) {h : ℕ → ℕ → ℝ} {κ : ℝ}
    {η : ℕ → ℕ → Fn} {e : ℕ → ℕ → ℝ} (hη : ∀ c ∈ range 6, ∀ j ∈ range (en c), Rapid (η c j))
    (H : ∀ u, Trial u → quad S.n h (fun p => ∫ y, S.f p y * u y) +
      ∑ c ∈ range 6, ∑ j ∈ range (en c), e c j * ((∫ x, η c j x * u x) * ∫ x, η c j x * u x) ≤
      TT u u + pot v u u + κ * (∫ y, u y ^ 2) + ∑ q ∈ range S.n, (∫ y, k q y * u y) * ∫ y, S.f q y * u y) :
    (S2 S.n fun p q => h p q * S.γ p q) + ∑ c ∈ range 6, ∑ j ∈ range (en c), e c j * S.g1 (η c j) (η c j) ≤
      ∑ i, (∫ x, gradSqOf i S.ψ x) / 2 + ∑ i, (∫ x, v (x i) * S.ψ x ^ 2) + 19 * κ + ∑ q ∈ range S.n, S.g1 (k q) (S.f q) := by
  have r := S.hT.rapid
  --> r : Rapid S.ψ
  have w (p) (hp : p ∈ range S.n) : Rapid (S.f p) := (S.hf p (mem_range.1 hp)).rapid
  have key (i : Fin 19) := ((Slice.Lifts.sum (range S.n) fun p hp => Slice.Lifts.sum (range S.n) fun q hq =>
    ((Slice.one i).lifts_overlaps r (w p hp).weight (w q hq).weight).const_mul (h p q)).add
    (Slice.Lifts.sum (range 6) fun c hc => Slice.Lifts.sum (range (en c)) fun j hj =>
    ((Slice.one i).lifts_overlaps r (hη c hc j hj).weight (hη c hc j hj).weight).const_mul (e c j))).le
    (((((lifts_gradSq S.hT i (w := fun _ => 1) (by fun_prop)).div_const 2).add ((Slice.one i).lifts_mean r hv)).add
      (((Slice.one i).lifts_sq r).const_mul κ)).add (Slice.Lifts.sum (range S.n) fun q hq =>
        (Slice.one i).lifts_overlaps r (hk q (mem_range.1 hq)).weight (w q hq).weight)) fun x => by
      --> i : Fin 19;  x : Config 19  ⊢ (long)
      have t := ((Slice.one i).test S.hT x).trial
      --> t : Trial fun y => S.ψ ((Slice.one i).put x y)  ⊢ (long)
      have := H _ t
      simp only [TT_self t, pot, ← sq, one_mul] at this ⊢
      exact le_of_eq_of_le ((add_left_inj _).2 (S2_congr fun _ _ _ _ => by ring)) this
  --> key : ∀ (i : Fin 19), ∑ a ∈ range S.n, ∑ a_1 ∈ range S.n, h a a_1 * (Slice.one i).rdm S.ψ (S.f a) (S.f a_1) + ∑ a ∈ range 6, ∑ a_1 ∈ range (en a), e a a_1 * (Slice.one i).rdm S.ψ (η a a_1) (η a a_1) ≤ (((∫ (x : Config 19), 1 * gradSqOf i S.ψ x) / 2 + ∫ (x : Config 19), v ((Slice.one i).get x) * S.ψ x ^ 2) + κ * ∫ (x : Config 19), S.ψ x ^ 2) + ∑ a ∈ range S.n, (Slice.one i).rdm S.ψ (k a) (S.f a)
  have := sum_le_sum fun i (_ : i ∈ univ) => key i
  --> this : ∑ i, (∑ a ∈ range S.n, ∑ a_1 ∈ range S.n, h a a_1 * (Slice.one i).rdm S.ψ (S.f a) (S.f a_1) + ∑ a ∈ range 6, ∑ a_1 ∈ range (en a), e a a_1 * (Slice.one i).rdm S.ψ (η a a_1) (η a a_1)) ≤ ∑ i, ((((∫ (x : Config 19), 1 * gradSqOf i S.ψ x) / 2 + ∫ (x : Config 19), v ((Slice.one i).get x) * S.ψ x ^ 2) + κ * ∫ (x : Config 19), S.ψ x ^ 2) + ∑ a ∈ range S.n, (Slice.one i).rdm S.ψ (k a) (S.f a))
  simp only [sum_add_distrib, one_mul, S.h1, Slice.one_rdm, Slice.one_get] at this
  --> this : ∑ x, ∑ x_1 ∈ range S.n, ∑ x_2 ∈ range S.n, h x_1 x_2 * rdm₁ S.ψ x (S.f x_1) (S.f x_2) + ∑ x, ∑ x_1 ∈ range 6, ∑ x_2 ∈ range (en x_1), e x_1 x_2 * rdm₁ S.ψ x (η x_1 x_2) (η x_1 x_2) ≤ (∑ x, (∫ (x_1 : Config 19), gradSqOf x S.ψ x_1) / 2 + ∑ x, ∫ (x_1 : Config 19), v (x_1 x) * S.ψ x_1 ^ 2) + ∑ x, κ * 1 + ∑ x, ∑ x_1 ∈ range S.n, rdm₁ S.ψ x (k x_1) (S.f x_1)
  rw [sum_congr rfl fun q hq => S.g1_eq (hk q (mem_range.1 hq)) (w q hq), sum_comm (s := range S.n)]
  --> ⊢ … ≤ … + ∑ y, ∑ x ∈ range S.n, rdm₁ S.ψ y (k x) (S.f x)
  refine le_of_eq_of_le (congrArg₂ _ ?_ ?_) (this.trans_eq (by simp))
  --> ⊢ (S2 S.n fun p q => h p q * S.γ p q) = ∑ x, ∑ x_1 ∈ range S.n, ∑ x_2 ∈ range S.n, h x_1 x_2 * rdm₁ S.ψ x (S.f x_1) (S.f x_2)
  · rw [sum_comm]; refine sum_congr rfl fun p hp => ?_
    --> p : ℕ;  hp : p ∈ range S.n
    --> ⊢ ∑ q ∈ range S.n, (fun p q => h p q * S.γ p q) p q = ∑ x, ∑ x_1 ∈ range S.n, h p x_1 * rdm₁ S.ψ x (S.f p) (S.f x_1)
    rw [sum_comm]; refine sum_congr rfl fun q hq => ?_
    --> q : ℕ;  hq : q ∈ range S.n
    --> ⊢ (fun p q => h p q * S.γ p q) p q = ∑ x, h p q * rdm₁ S.ψ x (S.f p) (S.f q)
    rw [← mul_sum, ← S.g1_eq (w p hp) (w q hq)]; rfl
  --> ⊢ … = ∑ x, ∑ x_1 ∈ range 6, ∑ x_2 ∈ range (en x_1), e x_1 x_2 * rdm₁ S.ψ x (η x_1 x_2) (η x_1 x_2)
  · rw [sum_comm]; refine sum_congr rfl fun p hp => ?_
    --> p : ℕ;  hp : p ∈ range 6
    --> ⊢ ∑ j ∈ range (en p), e p j * S.g1 (η p j) (η p j) = ∑ x, ∑ x_1 ∈ range (en p), e p x_1 * rdm₁ S.ψ x (η p x_1) (η p x_1)
    rw [sum_comm]; refine sum_congr rfl fun q hq => ?_
    --> q : ℕ;  hq : q ∈ range (en p)
    --> ⊢ e p q * S.g1 (η p q) (η p q) = ∑ x, e p q * rdm₁ S.ψ x (η p q) (η p q)
    rw [← mul_sum, ← S.g1_eq (hη p hp q hq) (hη p hp q hq)]
end St
end Eng
end
end

-- Module One
def One.Facts : Prop :=
  (∀ «m» : ℕ, «m» < (2 : ℕ) → ((∀ «i» : ℕ, «i» < (9 : ℕ) → ((0 : ℝ) < (Numerics.«oP» «m» «i»))) ∧ ((((((Numerics.«cvk» (((2 : ℕ) * «m») + (1 : ℕ))) + (Numerics.«oP» «m» (5 : ℕ))) + (Numerics.«oP» «m» (6 : ℕ))) + (Numerics.«oP» «m» (7 : ℕ))) + ((40 : ℝ) * (Numerics.«oP» «m» … (the rest restates the numerics in Lean)
section
set_option maxHeartbeats 300000
noncomputable section
namespace Eng
open QM Finset Real Numerics

theorem sum_offsets {o n : ℕ → ℕ} (f : ℕ → ℝ) (K : ℕ) (h : ∀ c < K, o (c + 1) = o c + n c) :
    ∑ j ∈ range (o K), f j = ∑ j ∈ range (o 0), f j + ∑ c ∈ range K, ∑ j ∈ range (n c), f (o c + j) := by
  induction K with
  --> h : ∀ c < 0, o (c + 1) = o c + n c
  --> ⊢ ∑ j ∈ range (o 0), f j = ∑ j ∈ range (o 0), f j + ∑ c ∈ range 0, ∑ j ∈ range (n c), f (o c + j)
  | zero => simp
  --> ih : (∀ c < K, o (c + 1) = o c + n c) → ∑ j ∈ range (o K), f j = ∑ j ∈ range (o 0), f j + ∑ c ∈ range K, ∑ j ∈ range (n c), f (o c + j)
  --> h : ∀ c < K + 1, o (c + 1) = o c + n c
  --> ⊢ ∑ j ∈ range (o (K + 1)), f j = ∑ j ∈ range (o 0), f j + ∑ c ∈ range (K + 1), ∑ j ∈ range (n c), f (o c + j)
  | succ K ih => rw [h K (by omega), sum_range_add, ih fun c hc => h c (by omega), sum_range_succ, add_assoc]

theorem min_gsum {r : ℝ} {K n : ℕ} (t : ℝ) (c : ℕ → ℝ) {a : ℕ → ℝ} (ha : ∀ j < K, 0 ≤ a j) :
    Minorant r n (fun x => t * gsum K c a x) fun r R k => ∑ j ∈ range K, qm_below_gaussian (t * c j) (a j) n r R k := by
  simp only [gsum, mul_sum, ← mul_assoc]
  --> ⊢ Minorant r n (fun x => ∑ x_1 ∈ range K, t * c x_1 * rexp (-a x_1 * x ^ 2)) …
  exact Minorant.sum fun j hj => minorant_gaussian _ (ha j hj)

def rsum (m : ℕ) (K : ℕ → ℕ) (c a : ℕ → ℕ → ℝ) : Fn := fun x => ∑ e ∈ range 5, gsum (K e) (c e) (a e) ‖x - nuc m e‖

theorem rsum_eq (m K c a) : rsum m K c a = fun x => ∑ e ∈ range 5, 1 * ∑ k ∈ range (K e), c e k * gto (a e k) (nuc m e) 0 x := by
  ext x; /-> x : Space  ⊢ rsum m K c a x = ∑ e ∈ range 5, 1 * ∑ k ∈ range (K e), c e k * gto (a e k) (nuc m e) 0 x -/ simp only [rsum, gsum, gto0, one_mul]

theorem rsum_trial (m : ℕ) {K : ℕ → ℕ} (c) {a : ℕ → ℕ → ℝ} (h : ∀ e < 5, ∀ k < K e, 0 < a e k) : Trial (rsum m K c a) :=
  rsum_eq .. ▸ trial_comb _ fun e he => trial_comb _ fun k hk => trial_gto (h e he k hk)

theorem rsum_pot (m : ℕ) {K : ℕ → ℕ} (c) {a : ℕ → ℕ → ℝ} (h : ∀ e < 5, ∀ k < K e, 0 < a e k) {f g : Fn} (hf : Trial f) (hg : Trial g) :
    pot (rsum m K c a) f g = ∑ e ∈ range 5, ∑ k ∈ range (K e), c e k * pot (gto (a e k) (nuc m e) 0) f g := by
  rw [rsum_eq, pot_sum _ (fun e he => (rapid_comb _ fun k hk => rapid_gto (h e he k hk)).weight) hf hg]
  --> ⊢ ∑ k ∈ range 5, 1 * pot (fun x => ∑ k_1 ∈ range (K k), c k k_1 * gto (a k k_1) (nuc m k) 0 x) f g = …
  exact sum_congr rfl fun e he => by rw [one_mul, pot_sum _ (fun k hk => (rapid_gto (h e (mem_range.1 he) k hk)).weight) hf hg]

theorem pot_split {V f g : Fn} (hV : Weight V) (hf : Trial f) (hg : Trial g) :
    pot V (fun x => f x + g x) (fun x => f x + g x) = pot V f f + 2 * pot V f g + pot V g g := by
  simp (disch := fun_prop) only [pot, ← integral_const_mul, ← integral_add]
  --> ⊢ ∫ (x : Space), V x * ((f x + g x) * (f x + g x)) = ∫ (a : Space), V a * (f a * f a) + 2 * (V a * (f a * g a)) + V a * (g a * g a)
  congr 1; ext x; /-> x : Space  ⊢ V x * ((f x + g x) * (f x + g x)) = V x * (f x * f x) + 2 * (V x * (f x * g x)) + V x * (g x * g x) -/ ring

theorem quad_symm (n : ℕ) (A : ℕ → ℕ → ℝ) (x : ℕ → ℝ) : quad n (fun a b => (A a b + A b a) / 2) x = quad n A x := by
  have : quad n (fun a b => A b a) x = quad n A x := by
    rw [quad, sum_comm]; exact S2_congr fun _ _ _ _ => by ring
  simp only [div_eq_inv_mul, quad_mul, quad_add]; rw [this]; ring

theorem quad_split (n : ℕ) {A : ℕ → ℕ → ℝ} (h : ∀ a b, A a b = A b a) (x y : ℕ → ℝ) :
    quad n A (fun i => x i + y i) = quad n A x + 2 * ∑ j ∈ range n, vm n A x j * y j + quad n A y := by
  simp only [vm, sum_mul, two_mul]
  --> ⊢ (quad n A fun i => x i + y i) = quad n A x + (∑ j ∈ range n, ∑ i ∈ range n, x i * A i j * y j + ∑ j ∈ range n, ∑ i ∈ range n, x i * A i j * y j) + quad n A y
  nth_rw 1 [sum_comm]
  --> ⊢ (quad n A fun i => x i + y i) = quad n A x + (∑ y_1 ∈ range n, ∑ x_1 ∈ range n, x y_1 * A y_1 x_1 * y x_1 + …) + quad n A y
  simp only [quad, ← sum_add_distrib]
  --> ⊢ ∑ x_1 ∈ range n, ∑ x_2 ∈ range n, (x x_1 + y x_1) * A x_1 x_2 * (x x_2 + y x_2) = ∑ x_1 ∈ range n, ∑ x_2 ∈ range n, (x x_1 * A x_1 x_2 * x x_2 + (x x_1 * A x_1 x_2 * y x_2 + x x_2 * A x_2 x_1 * y x_1) + y x_1 * A x_1 x_2 * y x_2)
  exact S2_congr fun a _ b _ => by rw [h b a]; /-> a : ℕ;  x✝¹ : a < n;  b : ℕ;  x✝ : b < n  ⊢ (x a + y a) * A a b * (x b + y b) = x a * A a b * x b + (x a * A a b * y b + x b * A a b * y a) + y a * A a b * y b -/ ring

theorem ocB_eq (x : ℝ) : ocB x = boys 0 x := by
  unfold ocB; split_ifs with h; swap; /-> h : ¬1e-4 < x  ⊢ boys 0 x = boys 0 x -/ · rfl
  --> h : 1e-4 < x  ⊢ √cpi / 2 * erf √x / √x = boys 0 x
  have p : 0 < x := by linarith
  have s := sqrt_pos.2 p
  --> s : 0 < √x
  have t := sqrt_pos.2 pi_pos
  --> t : 0 < √π
  have e := softCoulomb_eq_boys 1 √x
  --> e : softCoulomb 1 √x = 2 * 1 / √π * boys 0 (1 ^ 2 * √x ^ 2)
  rw [softCoulomb_eq_erf _ s.ne', sq_sqrt p.le] at e
  --> e : erf (1 * √x) / √x = 2 * 1 / √π * boys 0 (1 ^ 2 * x)
  simp only [one_pow, one_mul] at e
  --> e : erf √x / √x = 2 * 1 / √π * boys 0 x
  rw [mul_div_assoc, e, cpi]; /-> ⊢ √π / 2 * (2 * 1 / √π * boys 0 x) = boys 0 x -/ field_simp

theorem ocD_le (m n : ℕ) (x : ℕ → ℝ) : quad n (fun i j => ocD m i j (bM m / 4) - if i = j then 2500000 * (n : ℝ) * ocE m i else 0) x ≤
    quad n (fun i j => ∑ k ∈ range (bM m), ocV m i k * ocV m j k) x := by
  have e (i j) : ocD m i j (bM m / 4) = ∑ k ∈ range (4 * (bM m / 4)), ocA m i k * ocW m j k := by
    rw [ocD, dot42, mul_sum]; /-> ⊢ ∑ i_1 ∈ range (4 * (bM m / 4)), ocs m i * (ocs m j / 65536) * (v16 (ocP m i) i_1 * v32 (ocQ m j) i_1) = … -/ exact sum_congr rfl fun _ _ => by simp only [ocA, ocW, v16, v32]; /-> x✝ : x✝¹ ∈ range (4 * (bM m / 4))  ⊢ ocs m i * (ocs m j / 65536) * ((↑(dg16 (ocP m i (x✝¹ / 4)) x✝¹) - 32768) * (↑(dg32 (ocQ m j (x✝¹ / 2)) x✝¹) - 2147483648)) = ocs m i * (↑(dg16 (ocP m i (x✝¹ / 4)) x✝¹) - 32768) * (ocs m j / 65536 * (↑(dg32 (ocQ m j (x✝¹ / 2)) x✝¹) - 2147483648)) -/ ring
  simp only [e, quad_sub, quad_prod, quad_dg]
  --> ⊢ ∑ k ∈ range (4 * (bM m / 4)), vm n (ocA m) x k * vm n (ocW m) x k - ∑ i ∈ range n, 2500000 * ↑n * ocE m i * x i ^ 2 ≤ ∑ k ∈ range (bM m), vm n (ocV m) x k * vm n (ocV m) x k
  refine le_trans ?_ (sum_le_sum_of_subset_of_nonneg (range_mono (Nat.mul_div_le _ 4)) fun _ _ _ => mul_self_nonneg _)
  --> ⊢ … ≤ ∑ i ∈ range (4 * (bM m / 4)), vm n (ocV m) x i * vm n (ocV m) x i
  have e2 : ∑ i ∈ range n, 2500000 * (n : ℝ) * ocE m i * x i ^ 2 = ∑ k ∈ range (4 * (bM m / 4)),
      2500000 * ((n : ℝ) * ∑ i ∈ range n, (x i * (ocW m i k - 2 * ocV m i k + 1.0000001 * ocA m i k)) ^ 2) := by
    simp only [mul_sum]; rw [sum_comm]
    --> ⊢ … = ∑ y ∈ range n, ∑ x_1 ∈ range (4 * (bM m / 4)), 2500000 * (↑n * (x y * (ocW m y x_1 - 2 * ocV m y x_1 + 1.0000001 * ocA m y x_1)) ^ 2)
    refine sum_congr rfl fun _ _ => ?_
    --> x✝ : x✝¹ ∈ range n
    --> ⊢ 2500000 * ↑n * ocE m x✝¹ * x x✝¹ ^ 2 = ∑ x_1 ∈ range (4 * (bM m / 4)), 2500000 * (↑n * (x x✝¹ * (ocW m x✝¹ x_1 - 2 * ocV m x✝¹ x_1 + 1.0000001 * ocA m x✝¹ x_1)) ^ 2)
    rw [ocE, mul_sum, sum_mul]; /-> ⊢ ∑ i ∈ range (4 * (bM m / 4)), 2500000 * ↑n * (ocW m x✝¹ i - 2 * ocV m x✝¹ i + 1.0000001 * ocA m x✝¹ i) ^ 2 * x x✝¹ ^ 2 = … -/ exact sum_congr rfl fun _ _ => by ring
  rw [e2, ← sum_sub_distrib]; refine sum_le_sum fun k _ => ?_
  --> k : ℕ;  x✝ : k ∈ range (4 * (bM m / 4))
  --> ⊢ vm n (ocA m) x k * vm n (ocW m) x k - 2500000 * (↑n * ∑ i ∈ range n, (x i * (ocW m i k - 2 * ocV m i k + 1.0000001 * ocA m i k)) ^ 2) ≤ vm n (ocV m) x k * vm n (ocV m) x k
  have h := sq_sum_le_card_mul_sum_sq (s := range n) (f := fun i => x i * (ocW m i k - 2 * ocV m i k + 1.0000001 * ocA m i k))
  --> h : (∑ i ∈ range n, x i * (ocW m i k - 2 * ocV m i k + 1.0000001 * ocA m i k)) ^ 2 ≤ ↑(#(range n)) * ∑ i ∈ range n, (x i * (ocW m i k - 2 * ocV m i k + 1.0000001 * ocA m i k)) ^ 2
  have e3 : ∑ i ∈ range n, x i * (ocW m i k - 2 * ocV m i k + 1.0000001 * ocA m i k) =
      vm n (ocW m) x k - 2 * vm n (ocV m) x k + 1.0000001 * vm n (ocA m) x k := by
    simp only [vm, mul_sum, ← sum_sub_distrib, ← sum_add_distrib]; /-> ⊢ … = ∑ x_1 ∈ range n, (x x_1 * ocW m x_1 k - 2 * (x x_1 * ocV m x_1 k) + 1.0000001 * (x x_1 * ocA m x_1 k)) -/ exact sum_congr rfl fun _ _ => by ring
  rw [e3, card_range] at h
  --> h : (vm n (ocW m) x k - 2 * vm n (ocV m) x k + 1.0000001 * vm n (ocA m) x k) ^ 2 ≤ ↑n * …
  linarith [sq_nonneg (vm n (ocV m) x k - vm n (ocA m) x k), sq_nonneg (vm n (ocW m) x k - 2 * vm n (ocV m) x k + 0.9999999 * vm n (ocA m) x k)]

def JL (m : ℕ) : Fn := rsum m (fun _ => lK 2) (olc m) (ola m)
def JT (m : ℕ) : Fn := rsum m (fun _ => 3 + lK 0) (otc m) (ota m)
def Wt (m : ℕ) : Fn := rsum m (own m) (owc m) (owa m)
def Nn (m : ℕ) : Fn := fun x => Vn m x - JL m x - Wt m x + 5 * oP m 1
def oD (m j : ℕ) : Fn := if j < bM m then chi m j else fun x => chi m (j - bM m) x * Wt m x

variable (P : Pipe.Facts) (C : Cov.Facts) (L : Lng.Facts) (H : One.Facts) {m : ℕ} (hm : m < 2)
include P C L H hm

theorem ola_pos (c : ℕ) (hc : c < 5) (k : ℕ) (hk : k < lK 2) : 0 < ola m c k := H.2.2.2.2.2.2.2.2.2.2.2.2.2.1 m hm c hc k hk
theorem owa_pos (c : ℕ) (hc : c < 5) (k : ℕ) (hk : k < own m c) : 0 < owa m c k := (((H.2.2.1 m hm).2.2 c hc).2 k hk).2.1
theorem JL_trial : Trial (JL m) := rsum_trial m _ (ola_pos P C L H hm)
theorem Wt_trial : Trial (Wt m) := rsum_trial m _ (owa_pos P C L H hm)
theorem Nn_weight : Weight (Nn m) := by
  have := JL_trial P C L H hm; have := Wt_trial P C L H hm; have := weight_Vn m
  --> this✝¹ : Trial (JL m);  this✝ : Trial (Wt m);  this : Weight (Vn m)
  unfold Nn; /-> ⊢ Weight fun x => Vn m x - JL m x - Wt m x + 5 * oP m 1 -/ fun_prop

theorem oL_eq {a b : ℕ} (ha : a < bM m) (hb : b < bM m) : oL m a b = pot (JL m) (chi m a) (chi m b) := by
  rw [JL, rsum_pot m _ (ola_pos P C L H hm) (chi_trial P (by omega) a ha) (chi_trial P (by omega) b hb)]
  --> ⊢ oL m a b = ∑ e ∈ range 5, ∑ k ∈ range (lK 2), olc m e k * pot (gto (ola m e k) (nuc m e) 0) (chi m a) (chi m b)
  exact sum_congr rfl fun c hc => sum_congr rfl fun k hk => congrArg _
    (tri_eq P L hm ha hb (ola_pos P C L H hm c (mem_range.1 hc) k (mem_range.1 hk)).le (nuX m c))

theorem oV_eq {a b : ℕ} (ha : a < bM m) (hb : b < bM m) : oV m a b = pot (Wt m) (chi m a) (chi m b) := by
  rw [Wt, rsum_pot m _ (owa_pos P C L H hm) (chi_trial P (by omega) a ha) (chi_trial P (by omega) b hb)]
  --> ⊢ oV m a b = ∑ e ∈ range 5, ∑ k ∈ range (own m e), owc m e k * pot (gto (owa m e k) (nuc m e) 0) (chi m a) (chi m b)
  refine sum_congr rfl fun c hc => sum_congr rfl fun k hk => congrArg _ ?_
  --> c : ℕ;  hc : c ∈ range 5;  k : ℕ;  hk : k ∈ range (own m c)
  --> ⊢ oJw m c k 0 (d1i m a 0) (d1i m b 0) * oJw m c k 1 (d1i m a 1) (d1i m b 1) * oJw m c k 2 (d1i m a 2) (d1i m b 2) = pot (gto (owa m c k) (nuc m c) 0) (chi m a) (chi m b)
  simp only [oJw, if_pos (mem_range.1 hk)]
  --> ⊢ tri m (d1i m a 0) (d1i m b 0) 0 (owa m c k) (nuX m c 0) * tri m (d1i m a 1) (d1i m b 1) 1 (owa m c k) (nuX m c 1) * tri m (d1i m a 2) (d1i m b 2) 2 (owa m c k) (nuX m c 2) = …
  exact tri_eq P L hm ha hb (owa_pos P C L H hm c (mem_range.1 hc) k (mem_range.1 hk)).le (nuX m c)

theorem Nn_pot {f g : Fn} (hf : Trial f) (hg : Trial g) :
    pot (Nn m) f g = pot (Vn m) f g - pot (JL m) f g - pot (Wt m) f g + 5 * oP m 1 * ∫ x, f x * g x := by
  have := JL_trial P C L H hm; have := Wt_trial P C L H hm; have := weight_Vn m
  --> this✝¹ : Trial (JL m);  this✝ : Trial (Wt m);  this : Weight (Vn m)
  simp (disch := fun_prop) only [pot, Nn, add_mul, sub_mul, integral_add, integral_sub, integral_const_mul]

theorem oD_trial (j : ℕ) (hj : j < bM m + bM m) : Trial (oD m j) := by
  have := Wt_trial P C L H hm
  --> this : Trial (Wt m)
  unfold oD; split_ifs with h
  --> h : j < bM m  ⊢ Trial (chi m j)
  · exact chi_trial P (by omega) j h
  --> h : ¬j < bM m  ⊢ Trial fun x => chi m (j - bM m) x * Wt m x
  · have := chi_trial P (b := m) (by omega) (j - bM m) (by omega); /-> this : Trial (chi m (j - bM m)) -/ fun_prop

theorem oD_eq {j : ℕ} (hj : j < bM m + bM m) : (fun x => (bas m).orb (oda m j) x * (bas m).orb (odb m j) x) = oD m j := by
  have h4 : m < 4 := by omega
  obtain ⟨a1, a2, a3, a4, a5, a6⟩ := H.2.1 m hm
  --> a1 : oW m + 1 < bNO m;  a2 : bcn m (oW m + 1) = 1;  a3 : boc m (oW m + 1) 0 = 1
  --> a4 : boi m (oW m + 1) 0 < bNB m;  a5 : bse m (bsh m (boi m (oW m + 1) 0)) = 0
  --> a6 : ∀ d < 3, bbl m (boi m (oW m + 1) 0) d = 0
  have lo : bNB m ≤ oW m := by unfold oW bo2; /-> ⊢ bNB m ≤ bNB m + bn m + bn m -/ omega
  unfold oda odb oD; ext x; split_ifs with h
  --> x : Space;  h : j < bM m  ⊢ (bas m).orb j x * (bas m).orb (oW m + 1) x = chi m j x
  · rw [orb_chi P h4 h, (bas_ok P h4).orb_hi (o := oW m + 1) (Nat.le_succ_of_le lo) a1]
    --> ⊢ chi m j x * (fun x => ∑ k ∈ range ((bas m).cn (oW m + 1)), (bas m).oc (oW m + 1) k * (bas m).orb ((bas m).oi (oW m + 1) k) x) x = chi m j x
    show _ * ∑ k ∈ range (bcn m _), boc m _ _ * (bas m).orb (boi m _ _) x = _
    --> ⊢ chi m j x * ∑ k ∈ range (bcn m (oW m + 1)), boc m (oW m + 1) k * (bas m).orb (boi m (oW m + 1) k) x = chi m j x
    rw [a2, sum_range_one, a3, Bas.orb_lo (B := bas m) a4]
    --> ⊢ chi m j x * (1 * (bas m).chi (boi m (oW m + 1) 0) x) = chi m j x
    simp [Bas.chi, bas, a5, a6, gto]
  --> x : Space;  h : ¬j < bM m
  --> ⊢ (bas m).orb (j - bM m) x * (bas m).orb (oW m) x = (fun x => chi m (j - bM m) x * Wt m x) x
  · rw [orb_chi P h4 (by omega), (bas_ok P h4).orb_hi (o := oW m) lo (Nat.lt_of_succ_lt a1)]
    --> ⊢ chi m (j - bM m) x * (fun x => ∑ k ∈ range ((bas m).cn (oW m)), (bas m).oc (oW m) k * (bas m).orb ((bas m).oi (oW m) k) x) x = …
    obtain ⟨b1, b2, b3⟩ := H.2.2.1 m hm
    --> b1 : owo m 0 = 0;  b2 : owo m 5 = bcn m (oW m)
    --> b3 : ∀ c < 5, owo m (c + 1) = owo m c + own m c ∧ ∀ j < own m c, boi m (oW m) (owo m c + j) < bNB m ∧ 0 < owa m c j ∧ bnu m (bsh m (boi m (oW m) (owo m c + j))) = c ∧ ∀ d < 3, bbl m (boi m (oW m) (owo m c + j)) d = 0
    congr 1
    --> ⊢ (fun x => ∑ k ∈ range ((bas m).cn (oW m)), (bas m).oc (oW m) k * (bas m).orb ((bas m).oi (oW m) k) x) x = Wt m x
    show ∑ k ∈ range (bcn m _), boc m _ _ * (bas m).orb (boi m _ _) x = _
    --> ⊢ ∑ k ∈ range (bcn m (oW m)), boc m (oW m) k * (bas m).orb (boi m (oW m) k) x = Wt m x
    rw [← b2, sum_offsets _ 5 fun c hc => (b3 c hc).1, b1, sum_range_zero, zero_add]
    --> ⊢ ∑ c ∈ range 5, ∑ j ∈ range (own m c), boc m (oW m) (owo m c + j) * (bas m).orb (boi m (oW m) (owo m c + j)) x = Wt m x
    unfold Wt rsum gsum owc
    --> ⊢ … = ∑ e ∈ range 5, ∑ k ∈ range (own m e), boc m (oW m) (owo m e + k) * rexp (-owa m e k * ‖x - nuc m e‖ ^ 2)
    refine sum_congr rfl fun c hc => sum_congr rfl fun k hk => congrArg _ ?_
    --> c : ℕ;  hc : c ∈ range 5;  k : ℕ;  hk : k ∈ range (own m c)
    --> ⊢ (bas m).orb (boi m (oW m) (owo m c + k)) x = rexp (-owa m c k * ‖x - nuc m c‖ ^ 2)
    have hc := mem_range.1 hc
    --> hc : c < 5
    obtain ⟨c1, -, c2, c3⟩ := (b3 c hc).2 k (mem_range.1 hk)
    --> c1 : boi m (oW m) (owo m c + k) < bNB m;  c2 : bnu m (bsh m (boi m (oW m) (owo m c + k))) = c
    --> c3 : ∀ d < 3, bbl m (boi m (oW m) (owo m c + k)) d = 0
    rw [Bas.orb_lo (B := bas m) c1]
    --> ⊢ (bas m).chi (boi m (oW m) (owo m c + k)) x = rexp (-owa m c k * ‖x - nuc m c‖ ^ 2)
    simp [Bas.chi, bas, c3, gto, vec, bsx, c2, hc.ne, Nat.mod_eq_of_lt hm, nuc, owa]

theorem oG_le (x : ℕ → ℝ) : quad (bM m + bM m) (fun i j => 1 / (2 * π) * BB (fun r => 1 / r) (oD m i) (oD m j)) x ≤
    quad (bM m + bM m) (fun i j => oG1 m i j + if i = j then oGw m i ^ 2 else 0) x := by
  obtain ⟨has, err⟩ := H.2.2.2.2.2.2.2.2.1 m hm
  --> has : ∀ j < bM m + bM m, 0 < oGw m j ∧ phas (m + 4) (ocl m j) 1 (oid m j) (oda m j) (odb m j) = 1
  --> err : oerr m (m + 4) ≤ 1
  have ok0 := cls_ok P (e := m + 4) (c := 0) (by omega) (by omega)
  --> ok0 : (cls (m + 4) 0).OK
  have ok1 := cls_ok P (e := m + 4) (c := 1) (by omega) (by omega)
  --> ok1 : (cls (m + 4) 1).OK
  have e : (cls (m + 4) 0).toBas = bas m := congrArg bas (by omega)
  have ns : pns (m + 4) = 1 := if_neg (by omega)
  have lt (j) (hj : j < bM m + bM m) : oda m j < bNO m ∧ odb m j < bNO m := by
    have := (H.2.1 m hm).1; have := (P.2.1 m (by omega)).1
    --> this✝ : oW m + 1 < bNO m;  this : bM m ≤ bNB m
    unfold oda odb; unfold oW bo2 at *; /-> this✝ : bNB m + bn m + bn m + 1 < bNO m  ⊢ (if j < bM m then j else j - bM m) < bNO m ∧ (if j < bM m then bNB m + bn m + bn m + 1 else bNB m + bn m + bn m) < bNO m -/ split_ifs <;> omega
  have key (i) (hi : i < bM m + bM m) (j) (hj : j < bM m + bM m) :
      (if ocl m i ≠ ocl m j then 0 else if ocl m i = 0 then (cls (m + 4) 0).two (shp (m + 4)).FC (oid m j) (oid m i)
        else (cls (m + 4) 1).two (shp (m + 4)).FC (oid m j) (oid m i)) = BB (fun r => 1 / r) (oD m i) (oD m j) := by
    have := @glue (cls (m + 4) 0) (cls (m + 4) 1) _ 1 _ _ ok0.b rfl (ok0.two_eq ker_coulomb (shp (m + 4)).tab_FC ns)
      (ok1.two_eq ker_coulomb (shp (m + 4)).tab_FC ns) (oda m i) (odb m i) (oda m j) (odb m j) (oid m i) (oid m j)
    rw [e, oD_eq P C L H hm hi, oD_eq P C L H hm hj] at this
    exact this ⟨(lt i hi).1, (lt i hi).2, has_of (Nat.mod_lt _ two_pos) (has i hi).2⟩
      ⟨(lt j hj).1, (lt j hj).2, has_of (Nat.mod_lt _ two_pos) (has j hj).2⟩
  have err : (S2 (bM m + bM m) fun i j => ((1 / (2 * π) * BB (fun r => 1 / r) (oD m i) (oD m j) - oG1 m i j) / (oGw m i * oGw m j)) ^ 2) ≤ 1 ^ 2 := by
    rw [one_pow, S2_congr fun i hi j hj => by rw [← key i hi j hj]]
    --> ⊢ (S2 (bM m + bM m) fun i j => (((1 / (2 * π) * if ocl m i ≠ ocl m j then 0 else if ocl m i = 0 then (cls (m + 4) 0).two (shp (m + 4)).FC (oid m j) (oid m i) else (cls (m + 4) 1).two (shp (m + 4)).FC (oid m j) (oid m i)) - oG1 m i j) / (oGw m i * oGw m j)) ^ 2) ≤ 1
    refine le_of_eq_of_le ?_ err
    --> ⊢ … = oerr m (m + 4)
    clear * -
    unfold oerr
    extract_lets pw px top pf ex F cer0 cer2 cer1 cer3 cer cea0 cea1 ceb0 cez cor0 cor2 cor1 cor3 cor coa0 coa1 cob0 coz
    --> pw px top pf ex : ℕ → ℕ → ℝ;  F : ℕ → ℕ → ℕ → ℝ
    --> cer0 cer2 cer1 cer3 cer cea0 cea1 ceb0 cez cor0 cor2 cor1 cor3 cor coa0 coa1 cob0 coz : ℕ → ℕ → ℝ
    --> ⊢ … = ∑ i ∈ range (bM m + bM m), ∑ j ∈ range (bM m + bM m), (((1 / (2 * cpi) * if ocl m i ≠ ocl m j then 0 else if ocl m i = 0 then cez (oid m j) (oid m i) else coz (oid m j) (oid m i)) - oG1 m i j) / (oGw m i * oGw m j)) ^ 2
    have h : F = (shp (m + 4)).FC := rfl
    clear_value F; subst h
    have h : cer0 = (cls (m + 4) 0).R0 (shp (m + 4)).FC := rfl
    clear_value cer0; subst h
    have h : cer2 = (cls (m + 4) 0).R2 (shp (m + 4)).FC := rfl
    clear_value cer2; subst h
    have h : cer1 = (cls (m + 4) 0).R1 (shp (m + 4)).FC := rfl
    clear_value cer1; subst h
    have h : cer3 = (cls (m + 4) 0).R3 (shp (m + 4)).FC := rfl
    clear_value cer3; subst h
    have h : cer = (cls (m + 4) 0).R (shp (m + 4)).FC := rfl
    clear_value cer; subst h
    have h : cea0 = fun h => ((cls (m + 4) 0).t0 ((cls (m + 4) 0).R (shp (m + 4)).FC h)) := rfl
    clear_value cea0; subst h
    have h : cea1 = fun h => ((cls (m + 4) 0).ts 0 ((cls (m + 4) 0).t0 ((cls (m + 4) 0).R (shp (m + 4)).FC h))) := rfl
    clear_value cea1; subst h
    have h : ceb0 = fun h => ((cls (m + 4) 0).t0 (fun h1 => ((cls (m + 4) 0).ts 0 ((cls (m + 4) 0).t0 ((cls (m + 4) 0).R (shp (m + 4)).FC h1))) h)) := rfl
    clear_value ceb0; subst h
    have h : cez = (cls (m + 4) 0).two (shp (m + 4)).FC := rfl
    clear_value cez; subst h
    --> ⊢ … = ∑ i ∈ range (bM m + bM m), ∑ j ∈ range (bM m + bM m), (((1 / (2 * cpi) * if ocl m i ≠ ocl m j then 0 else if ocl m i = 0 then (cls (m + 4) 0).two (shp (m + 4)).FC (oid m j) (oid m i) else coz (oid m j) (oid m i)) - oG1 m i j) / (oGw m i * oGw m j)) ^ 2
    have h : cor0 = (cls (m + 4) 1).R0 (shp (m + 4)).FC := rfl
    clear_value cor0; subst h
    have h : cor2 = (cls (m + 4) 1).R2 (shp (m + 4)).FC := rfl
    clear_value cor2; subst h
    have h : cor1 = (cls (m + 4) 1).R1 (shp (m + 4)).FC := rfl
    clear_value cor1; subst h
    have h : cor3 = (cls (m + 4) 1).R3 (shp (m + 4)).FC := rfl
    clear_value cor3; subst h
    have h : cor = (cls (m + 4) 1).R (shp (m + 4)).FC := rfl
    clear_value cor; subst h
    have h : coa0 = fun h => ((cls (m + 4) 1).t0 ((cls (m + 4) 1).R (shp (m + 4)).FC h)) := rfl
    clear_value coa0; subst h
    have h : coa1 = fun h => ((cls (m + 4) 1).ts 0 ((cls (m + 4) 1).t0 ((cls (m + 4) 1).R (shp (m + 4)).FC h))) := rfl
    clear_value coa1; subst h
    have h : cob0 = fun h => ((cls (m + 4) 1).t0 (fun h1 => ((cls (m + 4) 1).ts 0 ((cls (m + 4) 1).t0 ((cls (m + 4) 1).R (shp (m + 4)).FC h1))) h)) := rfl
    clear_value cob0; subst h
    have h : coz = (cls (m + 4) 1).two (shp (m + 4)).FC := rfl
    clear_value coz; subst h
    --> ⊢ … = ∑ i ∈ range (bM m + bM m), ∑ j ∈ range (bM m + bM m), (((1 / (2 * cpi) * if ocl m i ≠ ocl m j then 0 else if ocl m i = 0 then … else (cls (m + 4) 1).two (shp (m + 4)).FC (oid m j) (oid m i)) - oG1 m i j) / (oGw m i * oGw m j)) ^ 2
    rfl
  have h := quad_frob one_pos err (fun i => oGw m i * x i) fun i => oGw m i * x i
  --> h : 2 * ∑ j ∈ range (bM m + bM m), vm (bM m + bM m) (fun i j => (1 / (2 * π) * BB (fun r => 1 / r) (oD m i) (oD m j) - oG1 m i j) / (oGw m i * oGw m j)) (fun i => oGw m i * x i) j * (oGw m j * x j) ≤ 1 * (∑ i ∈ range (bM m + bM m), (oGw m i * x i) ^ 2 + ∑ i ∈ range (bM m + bM m), (oGw m i * x i) ^ 2)
  rw [quad_vm] at h
  --> h : (2 * quad (bM m + bM m) … fun i => oGw m i * x i) ≤ …
  have e2 : quad (bM m + bM m) (fun i j => (1 / (2 * π) * BB (fun r => 1 / r) (oD m i) (oD m j) - oG1 m i j) / (oGw m i * oGw m j)) (fun i => oGw m i * x i) =
      quad (bM m + bM m) (fun i j => 1 / (2 * π) * BB (fun r => 1 / r) (oD m i) (oD m j) - oG1 m i j) x :=
    S2_congr fun i hi j hj => by have := (has i hi).1; have := (has j hj).1; /-> i : ℕ;  hi : i < bM m + bM m;  j : ℕ;  hj : j < bM m + bM m;  this✝ : 0 < oGw m i;  this : 0 < oGw m j  ⊢ (fun i => oGw m i * x i) i * (fun i j => (… - oG1 m i j) / (oGw m i * oGw m j)) i j * (fun i => oGw m i * x i) j = x i * (fun i j => 1 / (2 * π) * BB (fun r => 1 / r) (oD m i) (oD m j) - oG1 m i j) i j * x j -/ field_simp
  rw [e2, quad_sub] at h
  --> h : 2 * (quad (bM m + bM m) (fun i j => …) x - quad (bM m + bM m) (oG1 m) x) ≤ …
  simp only [mul_pow] at h
  --> h : … ≤ 1 * (∑ x_1 ∈ range (bM m + bM m), oGw m x_1 ^ 2 * x x_1 ^ 2 + ∑ x_1 ∈ range (bM m + bM m), oGw m x_1 ^ 2 * x x_1 ^ 2)
  rw [quad_add, quad_dg]; /-> ⊢ … ≤ quad (bM m + bM m) (oG1 m) x + ∑ i ∈ range (bM m + bM m), oGw m i ^ 2 * x i ^ 2 -/ linarith

theorem radial : ∀ᵐ x, 0 ≤ Nn m x ∧ Wt m x + otau m * Nn m x ≤ ok1 m + oP m 3 * ∑ c ∈ range 5, 1 / ‖x - nuc m c‖ ^ 2 +
    ∑ j ∈ range (oco m 0), cvc (2 * m) j * gto (cva (2 * m) j) (cpos (2 * m) j) 0 x := by
  have p1 := ola_pos P C L H hm
  --> p1 : ∀ c < 5, ∀ k < lK 2, 0 < ola m c k
  have p2 := owa_pos P C L H hm
  --> p2 : ∀ c < 5, ∀ k < own m c, 0 < owa m c k
  obtain ⟨pp, -, -, h4, -, r1, r2, ⟨g1, g2, g3⟩, -⟩ := H
  --> pp : ∀ m < 2, (∀ i < 9, 0 < oP m i) ∧ cvk (2 * m + 1) + oP m 5 + oP m 6 + oP m 7 + 40 * oP m 3 ≤ 1
  --> h4 : ∀ m < 2, oco m 0 = cvn (2 * m + 1) * 16 ∧ oco m 5 = cvn (2 * m) * 16 ∧ ∀ c < 5, oco m (c + 1) = oco m c + ocn m c ∧ ∀ j < ocn m c, 0 < cva (2 * m) (oco m c + j) ∧ ∀ d < 3, cvz (2 * m) (oco m c + j) d + 327680000 = 1073741824 + nuI m c d * 32768
  --> r1 : ∀ m < 2, ∀ c < 5, ∀ i < rM 0, -oP m 1 ≤ or1 m c (rg i) (rg (i + 1)) 0 + ∑ k ∈ range 5, min 0 (or1 m c (rg i) (rg (i + 1)) (k + 1))
  --> r2 : ∀ m < 2, ∀ c < 5, ∀ i < rM 0, -oP m 2 ≤ or2 m c (rg i) (rg (i + 1)) 0 + ∑ k ∈ range 5, min 0 (or2 m c (rg i) (rg (i + 1)) (k + 1))
  --> g1 : 0 < rM 0;  g2 : rg 0 = 0;  g3 : rg (rM 0) = 0
  obtain ⟨-, b2, b3⟩ := h4 m hm
  --> b2 : oco m 5 = cvn (2 * m) * 16
  --> b3 : ∀ c < 5, oco m (c + 1) = oco m c + ocn m c ∧ ∀ j < ocn m c, 0 < cva (2 * m) (oco m c + j) ∧ ∀ d < 3, cvz (2 * m) (oco m c + j) d + 327680000 = 1073741824 + nuI m c d * 32768
  filter_upwards [ae_all_iff.2 fun c : ℕ => volume.ae_ne (nuc m c)] with x hx
  --> x : Space;  hx : ∀ (i : ℕ), x ≠ nuc m i
  have pos (c) : 0 < ‖x - nuc m c‖ := norm_sub_pos_iff.2 (hx c)
  have k1 := sum_le_sum fun c (hc : c ∈ range 5) => (((minorant_poles 0 (nuZ m c) (.inr ⟨rfl, by unfold nuZ; split_ifs <;> norm_num⟩)).add
    (min_gsum (-1) (olc m c) fun j hj => (p1 c (mem_range.1 hc) j hj).le)).add
    (min_gsum (-1) (owc m c) fun j hj => (p2 c (mem_range.1 hc) j hj).le)).le (g := rg) (n := 5) (r1 m hm c (mem_range.1 hc)) g1 g2.ge (pos c) (g2 ▸ (pos c).le) (.inl g3)
  --> k1 : ∑ i ∈ range 5, -oP m 1 ≤ ∑ i ∈ range 5, (0 / ‖x - nuc m i‖ ^ 2 + nuZ m i / ‖x - nuc m i‖ + -1 * gsum (lK 2) (olc m i) (ola m i) ‖x - nuc m i‖ + -1 * gsum (own m i) (owc m i) (owa m i) ‖x - nuc m i‖)
  have k2 := sum_le_sum fun c (hc : c ∈ range 5) => ((((minorant_poles (oP m 3) (-otau m * nuZ m c) (.inl ((pp m hm).1 3 (by omega)))).add
    (min_gsum (otau m) (olc m c) fun j hj => (p1 c (mem_range.1 hc) j hj).le)).add
    (min_gsum (otau m - 1) (owc m c) fun j hj => (p2 c (mem_range.1 hc) j hj).le)).add
    (min_gsum (-1) (fun j => cvc (2 * m) (oco m c + j)) fun j hj => ((b3 c (mem_range.1 hc)).2 j hj).1.le)).le
    (g := rg) (n := 5) (r2 m hm c (mem_range.1 hc)) g1 g2.ge (pos c) (g2 ▸ (pos c).le) (.inl g3)
  --> k2 : ∑ i ∈ range 5, -oP m 2 ≤ ∑ i ∈ range 5, (oP m 3 / ‖x - nuc m i‖ ^ 2 + -otau m * nuZ m i / ‖x - nuc m i‖ + otau m * gsum (lK 2) (olc m i) (ola m i) ‖x - nuc m i‖ + (otau m - 1) * gsum (own m i) (owc m i) (owa m i) ‖x - nuc m i‖ + -1 * gsum (ocn m i) (fun j => cvc (2 * m) (oco m i + j)) (fun j => cva (2 * m) (oco m i + j)) ‖x - nuc m i‖)
  have k3 := cover_ok C (w := 2 * m) (by omega) x
  --> k3 : 0 ≤ cvk (2 * m) + ∑ j ∈ range (cvn (2 * m) * 16), cvc (2 * m) j * gto (cva (2 * m) j) (cpos (2 * m) j) 0 x
  rw [← b2, sum_offsets _ 5 fun c hc => (b3 c hc).1] at k3
  --> k3 : 0 ≤ cvk (2 * m) + (∑ j ∈ range (oco m 0), … + ∑ c ∈ range 5, ∑ j ∈ range (ocn m c), cvc (2 * m) (oco m c + j) * gto (cva (2 * m) (oco m c + j)) (cpos (2 * m) (oco m c + j)) 0 x)
  have e : ∑ c ∈ range 5, ∑ j ∈ range (ocn m c), cvc (2 * m) (oco m c + j) * gto (cva (2 * m) (oco m c + j)) (cpos (2 * m) (oco m c + j)) 0 x =
      ∑ c ∈ range 5, gsum (ocn m c) (fun j => cvc (2 * m) (oco m c + j)) (fun j => cva (2 * m) (oco m c + j)) ‖x - nuc m c‖ := by
    refine sum_congr rfl fun c hc => sum_congr rfl fun j hj => ?_
    --> c : ℕ;  hc : c ∈ range 5;  j : ℕ;  hj : j ∈ range (ocn m c)
    --> ⊢ … = … j * rexp (-… j * ‖x - nuc m c‖ ^ 2)
    have : cpos (2 * m) (oco m c + j) = nuc m c := by
      ext d
      --> d : Fin 3  ⊢ (cpos (2 * m) (oco m c + j)).ofLp d = (nuc m c).ofLp d
      have := congrArg (Nat.cast (R := ℝ)) (((b3 c (mem_range.1 hc)).2 j (mem_range.1 hj)).2 d d.2)
      --> this : ↑(cvz (2 * m) (oco m c + j) ↑d + 327680000) = ↑(1073741824 + nuI m c ↑d * 32768)
      push_cast at this
      --> this : ↑(cvz (2 * m) (oco m c + j) ↑d) + 327680000 = 1073741824 + ↑(nuI m c ↑d) * 32768
      simp only [cpos, nuc, vec, nuX]; /-> ⊢ (↑(cvz (2 * m) (oco m c + j) ↑d) - 1073741824) / 32768000 = (↑(nuI m c ↑d) - 10000) / 1000 -/ linarith
    rw [gto0, this]
  rw [e] at k3
  --> k3 : 0 ≤ cvk (2 * m) + (… + ∑ c ∈ range 5, gsum (ocn m c) (fun j => cvc (2 * m) (oco m c + j)) (fun j => cva (2 * m) (oco m c + j)) ‖x - nuc m c‖)
  simp only [sum_add_distrib, mul_div_assoc, ← mul_sum, sum_const, card_range, nsmul_eq_mul, zero_div] at k1 k2
  --> k1 : ↑5 * -oP m 1 ≤ ↑5 * 0 + ∑ x_1 ∈ range 5, nuZ m x_1 / ‖x - nuc m x_1‖ + -1 * ∑ i ∈ range 5, … + -1 * ∑ i ∈ range 5, …
  --> k2 : ↑5 * -oP m 2 ≤ ∑ x_1 ∈ range 5, oP m 3 / ‖x - nuc m x_1‖ ^ 2 + -otau m * ∑ i ∈ range 5, nuZ m i / ‖x - nuc m i‖ + otau m * ∑ i ∈ range 5, … + (otau m - 1) * ∑ i ∈ range 5, … + -1 * ∑ i ∈ range 5, …
  simp only [Nn, Vn, JL, Wt, rsum, mul_one_div, ok1, mul_sum _ _ (oP m 3)]
  push_cast at k1 k2
  --> k1 : 5 * -oP m 1 ≤ 5 * 0 + … + … + …;  k2 : 5 * -oP m 2 ≤ …  ⊢ (long)
  constructor <;> linarith

variable {v : Fn} (hv : Trial v) (o : ∀ a < bM m, TT (chi m a) v = 0)

theorem oB_le (x : ℕ → ℝ) : quad (bM m) (fun a b => TT (chi m a) (chi m b)) (vm (bM m) (oB m) x) ≤ ∑ i ∈ range (bM m), x i ^ 2 := by
  have : 0 ≤ quad _ _ x := (H.2.2.2.2.2.2.2.2.2.1 m hm).2 x
  --> this : 0 ≤ quad (bM m) (fun i j => (if i = j then 1 else 0) - ∑ b ∈ range (bM m), oBT m i b * oB m j b) x
  simp only [oBT, quad_sub, quad_sand, quad_dg, one_mul, sub_nonneg] at this
  --> this : quad (bM m) (bT m) (vm (bM m) (oB m) x) ≤ ∑ x_1 ∈ range (bM m), x x_1 ^ 2
  rwa [quad_cong (fun _ ha _ hb => bT_eq P (by omega) ha hb) fun _ _ => rfl] at this

include hv o
theorem oG_dual : Dual (bM m + bM m) (oG m) (fun j => ∫ x, oD m j x * v x) (TT v v) := by
  refine dual_perp (V := oDV m) (chi_trial P (by omega)) hv o (oB_le P C L H hm) (fun j hj => (oD_trial P C L H hm j hj).rapid) (oG_le P C L H hm)
    fun j hj i _ => sum_congr rfl fun a ha => congrArg _ ?_
  --> j : ℕ;  hj : j < bM m + bM m;  i : ℕ;  x✝ : i < bM m;  a : ℕ;  ha : a ∈ range (bM m)
  --> ⊢ (if j < bM m then bS m j a else oV m (j - bM m) a) = ∫ (x : Space), oD m j x * chi m a x
  unfold oD; split_ifs with h
  --> h : j < bM m  ⊢ bS m j a = ∫ (x : Space), chi m j x * chi m a x
  · exact bS_eq P (by omega) h (mem_range.1 ha)
  --> h : ¬j < bM m
  --> ⊢ oV m (j - bM m) a = ∫ (x : Space), (fun x => chi m (j - bM m) x * Wt m x) x * chi m a x
  · rw [oV_eq P C L H hm (by omega) (mem_range.1 ha), pot]; congr 1; ext x; /-> x : Space  ⊢ Wt m x * (chi m (j - bM m) x * chi m a x) = (fun x => chi m (j - bM m) x * Wt m x) x * chi m a x -/ ring

theorem crude : pot (Wt m) v v + otau m * pot (Nn m) v v ≤
    ok1 m * (∫ x, v x * v x) + (cvk (2 * m + 1) + oP m 5 + 40 * oP m 3) * TT v v := by
  have h5 := H.2.2.2.2.1 m hm
  --> h5 : ∀ j < oco m 0, 0 < cva (2 * m) j ∧ 0 < cvc (2 * m) j ∧ cva (2 * m + 1) j = cva (2 * m) j ∧ cvc (2 * m + 1) j ≤ -(cvc (2 * m) j / cva (2 * m) j) ∧ ∀ d < 3, cvz (2 * m + 1) j d = cvz (2 * m) j d
  have pp := (H.1 m hm).1
  --> pp : ∀ i < 9, 0 < oP m i
  have c1 := cover_le hv (n := oco m 0) (z := cpos (2 * m)) (θ := cvk (2 * m + 1)) (fun j hj => ⟨(h5 j hj).1, (h5 j hj).2.1⟩) fun x => by
    --> x : Space
    --> ⊢ ∑ j ∈ range (oco m 0), cvc (2 * m) j / cva (2 * m) j * gto (cva (2 * m) j) (cpos (2 * m) j) 0 x ≤ cvk (2 * m + 1)
    have := cover_ok C (w := 2 * m + 1) (by omega) x
    --> this : 0 ≤ cvk (2 * m + 1) + ∑ j ∈ range (cvn (2 * m + 1) * 16), cvc (2 * m + 1) j * gto (cva (2 * m + 1) j) (cpos (2 * m + 1) j) 0 x
    rw [← (H.2.2.2.1 m hm).1] at this
    --> this : 0 ≤ cvk (2 * m + 1) + ∑ j ∈ range (oco m 0), …
    rw [← sub_nonneg, sub_eq_add_neg, ← sum_neg_distrib]
    --> ⊢ 0 ≤ cvk (2 * m + 1) + ∑ x_1 ∈ range (oco m 0), -(cvc (2 * m) x_1 / cva (2 * m) x_1 * gto (cva (2 * m) x_1) (cpos (2 * m) x_1) 0 x)
    refine this.trans (add_le_add le_rfl (sum_le_sum fun j hj => ?_))
    --> j : ℕ;  hj : j ∈ range (oco m 0)
    --> ⊢ cvc (2 * m + 1) j * gto (cva (2 * m + 1) j) (cpos (2 * m + 1) j) 0 x ≤ -(cvc (2 * m) j / cva (2 * m) j * gto (cva (2 * m) j) (cpos (2 * m) j) 0 x)
    obtain ⟨-, -, a, b, c⟩ := h5 j (mem_range.1 hj)
    --> a : cva (2 * m + 1) j = cva (2 * m) j;  b : cvc (2 * m + 1) j ≤ -(cvc (2 * m) j / cva (2 * m) j)
    --> c : ∀ d < 3, cvz (2 * m + 1) j d = cvz (2 * m) j d
    have : cpos (2 * m + 1) j = cpos (2 * m) j := by ext d; /-> d : Fin 3  ⊢ (cpos (2 * m + 1) j).ofLp d = (cpos (2 * m) j).ofLp d -/ simp only [cpos, vec, c d d.2]
    rw [a, this, ← neg_mul, gto0]; /-> ⊢ cvc (2 * m + 1) j * (fun x => rexp (-cva (2 * m) j * ‖x - cpos (2 * m) j‖ ^ 2)) x ≤ -(cvc (2 * m) j / cva (2 * m) j) * (fun x => rexp (-cva (2 * m) j * ‖x - cpos (2 * m) j‖ ^ 2)) x -/ gcongr
  --> c1 : ∫ (x : Space), (∑ j ∈ range (oco m 0), cvc (2 * m) j * gto (cva (2 * m) j) (cpos (2 * m) j) 0 x) * v x ^ 2 ≤ ∑ j ∈ range (oco m 0), cvc (2 * m) j * √(cva (2 * m) j / π) ^ 3 * (∫ (x : Space), gto (cva (2 * m) j) (cpos (2 * m) j) 0 x * v x) ^ 2 + cvk (2 * m + 1) * TT v v
  have r (j) (hj : j < oco m 0) : Rapid (gto (cva (2 * m) j) (cpos (2 * m) j) 0) := rapid_gto (h5 j hj).1
  have du := dual_perp (V := ocV m) (chi_trial P (by omega)) hv o (oB_le P C L H hm) r (fun _ => le_rfl)
    fun j hj i _ => sum_congr rfl fun a ha => congrArg _ (by
      --> j : ℕ;  hj : j < oco m 0;  i : ℕ;  x✝ : i < bM m;  a : ℕ;  ha : a ∈ range (bM m)
      --> ⊢ ocS m j a = ∫ (x : Space), gto (cva (2 * m) j) (cpos (2 * m) j) 0 x * chi m a x
      rw [ocS, prod_range]
      --> ⊢ ∏ i, qm_overlap (cva (2 * m) j) (ocx m j ↑i) 0 (bse m (bsh m a)) (bsx m (bsh m a) ↑i) (bbl m a ↑i) = …
      exact (gto_overlap (A := cpos (2 * m) j) (B := vec (bsx m (bsh m a))) (l := 0) (m := fun k => bbl m a k)
        (add_pos (h5 j hj).1 (se_pos P (by omega) (mem_range.1 ha)))).symm)
  --> du : Dual (oco m 0) (fun i j => 1 / (2 * π) * BB (fun r => 1 / r) (gto (cva (2 * m) i) (cpos (2 * m) i) 0) (gto (cva (2 * m) j) (cpos (2 * m) j) 0) - ∑ k ∈ range (bM m), ocV m i k * ocV m j k) (fun j => ∫ (x : Space), gto (cva (2 * m) j) (cpos (2 * m) j) 0 x * v x) (TT v v)
  obtain ⟨y, hy⟩ : ∃ y : ℕ → ℝ, ∀ j, ∫ x, gto (cva (2 * m) j) (cpos (2 * m) j) 0 x * v x = y j := ⟨_, fun _ => rfl⟩
  simp only [hy] at du c1
  --> du : Dual (oco m 0) … (fun j => y j) (TT v v)
  --> c1 : … ≤ ∑ x ∈ range (oco m 0), cvc (2 * m) x * √(cva (2 * m) x / π) ^ 3 * y x ^ 2 + cvk (2 * m + 1) * TT v v
  let w (j : ℕ) := cvc (2 * m) j * √(cva (2 * m) j / π) ^ 3
  have c2 := du.le (fun j => w j * y j) (pp 5 (by omega))
  --> c2 : 2 * ∑ i ∈ range (oco m 0), w i * y i * y i ≤ oP m 5 * TT v v + 1 / oP m 5 * quad (oco m 0) (fun i j => 1 / (2 * π) * BB (fun r => 1 / r) (gto (cva (2 * m) i) (cpos (2 * m) i) 0) (gto (cva (2 * m) j) (cpos (2 * m) j) 0) - ∑ k ∈ range (bM m), ocV m i k * ocV m j k) fun j => w j * y j
  have g (i) (hi : i < oco m 0) (j) (hj : j < oco m 0) (le : j ≤ i) : ocG m i j = 1 / (2 * π) *
      BB (fun r => 1 / r) (gto (cva (2 * m) i) (cpos (2 * m) i) 0) (gto (cva (2 * m) j) (cpos (2 * m) j) 0) := by
    rw [ocG, if_pos le]; congr 1
    --> ⊢ ocC (cva (2 * m) i) (cva (2 * m) j) (∑ d ∈ range 3, (ocx m i d - ocx m j d) ^ 2) = …
    have e := hermiteGauss_repulsion (l := 0) (m := 0) (P := cpos (2 * m) i) (Q := cpos (2 * m) j) (h5 i hi).1 (h5 j hj).1
    --> e : ∫ (x : Space) (y : Space), hermiteGauss (cva (2 * m) i) 0 (cpos (2 * m) i - x) * hermiteGauss (cva (2 * m) j) 0 (cpos (2 * m) j - y) / ‖x - y‖ = 2 * π ^ 2 * √(π / (cva (2 * m) i + cva (2 * m) j)) / (cva (2 * m) i * cva (2 * m) j) * ((-1) ^ (0 0 + 0 1 + 0 2) * hermiteCoulomb 0 (cva (2 * m) i * cva (2 * m) j / (cva (2 * m) i + cva (2 * m) j)) (0 + 0) (cpos (2 * m) i - cpos (2 * m) j))
    rw [show (0 + 0 : Fin 3 → ℕ) = ![0, 0, 0] by decide, hermiteCoulomb_zero, ← nsq, cpos, cpos, vec_d2] at e
    simp only [hermiteGauss_zero, norm_sub_rev (vec _)] at e
    simp only [BB, gto0, mul_one_div, cpos]; rw [e]; /-> ⊢ … = 2 * π ^ 2 * √(π / (cva (2 * m) i + cva (2 * m) j)) / (cva (2 * m) i * cva (2 * m) j) * ((-1) ^ (0 0 + 0 1 + 0 2) * ((-2 * (cva (2 * m) i * cva (2 * m) j / (cva (2 * m) i + cva (2 * m) j))) ^ 0 * boys 0 (cva (2 * m) i * cva (2 * m) j / (cva (2 * m) i + cva (2 * m) j) * ∑ d ∈ range 3, ((↑(cvz (2 * m) i d) - 1073741824) / 32768000 - (↑(cvz (2 * m) j d) - 1073741824) / 32768000) ^ 2))) -/ simp [ocC, cpi, ocx, ocB_eq]
  have c3 : 0 ≤ quad _ _ _ := H.2.2.2.2.2.2.2.2.2.2.1 m hm fun j => w j * y j
  --> c3 : 0 ≤ quad (oco m 0) (fun i j => (if i = j then oP m 5 / (cvc (2 * m) i * √(cva (2 * m) i / cpi) ^ 3) else 0) - (ocG m (max i j) (min i j) - (ocD m i j (bM m / 4) - if i = j then 2500000 * ↑(oco m 0) * ocE m i else 0))) fun i => w i * y i
  rw [quad_sub, quad_cong (A := fun i j => 1 / (2 * π) * BB (fun r => 1 / r) (gto (cva (2 * m) i) (cpos (2 * m) i) 0) (gto (cva (2 * m) j) (cpos (2 * m) j) 0)) (B := fun i j => ocG m (max i j) (min i j)) (fun i hi j hj => by
    --> c2 : … ≤ oP m 5 * TT v v + 1 / oP m 5 * ((quad (oco m 0) (fun i j => …) fun j => w j * y j) - quad (oco m 0) (fun i j => …) fun j => w j * y j)
    --> i : ℕ;  hi : i < oco m 0;  j : ℕ;  hj : j < oco m 0
    --> ⊢ 1 / (2 * π) * BB (fun r => 1 / r) (gto (cva (2 * m) i) (cpos (2 * m) i) 0) (gto (cva (2 * m) j) (cpos (2 * m) j) 0) = ocG m (max i j) (min i j)
    rcases le_total j i with h | h
    --> h : j ≤ i
    · rw [max_eq_left h, min_eq_right h, g i hi j hj h]
    --> h : i ≤ j
    · rw [max_eq_right h, min_eq_left h, g j hj i hi h, BB_comm ker_coulomb.w (r i hi) (r j hj)]) fun _ _ => rfl] at c2
  --> c2 : … ≤ oP m 5 * TT v v + 1 / oP m 5 * ((quad (oco m 0) (fun i j => ocG m (max i j) (min i j)) fun j => w j * y j) - quad (oco m 0) (fun i j => …) fun j => w j * y j)
  rw [quad_sub, quad_dg, sub_nonneg, sum_congr rfl (g := fun j => oP m 5 * (w j * y j ^ 2)) (fun j hj => by
    --> c3 : (quad (oco m 0) (fun i j => ocG m (max i j) (min i j) - …) fun i => w i * y i) ≤ ∑ i ∈ range (oco m 0), oP m 5 / (cvc (2 * m) i * √(cva (2 * m) i / cpi) ^ 3) * (w i * y i) ^ 2
    --> j : ℕ;  hj : j ∈ range (oco m 0)
    --> ⊢ oP m 5 / (cvc (2 * m) j * √(cva (2 * m) j / cpi) ^ 3) * (w j * y j) ^ 2 = oP m 5 * (w j * y j ^ 2)
    obtain ⟨a, b, -⟩ := h5 j (mem_range.1 hj)
    --> a : 0 < cva (2 * m) j;  b : 0 < cvc (2 * m) j
    have : 0 < w j := by positivity
    show oP m 5 / w j * _ = _; field_simp), ← mul_sum, quad_sub] at c3
  --> c3 : ((quad (oco m 0) (fun i j => ocG m (max i j) (min i j)) fun i => w i * y i) - quad (oco m 0) (fun i j => ocD m i j (bM m / 4) - …) fun i => w i * y i) ≤ oP m 5 * ∑ i ∈ range (oco m 0), w i * y i ^ 2
  replace c3 := (div_le_iff₀' (pp 5 (by omega))).2 ((sub_le_sub_left (ocD_le m (oco m 0) fun j => w j * y j) _).trans c3)
  --> c3 : (… - quad (oco m 0) (fun i j => ∑ k ∈ range (bM m), ocV m i k * ocV m j k) fun j => w j * y j) / oP m 5 ≤ …
  simp only [mul_assoc (w _), ← sq, one_div_mul_eq_div] at c2
  --> c2 : 2 * ∑ x ∈ range (oco m 0), w x * y x ^ 2 ≤ oP m 5 * TT v v + … / oP m 5
  have c4 := sum_le_sum fun c (_ : c ∈ range 5) => hardy_trial hv (nuc m c)
  --> c4 : ∑ i ∈ range 5, ∫ (x : Space), 1 / ‖x - nuc m i‖ ^ 2 * v x ^ 2 ≤ ∑ i ∈ range 5, 8 * TT v v
  simp only [sum_const, card_range, nsmul_eq_mul] at c4
  --> c4 : ∑ i ∈ range 5, ∫ (x : Space), 1 / ‖x - nuc m i‖ ^ 2 * v x ^ 2 ≤ ↑5 * (8 * TT v v)
  have rad := radial P C L H hm
  --> rad : ∀ᵐ (x : Space), 0 ≤ Nn m x ∧ Wt m x + otau m * Nn m x ≤ ok1 m + oP m 3 * ∑ c ∈ range 5, 1 / ‖x - nuc m c‖ ^ 2 + ∑ j ∈ range (oco m 0), cvc (2 * m) j * gto (cva (2 * m) j) (cpos (2 * m) j) 0 x
  obtain ⟨G, rG, eG⟩ : ∃ G : Fn, Rapid G ∧ ∀ x, ∑ j ∈ range (oco m 0), cvc (2 * m) j * gto (cva (2 * m) j) (cpos (2 * m) j) 0 x = G x :=
    ⟨_, rapid_comb _ r, fun _ => rfl⟩
  simp only [eG] at rad c1
  --> rad : ∀ᵐ (x : Space), 0 ≤ Nn m x ∧ Wt m x + otau m * Nn m x ≤ … + G x
  --> c1 : ∫ (x : Space), G x * v x ^ 2 ≤ …
  have := Wt_trial P C L H hm; have := Nn_weight P C L H hm
  --> this✝ : Trial (Wt m);  this : Weight (Nn m)
  have c5 : ∫ x, (Wt m x * (v x * v x) + otau m * (Nn m x * (v x * v x))) ≤
      ∫ x, (ok1 m * (v x * v x) + oP m 3 * ∑ c ∈ range 5, 1 / ‖x - nuc m c‖ ^ 2 * v x ^ 2 + G x * v x ^ 2) := by
    refine integral_mono_ae (by fun_prop) (by fun_prop) (rad.mono fun x hx => ?_)
    --> x : Space
    --> hx : 0 ≤ Nn m x ∧ Wt m x + otau m * Nn m x ≤ ok1 m + oP m 3 * ∑ c ∈ range 5, 1 / ‖x - nuc m c‖ ^ 2 + G x
    --> ⊢ (fun x => …) x ≤ (fun x => …) x
    simp only [← sum_mul]
    --> ⊢ … ≤ ok1 m * (v x * v x) + oP m 3 * ((∑ i ∈ range 5, 1 / ‖x - nuc m i‖ ^ 2) * v x ^ 2) + G x * v x ^ 2
    linarith [mul_le_mul_of_nonneg_right hx.2 (sq_nonneg (v x))]
  simp (disch := (intros; fun_prop)) only [integral_add, integral_const_mul, integral_finsetSum] at c5
  --> c5 : (∫ (a : Space), Wt m a * (v a * v a)) + otau m * ∫ (a : Space), Nn m a * (v a * v a) ≤ ((ok1 m * ∫ (a : Space), v a * v a) + oP m 3 * ∑ i ∈ range 5, ∫ (a : Space), 1 / ‖a - nuc m i‖ ^ 2 * v a ^ 2) + ∫ (a : Space), G a * v a ^ 2
  have c6 := mul_le_mul_of_nonneg_left c4 (pp 3 (by omega)).le
  --> c6 : oP m 3 * ∑ i ∈ range 5, ∫ (x : Space), 1 / ‖x - nuc m i‖ ^ 2 * v x ^ 2 ≤ oP m 3 * (↑5 * (8 * TT v v))
  push_cast at c6
  --> c6 : oP m 3 * ∑ i ∈ range 5, ∫ (x : Space), 1 / ‖x - nuc m i‖ ^ 2 * v x ^ 2 ≤ oP m 3 * (5 * (8 * TT v v))
  simp only [w] at c2 c3
  --> c2 : 2 * ∑ x ∈ range (oco m 0), cvc (2 * m) x * √(cva (2 * m) x / π) ^ 3 * y x ^ 2 ≤ oP m 5 * TT v v + ((quad (oco m 0) … fun j => cvc (2 * m) j * √(cva (2 * m) j / π) ^ 3 * y j) - quad (oco m 0) … fun j => cvc (2 * m) j * √(cva (2 * m) j / π) ^ 3 * y j) / oP m 5
  --> c3 : ((quad (oco m 0) … fun i => cvc (2 * m) i * √(cva (2 * m) i / π) ^ 3 * y i) - quad (oco m 0) … fun i => cvc (2 * m) i * √(cva (2 * m) i / π) ^ 3 * y i) / oP m 5 ≤ ∑ x ∈ range (oco m 0), cvc (2 * m) x * √(cva (2 * m) x / π) ^ 3 * y x ^ 2
  unfold pot
  --> ⊢ (∫ (x : Space), Wt m x * (v x * v x)) + otau m * ∫ (x : Space), Nn m x * (v x * v x) ≤ …
  linarith

omit hv o

theorem core_ineq {u : Fn} (hu : Trial u) : 0 ≤ TT u u - pot (Wt m) u u - pot (Nn m) u u + ok1 m * (∫ x, u x * u x) +
    quad (bM m) (oF m) fun a => ∫ x, chi m a x * u x := by
  have h4 : m < 4 := by omega
  have tc := chi_trial P h4
  --> tc : ∀ a < bM m, Trial (chi m a)
  obtain ⟨pp, bud⟩ := H.1 m hm
  --> pp : ∀ i < 9, 0 < oP m i;  bud : cvk (2 * m + 1) + oP m 5 + oP m 6 + oP m 7 + 40 * oP m 3 ≤ 1
  obtain ⟨c, v, hv, o, rfl⟩ := exists_split tc (pp 8 (by omega))
    (psd_congr (H.2.2.2.2.2.2.2.2.2.1 m hm).1 fun a ha b hb => by rw [bT_eq P h4 ha hb]) hu
  --> c : ℕ → ℝ;  v : Space → ℝ;  hv : Trial v;  o : ∀ a < bM m, TT (chi m a) v = 0
  --> hu : Trial fun x => comb (bM m) (chi m) c x + v x  ⊢ (long)
  have tW := Wt_trial P C L H hm
  --> tW : Trial (Wt m)  ⊢ (long)
  have wN := Nn_weight P C L H hm
  --> wN : Weight (Nn m)  ⊢ (long)
  have tg : Trial (comb _ _ c) := trial_comb c tc
  --> tg : Trial (comb (bM m) (chi m) c)  ⊢ (long)
  let y (j : ℕ) := ∫ x, oD m j x * v x
  have du : Dual _ _ y _ := oG_dual P C L H hm hv o
  --> du : Dual (bM m + bM m) (oG m) y (TT v v)  ⊢ (long)
  have y1 (a) (ha : a < bM m) : ∫ x, chi m a x * v x = y a := by simp only [y, oD, if_pos ha]
  have y2 (a) : pot (Wt m) (chi m a) v = y (bM m + a) := by
    simp only [y, oD, if_neg (Nat.not_lt.2 (Nat.le_add_right _ _)), Nat.add_sub_cancel_left, pot]; congr 1; ext x; /-> x : Space  ⊢ Wt m x * (chi m a x * v x) = chi m a x * Wt m x * v x -/ ring
  have i1 := crude P C L H hm hv o
  --> i1 : pot (Wt m) v v + otau m * pot (Nn m) v v ≤ (ok1 m * ∫ (x : Space), v x * v x) + (cvk (2 * m + 1) + oP m 5 + 40 * oP m 3) * TT v v
  --> ⊢ (long)
  have i2 := du.mono.form (Z := oZ m) (pp 8 (by omega)) (H.2.2.2.2.2.2.2.2.2.2.2.1 m hm)
  --> i2 : quad (bM m) (oZ m) y ≤ TT v v  ⊢ (long)
  unfold oZ at i2
  --> i2 : quad (bM m) (fun a b => -1 / oP m 6 * oF m a b) y ≤ TT v v  ⊢ (long)
  rw [quad_mul, div_mul_eq_mul_div, div_le_iff₀ (pp 6 (by omega))] at i2
  --> i2 : -1 * quad (bM m) (oF m) y ≤ TT v v * oP m 6  ⊢ (long)
  have i3 := du.le (vm (bM m) (oR m) c) (pp 7 (by omega))
  --> i3 : 2 * ∑ i ∈ range (bM m + bM m), vm (bM m) (oR m) c i * y i ≤ oP m 7 * TT v v + 1 / oP m 7 * quad (bM m + bM m) (oG m) (vm (bM m) (oR m) c)
  --> ⊢ (long)
  have i4 : 0 ≤ quad _ _ c := H.2.2.2.2.2.2.2.2.2.2.2.2.1 m hm c
  --> i4 : 0 ≤ quad (bM m) (fun a b => bT m a b - oV m a b - (1 + oP m 0) * oN m a b + ok1 m * bS m a b + ∑ k ∈ range (bM m), oSF m a k * bS m b k - 1 / oP m 7 * ∑ k ∈ range (bM m + bM m), oRG m a k * oR m b k) c
  --> ⊢ (long)
  simp only [oRG, oSF, quad_sub, quad_add, quad_mul, quad_sand] at i4
  --> i4 : 0 ≤ quad (bM m) (bT m) c - quad (bM m) (oV m) c - (1 + oP m 0) * quad (bM m) (oN m) c + ok1 m * quad (bM m) (bS m) c + quad (bM m) (oF m) (vm (bM m) (bS m) c) - 1 / oP m 7 * quad (bM m + bM m) (oG m) (vm (bM m) (oR m) c)
  --> ⊢ (long)
  have r1 : ∑ j ∈ range (bM m + bM m), vm (bM m) (oR m) c j * y j = -(ok1 m * (∫ x, comb (bM m) (chi m) c x * v x) +
      ∑ j ∈ range (bM m), vm (bM m) (oF m) (vm (bM m) (bS m) c) j * y j) + pot (Wt m) (comb (bM m) (chi m) c) v := by
    rw [sum_range_add, pot_comb tW.rapid.weight tc c hv, int_comb tc c hv, mul_sum, ← sum_add_distrib (f := fun _ => ok1 m * _), ← sum_neg_distrib, ← vm_prod]
    --> ⊢ ∑ x ∈ range (bM m), vm (bM m) (oR m) c x * y x + ∑ x ∈ range (bM m), vm (bM m) (oR m) c (bM m + x) * y (bM m + x) = ∑ x ∈ range (bM m), -(ok1 m * (c x * ∫ (x_1 : Space), chi m x x_1 * v x_1) + vm (bM m) (fun i j => ∑ k ∈ range (bM m), bS m i k * oF m k j) c x * y x) + ∑ a ∈ range (bM m), c a * pot (Wt m) (chi m a) v
    congr 1 <;> refine sum_congr rfl fun j hj => ?_ <;> have hj := mem_range.1 hj
    --> j : ℕ;  hj✝ : j ∈ range (bM m);  hj : j < bM m
    --> ⊢ vm (bM m) (oR m) c j * y j = -(ok1 m * (c j * ∫ (x : Space), chi m j x * v x) + vm (bM m) … c j * y j)
    · simp [y1 j hj, vm, oR, hj, mul_add, sum_add_distrib, oSF]; /-> ⊢ (-∑ x ∈ range (bM m), c x * ∑ l ∈ range (bM m), bS m x l * oF m l j + -(c j * ok1 m)) * y j = -((∑ x ∈ range (bM m), c x * ∑ k ∈ range (bM m), bS m x k * oF m k j) * y j) + -(ok1 m * (c j * y j)) -/ ring
    --> j : ℕ;  hj✝ : j ∈ range (bM m);  hj : j < bM m
    --> ⊢ vm (bM m) (oR m) c (bM m + j) * y (bM m + j) = c j * pot (Wt m) (chi m j) v
    · simp [y2, vm, oR, hj]
  have i5 : pot (Nn m) (fun x => comb (bM m) (chi m) c x + v x) (fun x => comb (bM m) (chi m) c x + v x) ≤
      (1 + oP m 0) * pot (Nn m) (comb (bM m) (chi m) c) (comb (bM m) (chi m) c) + otau m * pot (Nn m) v v := by
    generalize comb (bM m) (chi m) c = g at tg
    --> g : Space → ℝ;  tg : Trial g
    --> ⊢ (pot (Nn m) (fun x => g x + v x) fun x => g x + v x) ≤ (1 + oP m 0) * pot (Nn m) g g + otau m * pot (Nn m) v v
    simp (disch := fun_prop) only [pot, ← integral_const_mul, ← integral_add]
    --> ⊢ ∫ (x : Space), Nn m x * ((g x + v x) * (g x + v x)) ≤ ∫ (a : Space), (1 + oP m 0) * (Nn m a * (g a * g a)) + otau m * (Nn m a * (v a * v a))
    refine integral_mono_ae (by fun_prop) (by fun_prop) ((radial P C L H hm).mono fun x hx => ?_)
    --> x : Space
    --> hx : 0 ≤ Nn m x ∧ Wt m x + otau m * Nn m x ≤ ok1 m + oP m 3 * ∑ c ∈ range 5, 1 / ‖x - nuc m c‖ ^ 2 + ∑ j ∈ range (oco m 0), cvc (2 * m) j * gto (cva (2 * m) j) (cpos (2 * m) j) 0 x
    --> ⊢ (fun x => …) x ≤ (fun a => …) x
    have t := pp 0 (by omega)
    --> t : 0 < oP m 0
    have : 0 ≤ Nn m x * ((oP m 0 * g x - v x) ^ 2 / oP m 0) := mul_nonneg hx.1 (by positivity)
    refine sub_nonneg.1 (this.trans_eq ?_); unfold otau; field_simp; /-> ⊢ Nn m x * (oP m 0 * g x - v x) ^ 2 = Nn m x * (oP m 0 * g x ^ 2 * (1 + oP m 0) + v x ^ 2 * (oP m 0 + 1) - oP m 0 * (g x + v x) ^ 2) -/ ring
  have e1 := pot_split (V := fun _ => 1) (by fun_prop) tg hv
  --> e1 : (pot (fun x => 1) (fun x => comb (bM m) (chi m) c x + v x) fun x => comb (bM m) (chi m) c x + v x) = pot (fun x => 1) (comb (bM m) (chi m) c) (comb (bM m) (chi m) c) + 2 * pot (fun x => 1) (comb (bM m) (chi m) c) v + pot (fun x => 1) v v
  --> ⊢ (long)
  simp only [pot, one_mul] at e1
  --> e1 : ∫ (x : Space), (comb (bM m) (chi m) c x + v x) * (comb (bM m) (chi m) c x + v x) = ((∫ (x : Space), comb (bM m) (chi m) c x * comb (bM m) (chi m) c x) + 2 * ∫ (x : Space), comb (bM m) (chi m) c x * v x) + ∫ (x : Space), v x * v x
  --> ⊢ (long)
  have e2 := int_comb2 tc tc c c fun _ ha _ hb => bS_eq P h4 ha hb
  --> e2 : ∫ (x : Space), comb (bM m) (chi m) c x * comb (bM m) (chi m) c x = ∑ j ∈ range (bM m), vm (bM m) (fun x x_1 => bS m x x_1) c j * c j
  --> ⊢ (long)
  rw [quad_vm] at e2
  --> e2 : ∫ (x : Space), comb (bM m) (chi m) c x * comb (bM m) (chi m) c x = quad (bM m) (fun x x_1 => bS m x x_1) c
  --> ⊢ (long)
  have e3 : quad (bM m) (oF m) (fun a => ∫ x, chi m a x * (comb (bM m) (chi m) c x + v x)) =
      quad (bM m) (oF m) fun a => vm (bM m) (bS m) c a + y a := by
    refine quad_cong (fun _ _ _ _ => rfl) fun a ha => ?_
    --> a : ℕ;  ha : a < bM m
    --> ⊢ ∫ (x : Space), chi m a x * (comb (bM m) (chi m) c x + v x) = vm (bM m) (bS m) c a + y a
    have := tc a ha
    --> this : Trial (chi m a)
    simp only [mul_add]
    --> ⊢ ∫ (x : Space), chi m a x * comb (bM m) (chi m) c x + chi m a x * v x = vm (bM m) (bS m) c a + y a
    rw [integral_add (by fun_prop) (by fun_prop), y1 a ha, int_comm, int_comb tc c this]; congr 1
    --> ⊢ ∑ k ∈ range (bM m), c k * ∫ (x : Space), chi m k x * chi m a x = vm (bM m) (bS m) c a
    exact sum_congr rfl fun b hb => by rw [bS_eq P h4 (mem_range.1 hb) ha]
  rw [pot_quad wN tc, quad_cong (B := oN m) (fun a ha b hb => by
    --> i5 : … ≤ (1 + oP m 0) * quad (bM m) (fun a b => pot (Nn m) (chi m a) (chi m b)) c + otau m * pot (Nn m) v v
    --> a : ℕ;  ha : a < bM m;  b : ℕ;  hb : b < bM m  ⊢ pot (Nn m) (chi m a) (chi m b) = oN m a b
    rw [Nn_pot P C L H hm (tc a ha) (tc b hb), oN, bV_eq P h4 ha hb, oL_eq P C L H hm ha hb, oV_eq P C L H hm ha hb,
      bS_eq P h4 ha hb, Nat.mod_eq_of_lt hm]) fun _ _ => rfl] at i5
  --> i5 : … ≤ (1 + oP m 0) * quad (bM m) (oN m) c + otau m * pot (Nn m) v v  ⊢ (long)
  rw [e1, e2, e3, quad_split _ (fun a b => by simp only [oF, add_comm]), TT_split tc c hv o, pot_split tW.rapid.weight tg hv,
    pot_quad tW.rapid.weight tc, ← quad_cong (fun _ ha _ hb => bT_eq P h4 ha hb) fun _ _ => rfl,
    ← quad_cong (fun _ ha _ hb => oV_eq P C L H hm ha hb) fun _ _ => rfl]
  linarith [mul_le_mul_of_nonneg_right bud (TT_nonneg hv)]

theorem phi_int {u : Fn} (hu : Trial u) {p : ℕ} (hp : p < bn m) :
    ∫ x, phi m p x * u x = vm (bM m) (oC m) (fun a => ∫ x, chi m a x * u x) p := by
  have h4 : m < 4 := by omega
  unfold oC
  --> ⊢ ∫ (x : Space), phi m p x * u x = vm (bM m) (fun a p => ∑ j ∈ range (bn m), oE m a j * bU m p j) … p
  rw [vm_prod (B := fun j p => bU m p j), phi_eq P h4 hp, int_comb (eps_trial P h4) _ hu]
  --> ⊢ ∑ k ∈ range (bn m), bU m p k * ∫ (x : Space), eps m k x * u x = vm (bn m) (fun j p => bU m p j) (vm (bM m) (oE m) fun a => ∫ (x : Space), chi m a x * u x) p
  refine sum_congr rfl fun j hj => ?_
  --> j : ℕ;  hj : j ∈ range (bn m)
  --> ⊢ bU m p j * ∫ (x : Space), eps m j x * u x = vm (bM m) (oE m) (fun a => ∫ (x : Space), chi m a x * u x) j * (fun j p => bU m p j) j p
  have hj := mem_range.1 hj
  --> hj : j < bn m
  rw [mul_comm, eps_eq P h4 hj, int_comb (fun k hk => chi_trial P h4 _ (eps_lt P h4 hj k hk)) _ hu]; congr 1
  --> ⊢ ∑ k ∈ range (bcn m (bNB m + j)), boc0 m (bNB m + j) k * ∫ (x : Space), chi m (boi m (bNB m + j) k) x * u x = …
  simp only [vm, oE, mul_sum]; rw [sum_comm]
  --> ⊢ … = ∑ y ∈ range (bcn m (bNB m + j)), ∑ x ∈ range (bM m), (∫ (x_1 : Space), chi m x x_1 * u x_1) * if boi m (bNB m + j) y = x then boc0 m (bNB m + j) y else 0
  exact sum_congr rfl fun k hk => by simp [eps_lt P h4 hj k (mem_range.1 hk)]; /-> k : ℕ;  hk : k ∈ range (bcn m (bNB m + j))  ⊢ … = (∫ (x : Space), chi m (boi m (bNB m + j) k) x * u x) * boc0 m (bNB m + j) k -/ ring

theorem JT_trial : Trial (JT m) := rsum_trial m _ fun _ hc _ hk => lka_pos P L hm hk hc

theorem JT_le {u : Fn} (hu : Trial u) : pot (JL m) u u ≤ pot (JT m) u u + (∑ c ∈ range 5, oP m (9 + c)) * ∫ x, u x ^ 2 := by
  have p1 := ola_pos P C L H hm
  --> p1 : ∀ c < 5, ∀ k < lK 2, 0 < ola m c k
  have := JL_trial P C L H hm; have := JT_trial P C L H hm
  --> this✝ : Trial (JL m);  this : Trial (JT m)
  obtain ⟨g1, g2, g3⟩ := H.2.2.2.2.2.2.2.1
  --> g1 : 0 < rM 0;  g2 : rg 0 = 0;  g3 : rg (rM 0) = 0
  have r := H.2.2.2.2.2.2.2.2.2.2.2.2.2.2.1 m hm
  --> r : ∀ c < 5, ∀ i < rM 0, -oP m (9 + c) ≤ or3 m c (rg i) (rg (i + 1)) 0 + ∑ k ∈ range 5, min 0 (or3 m c (rg i) (rg (i + 1)) (k + 1))
  simp (disch := fun_prop) only [pot, ← integral_const_mul, ← integral_add]
  --> ⊢ ∫ (x : Space), JL m x * (u x * u x) ≤ ∫ (a : Space), JT m a * (u a * u a) + (∑ c ∈ range 5, oP m (9 + c)) * u a ^ 2
  refine integral_mono_ae (by fun_prop) (by fun_prop) ?_
  --> ⊢ (fun x => JL m x * (u x * u x)) ≤ᵐ[volume] fun a => …
  filter_upwards [ae_all_iff.2 fun c : ℕ => volume.ae_ne (nuc m c)] with x hx
  --> x : Space;  hx : ∀ (i : ℕ), x ≠ nuc m i
  --> ⊢ JL m x * (u x * u x) ≤ JT m x * (u x * u x) + (∑ c ∈ range 5, oP m (9 + c)) * u x ^ 2
  have pos (c) : 0 < ‖x - nuc m c‖ := norm_sub_pos_iff.2 (hx c)
  have k := sum_le_sum fun c (hc : c ∈ range 5) => ((min_gsum (a := ota m c) 1 (otc m c) fun j hj => (lka_pos P L hm hj (mem_range.1 hc)).le).add
    (min_gsum (-1) (olc m c) fun j hj => (p1 c (mem_range.1 hc) j hj).le)).le (g := rg) (n := 5) (r c (mem_range.1 hc)) g1 g2.ge (pos c) (g2 ▸ (pos c).le) (.inl g3)
  --> k : ∑ i ∈ range 5, -oP m (9 + i) ≤ ∑ i ∈ range 5, (1 * gsum (3 + lK 0) (otc m i) (ota m i) ‖x - nuc m i‖ + -1 * gsum (lK 2) (olc m i) (ola m i) ‖x - nuc m i‖)
  simp only [sum_add_distrib, ← mul_sum, sum_neg_distrib] at k
  --> k : -∑ x ∈ range 5, oP m (9 + x) ≤ 1 * ∑ i ∈ range 5, … + -1 * ∑ i ∈ range 5, …
  simp only [JL, JT, rsum]
  --> ⊢ (∑ x_1 ∈ range 5, gsum (lK 2) (olc m x_1) (ola m x_1) ‖x - nuc m x_1‖) * (u x * u x) ≤ (∑ x_1 ∈ range 5, gsum (3 + lK 0) (otc m x_1) (ota m x_1) ‖x - nuc m x_1‖) * (u x * u x) + …
  linarith [mul_le_mul_of_nonneg_right k (sq_nonneg (u x))]

theorem one_ineq (X : Ext.Facts) {u : Fn} (hu : Trial u) : quad (bn m) (oh m) (fun p => ∫ y, phi m p y * u y) +
    ∑ c ∈ range 6, ∑ j ∈ range (en c), ee m c j * ((∫ x, eta m c j x * u x) * ∫ x, eta m c j x * u x) ≤
    TT u u + pot (fun x => JT m x - Vn m x) u u + okap m * (∫ y, u y ^ 2) +
      ∑ q ∈ range (bn m), (∫ y, comb 3 (fun k => xk m k q) lc y * u y) * ∫ y, phi m q y * u y := by
  have h := core_ineq P C L H hm hu
  --> h : 0 ≤ (TT u u - pot (Wt m) u u - pot (Nn m) u u + ok1 m * ∫ (x : Space), u x * u x) + quad (bM m) (oF m) fun a => ∫ (x : Space), chi m a x * u x
  have e : pot (fun x => JT m x - Vn m x) u u = pot (JT m) u u - pot (Vn m) u u := by
    have := JT_trial P C L H hm; have := weight_Vn m
    --> this✝ : Trial (JT m);  this : Weight (Vn m)
    simp (disch := fun_prop) only [pot, sub_mul, integral_sub]
  rw [quad_cong (fun _ _ _ _ => rfl) fun p hp => phi_int P C L H hm hu hp, e,
    sum_congr (s₁ := range (bn m)) rfl fun q hq => by rw [phi_int P C L H hm hu (mem_range.1 hq), int_comb (fun k hk => xk_trial P L hm hk q) _ hu]]
  --> ⊢ (quad (bn m) (oh m) fun p => vm (bM m) (oC m) (fun a => ∫ (x : Space), chi m a x * u x) p) + … ≤ (TT u u + (pot (JT m) u u - pot (Vn m) u u) + okap m * ∫ (y : Space), u y ^ 2) + ∑ q ∈ range (bn m), (∑ k ∈ range 3, lc k * ∫ (x : Space), xk m k q x * u x) * vm (bM m) (oC m) (fun a => ∫ (x : Space), chi m a x * u x) q
  unfold oF at h
  --> h : 0 ≤ … + quad (bM m) (fun a b => (oF0 m a b + oF0 m b a) / 2) …
  rw [quad_symm, Nn_pot P C L H hm hu hu] at h
  --> h : 0 ≤ (TT u u - pot (Wt m) u u - (pot (Vn m) u u - pot (JL m) u u - pot (Wt m) u u + 5 * oP m 1 * ∫ (x : Space), u x * u x) + ok1 m * ∫ (x : Space), u x * u x) + quad (bM m) (oF0 m) …
  unfold oF0 oCh at h
  --> h : 0 ≤ … + quad (bM m) (fun a b => lc 0 * ∑ q ∈ range (bn m), xbe m 0 q a * oC m b q + lc 1 * ∑ q ∈ range (bn m), xbe m 1 q a * oC m b q + lc 2 * ∑ q ∈ range (bn m), xbe m 2 q a * oC m b q - ∑ q ∈ range (bn m), (∑ p ∈ range (bn m), oC m a p * oh2 m p q) * oC m b q - eM m a b) …
  rw [quad_sub, eM_quad P X hm hu, quad_sub, quad_sand, quad_add, quad_add, quad_mul, quad_mul, quad_mul, quad_prod _ _ (fun a q => xbe m 2 q a), quad_prod _ _ (fun a q => xbe m 0 q a), quad_prod _ _ (fun a q => xbe m 1 q a)] at h
  unfold oh2 at h
  simp only [quad_add, quad_mul, ← sq] at h
  simp only [← sq]
  --> ⊢ … + ∑ x ∈ range 6, ∑ x_1 ∈ range (en x), ee m x x_1 * (∫ (x_2 : Space), eta m x x_1 x_2 * u x_2) ^ 2 ≤ …
  generalize vm (bM m) (oC m) (fun a => ∫ x, chi m a x * u x) = y at h ⊢
  --> y : ℕ → ℝ  ⊢ (quad (bn m) (oh m) fun p => y p) + … ≤ … + ∑ q ∈ range (bn m), … * y q
  have f (k) (hk : k < 3) := mul_le_mul_of_nonneg_left (xk_fit P L hm hk hu y ((H.1 m hm).1 4 (by omega))) (L.1 k (by omega)).1.le
  --> f : ∀ k < 3, lc k * ∑ q ∈ range (bn m), vm (bM m) (fun a q => xbe m k q a) (fun a => ∫ (x : Space), chi m a x * u x) q * y q ≤ lc k * ((∑ q ∈ range (bn m), (∫ (x : Space), xk m k q x * u x) * y q + oP m 4 * ∫ (x : Space), u x ^ 2) + 1 / (4 * oP m 4) * quad (bn m) (xRG m k) y)
  simp only [sum_range_succ _ 2, sum_range_succ _ 1, sum_range_one, add_mul, mul_assoc (lc _), sum_add_distrib, ← mul_sum, okap]
  linarith [f 0 (by omega), f 1 (by omega), f 2 (by omega), JT_le P C L H hm hu]
end Eng
end
end

-- Module Cert
def Cert.Facts : Prop :=
  ((∀ «j» : ℕ, «j» < (Numerics.«uK» (0 : ℕ)) → ((0 : ℝ) ≤ (Numerics.«ua» «j»))) ∧ (∀ «j» : ℕ, «j» < (Numerics.«uK» (1 : ℕ)) → (((0 : ℝ) ≤ (Numerics.«va» «j»)) ∧ ((0 : ℝ) ≤ (Numerics.«vc» «j»))))) ∧
  (∀ «i» : ℕ, «i» < (Numerics.«rM» (0 : ℕ)) → ((-(Numerics.«udl» (0 : ℕ))) ≤ … (the rest restates the numerics in Lean)
section
set_option maxHeartbeats 700000
noncomputable section
namespace Eng
open QM Finset Real Numerics

def FF (m p q : ℕ) : Config 2 → ℝ :=
  if p < bn m ∧ q < bn m then fun y => phi m p (y 0) * phi m q (y 1) else if p = q then eFn m (p - bn m) else 0
def Sk (r : ℝ) : ℝ := 1 / r - gsum (3 + lK 0) lc la r + udl 0

theorem min_ur3 {r a : ℝ} (c : ℝ) (ha : 0 ≤ a) : Minorant r 7 (fun x => c * exp (-a * x ^ 2)) (ur3 c a) := by
  unfold ur3
  by_cases h : a = 0
  · intro _ _ _ _ _ _ _ _
    rw [sum_range_succ']; simp [h]
  · simp only [if_neg h]; exact minorant_gaussian c ha

theorem gsg_eq (p q x) : gsg p q x = sgn p q * x := by unfold gsg sgn; /-> ⊢ (if q ≤ p then x else -x) = (if q ≤ p then 1 else -1) * x -/ split_ifs <;> ring
theorem pcl_comm (m p q) : pcl m p q = pcl m q p := by simp only [pcl, add_comm]

theorem ycl_comm (m p q) : ycl m p q = ycl m q p := by simp only [ycl, pcl_comm m p, and_comm, eq_comm (a := p)]

theorem Q4_ext {m : ℕ} (h3 : 3 ≤ bn m) (v : ℕ → ℕ → ℝ) : Q4 (bn m + 6) (yZ0 m) v =
    Q4 (bn m) (fun p q r s => gV m p q r s + gV m q p s r) v + ∑ c ∈ range 6, 2 * (v (c / 2) (c / 2) * v (bn m + c) (bn m + c)) := by
  have nl (c) : ¬bn m + c < bn m := by omega
  have inn (p) (hp : p < bn m) (q) (hq : q < bn m) : ∑ r ∈ range (bn m + 6), ∑ s ∈ range (bn m + 6), yZ0 m p q r s * (v p q * v r s) =
      ∑ r ∈ range (bn m), ∑ s ∈ range (bn m), (gV m p q r s + gV m q p s r) * (v p q * v r s) +
      ∑ c ∈ range 6, if q = c / 2 then if p = c / 2 then 2 * (v p q * v (bn m + c) (bn m + c)) else 0 else 0 := by
    rw [sum_range_add]; refine congrArg₂ _ (sum_congr rfl fun r hr => ?_) (sum_congr rfl fun c hc => ?_)
    --> r : ℕ;  hr : r ∈ range (bn m)
    --> ⊢ ∑ s ∈ range (bn m + 6), yZ0 m p q r s * (v p q * v r s) = ∑ s ∈ range (bn m), (gV m p q r s + gV m q p s r) * (v p q * v r s)
    · have hr := mem_range.1 hr
      --> hr : r < bn m
      rw [sum_cut (b := bn m) fun s _ h => by rw [yZ0, if_pos ⟨hp, hq⟩, if_neg (by omega), if_neg (by omega), zero_mul]]
      --> ⊢ ∑ l ∈ range (bn m), yZ0 m p q r l * (v p q * v r l) = …
      exact sum_congr rfl fun s hs => by rw [yZ0, if_pos ⟨hp, hq⟩, if_pos ⟨hr, mem_range.1 hs⟩]
    --> c : ℕ;  hc : c ∈ range 6
    --> ⊢ ∑ s ∈ range (bn m + 6), yZ0 m p q (bn m + c) s * (v p q * v (bn m + c) s) = …
    · have hc := mem_range.1 hc
      --> hc : c < 6
      rw [sum_eq_single_of_mem (bn m + c) (mem_range.2 (by omega)) fun s _ h => by simp [yZ0, h]]
      --> ⊢ yZ0 m p q (bn m + c) (bn m + c) * (v p q * v (bn m + c) (bn m + c)) = …
      simp only [yZ0, hp, hq, nl, and_self, if_true, if_false, true_and, Nat.add_sub_cancel_left]
      --> ⊢ (if p = c / 2 ∧ q = c / 2 then 2 else 0) * (v p q * v (bn m + c) (bn m + c)) = …
      split_ifs <;> first | omega | ring
  have e : Q4 (bn m + 6) (yZ0 m) v = S2 (bn m) fun p q => ∑ r ∈ range (bn m + 6), ∑ s ∈ range (bn m + 6), yZ0 m p q r s * (v p q * v r s) := by
    have z {p q : ℕ} (h : ¬(p < bn m ∧ q < bn m)) : ∑ r ∈ range (bn m + 6), ∑ s ∈ range (bn m + 6), yZ0 m p q r s * (v p q * v r s) = 0 := by
      simp only [yZ0, if_neg h, zero_mul, sum_const_zero]
    exact (sum_cut fun p _ _ => sum_eq_zero fun q _ => z (by omega)).trans (sum_congr rfl fun p _ => sum_cut fun q _ _ => z (by omega))
  rw [e, S2_congr inn, S2_add]; refine congrArg₂ _ rfl ?_
  --> ⊢ (S2 (bn m) fun p q => ∑ c ∈ range 6, if q = c / 2 then if p = c / 2 then 2 * (v p q * v (bn m + c) (bn m + c)) else 0 else 0) = …
  simp only [S2, sum_comm (t := range 6)]
  --> ⊢ (∑ y ∈ range 6, ∑ x ∈ range (bn m), ∑ x_1 ∈ range (bn m), if x_1 = y / 2 then if x = y / 2 then 2 * (v x x_1 * v (bn m + y) (bn m + y)) else 0 else 0) = …
  refine sum_congr rfl fun c hc => ?_
  --> c : ℕ;  hc : c ∈ range 6
  --> ⊢ (∑ x ∈ range (bn m), ∑ x_1 ∈ range (bn m), if x_1 = c / 2 then if x = c / 2 then 2 * (v x x_1 * v (bn m + c) (bn m + c)) else 0 else 0) = …
  have : c / 2 ∈ range (bn m) := by rw [mem_range] at hc ⊢; /-> hc : c < 6  ⊢ c / 2 < bn m -/ omega
  simp only [sum_ite_eq', if_pos this]

theorem gK_pk (m : ℕ) : PosKernel (gK m) := by
  convert (pk_kd.comp (gb m)).mul ((posKernel_rank_one (gs m)).mul (pk_rows (fun i => 4 * gl m i) fun i => v16 fun w => gP (go m i + w))) using 3 with i j
  --> i j : ℕ
  --> ⊢ gK m i j = kd (gb m i) (gb m j) * (gs m i * gs m j * ∑ k ∈ range (min (4 * gl m i) (4 * gl m j)), v16 (fun w => gP (go m i + w)) k * v16 (fun w => gP (go m j + w)) k)
  unfold gK kd
  --> ⊢ (if gb m i ≠ gb m j ∨ gl m i = 0 then 0 else gs m i * gs m j * ((↑(gD m (max i j) (max i j - min i j)) - ↑(8589934592 * min (gl m i) (gl m j))) / 2)) = (if gb m i = gb m j then 1 else 0) * …
  by_cases h : gb m i = gb m j
  --> h : gb m i = gb m j
  · by_cases z : gl m i = 0
    --> z : gl m i = 0
    · simp [z]
    --> z : ¬gl m i = 0
    rw [if_neg (by simp [h, z]), if_pos h, one_mul, Nat.mul_min_mul_left]; refine congrArg _ ?_
    --> ⊢ … / 2 = ∑ k ∈ range (4 * min (gl m i) (gl m j)), …
    rcases le_total j i with l | l
    --> l : j ≤ i
    · rw [max_eq_left l, min_eq_right l, gD, Nat.sub_sub_self l, if_pos ⟨Nat.sub_le _ _, h⟩, ← dot44, gd1]
    --> l : i ≤ j
    · rw [max_eq_right l, min_eq_left l, gD, Nat.sub_sub_self l, if_pos ⟨Nat.sub_le _ _, h.symm⟩, min_comm (gl m i),
        sum_congr rfl fun _ _ => mul_comm _ _, ← dot44, gd1]
  --> h : ¬gb m i = gb m j
  · simp [h]

theorem gK_pk4 (m t : ℕ) : PK4 fun p q r s => gK m (gI m t p q) (gI m t r s) := (gK_pk m).comp fun a : ℕ × ℕ => gI m t a.1 a.2

theorem gQ_pk (m : ℕ) : PK4 (gQ m) := by
  simpa only [PK4, gQ, gsg_eq, mul_assoc] using PosKernel.add (gK_pk4 m 2) ((posKernel_rank_one fun a : ℕ × ℕ => sgn a.1 a.2).mul (gK_pk4 m 3))

theorem gA_eq (m p q r s) : gA m p q r s = ∑ k ∈ range 3, lc k * ∑ a ∈ range (xN m k), xA m k a p q * xA m k a r s := by
  have e (p q r s) : ∑ k ∈ range 3, lc k * ∑ a ∈ range (xN m k), xA1 m k a p q * xA1 m k a r s = gA1 m p q r s := by
    by_cases a : p < lK 1 <;> by_cases b : r < lK 1 <;> simp [gA1, xA1, a, b, gA0]
  simp only [xA, mul_sub, sub_mul, sum_sub_distrib, e, gA]
  --> ⊢ (if lK 1 ≤ max (min p q) (min r s) then 0 else gA1 m p q r s - gA1 m q p r s - gA1 m p q s r + gA1 m q p s r) = gA1 m p q r s - gA1 m q p r s - (gA1 m p q s r - gA1 m q p s r)
  split_ifs with h
  --> h : lK 1 ≤ max (min p q) (min r s)
  --> ⊢ 0 = gA1 m p q r s - gA1 m q p r s - (gA1 m p q s r - gA1 m q p s r)
  · simp (disch := omega) only [gA1, if_neg]; /-> ⊢ 0 = 0 - 0 - (0 - 0) -/ ring
  --> h : ¬lK 1 ≤ max (min p q) (min r s)
  --> ⊢ gA1 m p q r s - gA1 m q p r s - gA1 m p q s r + gA1 m q p s r = gA1 m p q r s - gA1 m q p r s - (gA1 m p q s r - gA1 m q p s r)
  · ring

theorem uez_eq (m : ℕ) : uez m = (cls m 0).four (uF m) := by
  have h : uer0 m = (cls m 0).R0 (uF m) := rfl
  replace h : uer2 m = (cls m 0).R2 (uF m) := by unfold uer2; rw [h]; /-> ⊢ (fun h g => if phs m 0 g ≤ phs m 0 h then (cls m 0).R0 (uF m) h g else (cls m 0).R0 (uF m) g h) = (cls m 0).R2 (uF m) -/ rfl
  replace h : uer1 m = (cls m 0).R1 (uF m) := by unfold uer1; rw [h]; /-> ⊢ (fun h i => (cls m 0).R2 (uF m) h (if i ≤ h then h - i else h + pNH m 0 - i)) = (cls m 0).R1 (uF m) -/ rfl
  replace h : uer3 m = (cls m 0).R3 (uF m) := by unfold uer3; rw [h]; /-> ⊢ (fun h g => if 2 * (h - g) ≤ pNH m 0 then (cls m 0).R1 (uF m) h (h - g) else (cls m 0).R1 (uF m) g (pNH m 0 - (h - g))) = (cls m 0).R3 (uF m) -/ rfl
  replace h : uer m = (cls m 0).R (uF m) := by unfold uer; rw [h]; /-> ⊢ (fun h g => (cls m 0).R3 (uF m) (max h g) (min h g)) = (cls m 0).R (uF m) -/ rfl
  replace h : uea0 m = fun h => ((cls m 0).t0 ((cls m 0).R (uF m) h)) := by unfold uea0; rw [h]; /-> ⊢ (fun h i => ∑ k ∈ range (pcnt m 0 i), if pix m 0 i k = 0 then 0 else pcf m 0 i k * (cls m 0).R (uF m) h (pix m 0 i k - 1)) = … -/ rfl
  replace h : uea1 m = fun h => ((cls m 0).ts 0 ((cls m 0).t0 ((cls m 0).R (uF m) h))) := by unfold uea1; rw [h]; /-> ⊢ (fun h i => ∑ k ∈ range (bcn (m % 4) (ppb m 0 (0 + 1) i)), boc (m % 4) (ppb m 0 (0 + 1) i) k * (fun h => (cls m 0).t0 ((cls m 0).R (uF m) h)) h (pjx m 0 0 i k)) = … -/ rfl
  replace h : uea2 m = fun h => ((cls m 0).ts 1 ((cls m 0).ts 0 ((cls m 0).t0 ((cls m 0).R (uF m) h)))) := by unfold uea2; rw [h]; /-> ⊢ (fun h i => ∑ k ∈ range (bcn (m % 4) (ppb m 0 (1 + 1) i)), boc (m % 4) (ppb m 0 (1 + 1) i) k * (fun h => (cls m 0).ts 0 …) h (pjx m 0 1 i k)) = fun h => (cls m 0).ts 1 ((cls m 0).ts 0 ((cls m 0).t0 ((cls m 0).R (uF m) h))) -/ rfl
  replace h : ueb0 m = fun h => ((cls m 0).t0 (fun h1 => ((cls m 0).ts 1 ((cls m 0).ts 0 ((cls m 0).t0 ((cls m 0).R (uF m) h1)))) h)) := by unfold ueb0; rw [h]; /-> ⊢ (fun h i => ∑ k ∈ range (pcnt m 0 i), if pix m 0 i k = 0 then 0 else pcf m 0 i k * (fun h => (cls m 0).ts 1 ((cls m 0).ts 0 ((cls m 0).t0 ((cls m 0).R (uF m) h)))) (pix m 0 i k - 1) h) = … -/ rfl
  replace h : ueb1 m = fun h => ((cls m 0).ts 0 ((cls m 0).t0 (fun h1 => ((cls m 0).ts 1 ((cls m 0).ts 0 ((cls m 0).t0 ((cls m 0).R (uF m) h1)))) h))) := by unfold ueb1; rw [h]; /-> ⊢ (fun h i => ∑ k ∈ range (bcn (m % 4) (ppb m 0 (0 + 1) i)), boc (m % 4) (ppb m 0 (0 + 1) i) k * (fun h => (cls m 0).t0 …) h (pjx m 0 0 i k)) = fun h => (cls m 0).ts 0 ((cls m 0).t0 fun h1 => (cls m 0).ts 1 ((cls m 0).ts 0 ((cls m 0).t0 ((cls m 0).R (uF m) h1))) h) -/ rfl
  replace h : ueb2 m = fun h => ((cls m 0).ts 1 ((cls m 0).ts 0 ((cls m 0).t0 (fun h1 => ((cls m 0).ts 1 ((cls m 0).ts 0 ((cls m 0).t0 ((cls m 0).R (uF m) h1)))) h)))) := by unfold ueb2; rw [h]; /-> ⊢ (fun h i => ∑ k ∈ range (bcn (m % 4) (ppb m 0 (1 + 1) i)), boc (m % 4) (ppb m 0 (1 + 1) i) k * (fun h => (cls m 0).ts 0 …) h (pjx m 0 1 i k)) = fun h => (cls m 0).ts 1 ((cls m 0).ts 0 ((cls m 0).t0 fun h1 => (cls m 0).ts 1 ((cls m 0).ts 0 ((cls m 0).t0 ((cls m 0).R (uF m) h1))) h)) -/ rfl
  replace h : ueb3 m = fun h => ((cls m 0).ts 2 ((cls m 0).ts 1 ((cls m 0).ts 0 ((cls m 0).t0 (fun h1 => ((cls m 0).ts 1 ((cls m 0).ts 0 ((cls m 0).t0 ((cls m 0).R (uF m) h1)))) h))))) := by unfold ueb3; rw [h]; /-> ⊢ (fun h i => ∑ k ∈ range (bcn (m % 4) (ppb m 0 (2 + 1) i)), boc (m % 4) (ppb m 0 (2 + 1) i) k * (fun h => (cls m 0).ts 1 …) h (pjx m 0 2 i k)) = fun h => (cls m 0).ts 2 ((cls m 0).ts 1 ((cls m 0).ts 0 ((cls m 0).t0 fun h1 => (cls m 0).ts 1 ((cls m 0).ts 0 ((cls m 0).t0 ((cls m 0).R (uF m) h1))) h))) -/ rfl
  replace h : ueb4 m = fun h => ((cls m 0).ts 3 ((cls m 0).ts 2 ((cls m 0).ts 1 ((cls m 0).ts 0 ((cls m 0).t0 (fun h1 => ((cls m 0).ts 1 ((cls m 0).ts 0 ((cls m 0).t0 ((cls m 0).R (uF m) h1)))) h)))))) := by unfold ueb4; rw [h]; /-> ⊢ (fun h i => ∑ k ∈ range (bcn (m % 4) (ppb m 0 (3 + 1) i)), boc (m % 4) (ppb m 0 (3 + 1) i) k * (fun h => (cls m 0).ts 2 …) h (pjx m 0 3 i k)) = fun h => (cls m 0).ts 3 ((cls m 0).ts 2 ((cls m 0).ts 1 ((cls m 0).ts 0 ((cls m 0).t0 fun h1 => (cls m 0).ts 1 ((cls m 0).ts 0 ((cls m 0).t0 ((cls m 0).R (uF m) h1))) h)))) -/ rfl
  replace h : uec3 m = fun h => ((cls m 0).ts 2 (fun h2 => ((cls m 0).ts 3 ((cls m 0).ts 2 ((cls m 0).ts 1 ((cls m 0).ts 0 ((cls m 0).t0 (fun h1 => ((cls m 0).ts 1 ((cls m 0).ts 0 ((cls m 0).t0 ((cls m 0).R (uF m) h1)))) h2)))))) h)) := by unfold uec3; rw [h]; rfl
  unfold uez; rw [h]; /-> ⊢ (fun h i => ∑ k ∈ range (bcn (m % 4) (ppb m 0 (3 + 1) i)), boc (m % 4) (ppb m 0 (3 + 1) i) k * (fun h => (cls m 0).ts 2 fun h2 => (cls m 0).ts 3 ((cls m 0).ts 2 ((cls m 0).ts 1 ((cls m 0).ts 0 ((cls m 0).t0 fun h1 => (cls m 0).ts 1 ((cls m 0).ts 0 ((cls m 0).t0 ((cls m 0).R (uF m) h1))) h2)))) h) h (pjx m 0 3 i k)) = (cls m 0).four (uF m) -/ rfl

theorem uoz_eq (m : ℕ) : uoz m = (cls m 1).four (uF m) := by
  have h : uor0 m = (cls m 1).R0 (uF m) := rfl
  replace h : uor2 m = (cls m 1).R2 (uF m) := by unfold uor2; rw [h]; /-> ⊢ (fun h g => if phs m 1 g ≤ phs m 1 h then (cls m 1).R0 (uF m) h g else (cls m 1).R0 (uF m) g h) = (cls m 1).R2 (uF m) -/ rfl
  replace h : uor1 m = (cls m 1).R1 (uF m) := by unfold uor1; rw [h]; /-> ⊢ (fun h i => (cls m 1).R2 (uF m) h (if i ≤ h then h - i else h + pNH m 1 - i)) = (cls m 1).R1 (uF m) -/ rfl
  replace h : uor3 m = (cls m 1).R3 (uF m) := by unfold uor3; rw [h]; /-> ⊢ (fun h g => if 2 * (h - g) ≤ pNH m 1 then (cls m 1).R1 (uF m) h (h - g) else (cls m 1).R1 (uF m) g (pNH m 1 - (h - g))) = (cls m 1).R3 (uF m) -/ rfl
  replace h : uor m = (cls m 1).R (uF m) := by unfold uor; rw [h]; /-> ⊢ (fun h g => (cls m 1).R3 (uF m) (max h g) (min h g)) = (cls m 1).R (uF m) -/ rfl
  replace h : uoa0 m = fun h => ((cls m 1).t0 ((cls m 1).R (uF m) h)) := by unfold uoa0; rw [h]; /-> ⊢ (fun h i => ∑ k ∈ range (pcnt m 1 i), if pix m 1 i k = 0 then 0 else pcf m 1 i k * (cls m 1).R (uF m) h (pix m 1 i k - 1)) = … -/ rfl
  replace h : uoa1 m = fun h => ((cls m 1).ts 0 ((cls m 1).t0 ((cls m 1).R (uF m) h))) := by unfold uoa1; rw [h]; /-> ⊢ (fun h i => ∑ k ∈ range (bcn (m % 4) (ppb m 1 (0 + 1) i)), boc (m % 4) (ppb m 1 (0 + 1) i) k * (fun h => (cls m 1).t0 ((cls m 1).R (uF m) h)) h (pjx m 1 0 i k)) = … -/ rfl
  replace h : uoa2 m = fun h => ((cls m 1).ts 1 ((cls m 1).ts 0 ((cls m 1).t0 ((cls m 1).R (uF m) h)))) := by unfold uoa2; rw [h]; /-> ⊢ (fun h i => ∑ k ∈ range (bcn (m % 4) (ppb m 1 (1 + 1) i)), boc (m % 4) (ppb m 1 (1 + 1) i) k * (fun h => (cls m 1).ts 0 …) h (pjx m 1 1 i k)) = fun h => (cls m 1).ts 1 ((cls m 1).ts 0 ((cls m 1).t0 ((cls m 1).R (uF m) h))) -/ rfl
  replace h : uob0 m = fun h => ((cls m 1).t0 (fun h1 => ((cls m 1).ts 1 ((cls m 1).ts 0 ((cls m 1).t0 ((cls m 1).R (uF m) h1)))) h)) := by unfold uob0; rw [h]; /-> ⊢ (fun h i => ∑ k ∈ range (pcnt m 1 i), if pix m 1 i k = 0 then 0 else pcf m 1 i k * (fun h => (cls m 1).ts 1 ((cls m 1).ts 0 ((cls m 1).t0 ((cls m 1).R (uF m) h)))) (pix m 1 i k - 1) h) = … -/ rfl
  replace h : uob1 m = fun h => ((cls m 1).ts 0 ((cls m 1).t0 (fun h1 => ((cls m 1).ts 1 ((cls m 1).ts 0 ((cls m 1).t0 ((cls m 1).R (uF m) h1)))) h))) := by unfold uob1; rw [h]; /-> ⊢ (fun h i => ∑ k ∈ range (bcn (m % 4) (ppb m 1 (0 + 1) i)), boc (m % 4) (ppb m 1 (0 + 1) i) k * (fun h => (cls m 1).t0 …) h (pjx m 1 0 i k)) = fun h => (cls m 1).ts 0 ((cls m 1).t0 fun h1 => (cls m 1).ts 1 ((cls m 1).ts 0 ((cls m 1).t0 ((cls m 1).R (uF m) h1))) h) -/ rfl
  replace h : uob2 m = fun h => ((cls m 1).ts 1 ((cls m 1).ts 0 ((cls m 1).t0 (fun h1 => ((cls m 1).ts 1 ((cls m 1).ts 0 ((cls m 1).t0 ((cls m 1).R (uF m) h1)))) h)))) := by unfold uob2; rw [h]; /-> ⊢ (fun h i => ∑ k ∈ range (bcn (m % 4) (ppb m 1 (1 + 1) i)), boc (m % 4) (ppb m 1 (1 + 1) i) k * (fun h => (cls m 1).ts 0 …) h (pjx m 1 1 i k)) = fun h => (cls m 1).ts 1 ((cls m 1).ts 0 ((cls m 1).t0 fun h1 => (cls m 1).ts 1 ((cls m 1).ts 0 ((cls m 1).t0 ((cls m 1).R (uF m) h1))) h)) -/ rfl
  replace h : uob3 m = fun h => ((cls m 1).ts 2 ((cls m 1).ts 1 ((cls m 1).ts 0 ((cls m 1).t0 (fun h1 => ((cls m 1).ts 1 ((cls m 1).ts 0 ((cls m 1).t0 ((cls m 1).R (uF m) h1)))) h))))) := by unfold uob3; rw [h]; /-> ⊢ (fun h i => ∑ k ∈ range (bcn (m % 4) (ppb m 1 (2 + 1) i)), boc (m % 4) (ppb m 1 (2 + 1) i) k * (fun h => (cls m 1).ts 1 …) h (pjx m 1 2 i k)) = fun h => (cls m 1).ts 2 ((cls m 1).ts 1 ((cls m 1).ts 0 ((cls m 1).t0 fun h1 => (cls m 1).ts 1 ((cls m 1).ts 0 ((cls m 1).t0 ((cls m 1).R (uF m) h1))) h))) -/ rfl
  replace h : uob4 m = fun h => ((cls m 1).ts 3 ((cls m 1).ts 2 ((cls m 1).ts 1 ((cls m 1).ts 0 ((cls m 1).t0 (fun h1 => ((cls m 1).ts 1 ((cls m 1).ts 0 ((cls m 1).t0 ((cls m 1).R (uF m) h1)))) h)))))) := by unfold uob4; rw [h]; /-> ⊢ (fun h i => ∑ k ∈ range (bcn (m % 4) (ppb m 1 (3 + 1) i)), boc (m % 4) (ppb m 1 (3 + 1) i) k * (fun h => (cls m 1).ts 2 …) h (pjx m 1 3 i k)) = fun h => (cls m 1).ts 3 ((cls m 1).ts 2 ((cls m 1).ts 1 ((cls m 1).ts 0 ((cls m 1).t0 fun h1 => (cls m 1).ts 1 ((cls m 1).ts 0 ((cls m 1).t0 ((cls m 1).R (uF m) h1))) h)))) -/ rfl
  replace h : uoc3 m = fun h => ((cls m 1).ts 2 (fun h2 => ((cls m 1).ts 3 ((cls m 1).ts 2 ((cls m 1).ts 1 ((cls m 1).ts 0 ((cls m 1).t0 (fun h1 => ((cls m 1).ts 1 ((cls m 1).ts 0 ((cls m 1).t0 ((cls m 1).R (uF m) h1)))) h2)))))) h)) := by unfold uoc3; rw [h]; rfl
  unfold uoz; rw [h]; /-> ⊢ (fun h i => ∑ k ∈ range (bcn (m % 4) (ppb m 1 (3 + 1) i)), boc (m % 4) (ppb m 1 (3 + 1) i) k * (fun h => (cls m 1).ts 2 fun h2 => (cls m 1).ts 3 ((cls m 1).ts 2 ((cls m 1).ts 1 ((cls m 1).ts 0 ((cls m 1).t0 fun h1 => (cls m 1).ts 1 ((cls m 1).ts 0 ((cls m 1).t0 ((cls m 1).R (uF m) h1))) h2)))) h) h (pjx m 1 3 i k)) = (cls m 1).four (uF m) -/ rfl

variable (P : Pipe.Facts) (C : Cov.Facts) (L : Lng.Facts) (O : One.Facts) (H : Cert.Facts)
include P C L O H

theorem US (r : ℝ) (hr : r > 0) : 0 < Sk r ∧ 1 ≤ Uk r * Sk r := by
  obtain ⟨g1, g2, g3⟩ := O.2.2.2.2.2.2.2.1
  --> g1 : 0 < rM 0;  g2 : rg 0 = 0;  g3 : rg (rM 0) = 0
  obtain ⟨⟨a, b⟩, r1, r2, -⟩ := H
  --> a : ∀ j < uK 0, 0 ≤ ua j;  b : ∀ j < uK 1, 0 ≤ va j ∧ 0 ≤ vc j
  --> r1 : ∀ i < rM 0, -udl 0 ≤ ur1 (rg i) (rg (i + 1)) 0 + ∑ k ∈ range 7, min 0 (ur1 (rg i) (rg (i + 1)) (k + 1))
  --> r2 : ∀ i < rM 0, 1 ≤ ur2 (rg i) (rg (i + 1)) 0 + ∑ k ∈ range 7, min 0 (ur2 (rg i) (rg (i + 1)) (k + 1))
  have k1 := (((minorant_poles 0 1 (.inr ⟨rfl, zero_le_one⟩)).add (min_gsum (-1) lc fun j hj => (L.1 j hj).2.1.le)).add
    (min_gsum (-1) vc fun j hj => (b j hj).1)).le (g := rg) (n := 7) r1 g1 g2.ge hr (g2 ▸ hr.le) (.inl g3)
  --> k1 : -udl 0 ≤ 0 / r ^ 2 + 1 / r + -1 * gsum (3 + lK 0) lc la r + -1 * gsum (uK 1) vc va r
  have k2 := (Minorant.sum fun i hi => Minorant.sum fun j hj => min_ur3 (uc i * vc j) (add_nonneg (a i hi) (b j hj).1)).le
    (g := rg) (n := 7) r2 g1 g2.ge hr (g2 ▸ hr.le) (.inl g3)
  --> k2 : 1 ≤ ∑ j ∈ range (uK 0), ∑ j_1 ∈ range (uK 1), uc j * vc j_1 * rexp (-(ua j + va j_1) * r ^ 2)
  have k3 : 1 ≤ Uk r * gsum (uK 1) vc va r := by
    rw [Uk, gsum, gsum, sum_mul_sum]
    --> ⊢ 1 ≤ ∑ i ∈ range (uK 0), ∑ j ∈ range (uK 1), uc i * rexp (-ua i * r ^ 2) * (vc j * rexp (-va j * r ^ 2))
    exact k2.trans_eq (sum_congr rfl fun _ _ => sum_congr rfl fun _ _ => by rw [neg_add, add_mul, exp_add]; /-> x✝³ : ℕ;  x✝² : x✝³ ∈ range (uK 0);  x✝¹ : ℕ;  x✝ : x✝¹ ∈ range (uK 1)  ⊢ uc x✝³ * vc x✝¹ * (rexp (-ua x✝³ * r ^ 2) * rexp (-va x✝¹ * r ^ 2)) = uc x✝³ * rexp (-ua x✝³ * r ^ 2) * (vc x✝¹ * rexp (-va x✝¹ * r ^ 2)) -/ ring)
  have k4 : 0 ≤ gsum (uK 1) vc va r := sum_nonneg fun j hj => mul_nonneg (b j (mem_range.1 hj)).2 (exp_pos _).le
  have k5 : gsum (uK 1) vc va r ≤ Sk r := by rw [zero_div] at k1; unfold Sk; /-> k1 : -udl 0 ≤ 0 + 1 / r + -1 * gsum (3 + lK 0) lc la r + -1 * gsum (uK 1) vc va r  ⊢ gsum (uK 1) vc va r ≤ 1 / r - gsum (3 + lK 0) lc la r + udl 0 -/ linarith
  have k6 : 0 < Uk r := by by_contra! h; /-> h : Uk r ≤ 0  ⊢ False -/ nlinarith
  have k7 : 1 ≤ Uk r * Sk r := by nlinarith
  exact ⟨by by_contra! h; nlinarith, k7⟩

theorem Sk_weight : Weight fun z : Space => Sk ‖z‖ := by
  have := (ker_gauss lc fun j hj => (L.1 j hj).2.1.le).w
  --> this : Weight fun z => gsum (3 + lK 0) lc la ‖z‖
  exact (ker_coulomb.w.sub this).add (by fun_prop)

variable {m : ℕ} (hm : m < 2) (X : Ext.Facts)
include hm X

theorem two_ineq (u : Config 2 → ℝ) (hu : Test u) :
    Q4 (bn m + 6) (yZ0 m) (fun p q => ∫ y, FF m p q y * u y) ≤
      ∫ y, Sk ‖y 0 - y 1‖ * u y ^ 2 := by
  have us := US P C L O H
  --> us : ∀ r > 0, 0 < Sk r ∧ 1 ≤ Uk r * Sk r
  have sw := Sk_weight P C L O H
  --> sw : Weight fun z => Sk ‖z‖
  obtain ⟨⟨a, -⟩, -, -, hb, hA, -, hB, ⟨e3, e4⟩, hz, hf, hp, -⟩ := H
  --> a : ∀ j < uK 0, 0 ≤ ua j
  --> hb : ∀ m < 2, ∀ t < 4, ∀ p < bn m, ∀ q < bn m, gb m (gI m t p q) % 2 = pcl m p q
  --> hA : ∀ m < 2, ∀ p < lK 1, ∀ q < bn m, ∀ r < lK 1, ∀ s < bn m, pcl m p q = pcl m r s ∨ gA0 m p q r s = 0
  --> hB : ∀ m < 2, (∀ p < bn m + 6, ∀ q < bn m + 6, ybk m p q < 6 ∧ ypl m p q < yN m (ybk m p q) ∧ yP m (ybk m p q) (ypl m p q) = p ∧ yQ m (ybk m p q) (ypl m p q) = q) ∧ (∀ c < 6, ∀ i < yN m c, yP m c i < bn m + 6 ∧ yQ m c i < bn m + 6 ∧ ybk m (yP m c i) (yQ m c i) = c ∧ ypl m (yP m c i) (yQ m c i) = i) ∧ ∀ c < 6, ∀ i < yN m c, 0 < yd m c i
  --> e3 : 0 < ye 3;  e4 : 0 < ye 4
  --> hz : ∀ m < 2, ∀ c < 4, ∀ k < yN m c, ∀ l < 4 * (yN m c / 4 + 1), (l < yN m c ∨ dg16 (yYp1 (8 * k + 2 * c + m) (l / 4)) l = 32768) ∧ (l ≤ k ∨ dg32 (yZp1 (8 * k + 2 * c + m) (l / 2)) l = 2147483648)
  --> hf : ∀ m < 2, ∀ c < 4, ∑ l ∈ range (yN m c), ∑ k ∈ range (yN m c), (yZt m c l k - yZd m c l k) ^ 2 ≤ ye 3 ^ 2 ∧ ∑ i ∈ range (yN m c), ∑ k ∈ range (yN m c), (yYZ m c i k - yT m c i k) ^ 2 ≤ ye 4 ^ 2
  --> hp : ∀ m < 2, ∀ c < 4, psd (yN m c) fun i j => 2 * yY m c i j - yU m c i j - yTY m c i j - if i = j then ye 4 else 0
  have h4 : m < 4 := by omega
  have tf := (phi_orb P h4).trial
  --> tf : ∀ i < bn m, Trial (phi m i)
  have kU : Ker Uk _ := ker_gauss uc a
  --> kU : Ker Uk fun p q d n => ∑ k ∈ range (uK 0), uc k * kg_F (cpi / (p + q)) (p * q / (p + q)) d n (ua k)
  have eU {p q r s : ℕ} (hp : p < bn m) (hq : q < bn m) (hr : r < bn m) (hs : s < bn m) :
      uU m p q r s = BB Uk (fun x => phi m p x * phi m q x) fun x => phi m r x * phi m s x := by
    rw [uU, uez_eq, uoz_eq]
    --> ⊢ (if pcl m p q ≠ pcl m r s then 0 else if pcl m p q = 0 then (cls m 0).four (uF m) (pmo m p q) (pmo m r s) else (cls m 1).four (uF m) (pmo m p q) (pmo m r s)) = …
    exact four_glue P h4 (F := uF m) kU (fun s r n h => if_pos h) hp hq hr hs
  have rp {p q : ℕ} (hp : p < bn m) (hq : q < bn m) : Rapid fun x => phi m p x * phi m q x := by
    have i (f g : Fn) (hf : Trial f) (hg : Trial g) : Rapid fun x => f x * g x := by fun_prop
    exact i _ _ (tf p hp) (tf q hq)
  have B : Blocks (bn m + 6) 6 (yN m) (fun p q => 2 * ycl m p q + if q ≤ p then 0 else 1) (ypl m) (yP m) (yQ m) := ⟨(hB m hm).1, (hB m hm).2.1⟩
  have tF (p) (hp : p < bn m + 6) (q) (hq : q < bn m + 6) : Trial (FF m p q) := by
    unfold FF; split_ifs with h
    --> h : p < bn m ∧ q < bn m  ⊢ Trial fun y => phi m p (y 0) * phi m q (y 1)
    · exact tens_trial (tf _ h.1) (tf _ h.2)
    --> h : ¬(p < bn m ∧ q < bn m);  h✝ : p = q  ⊢ Trial (eFn m (p - bn m))
    · exact eFn_trial P X hm (by omega)
    --> h : ¬(p < bn m ∧ q < bn m);  h✝ : ¬p = q  ⊢ Trial 0
    · exact isSubspace_trial.zero
  have p2 (p q) : pcl m p q < 2 := Nat.mod_lt _ two_pos
  have cs {p q : ℕ} (h : ycl m p q < 2) : p < bn m ∧ q < bn m ∨ ¬p < bn m ∧ q = p := by unfold ycl at h; /-> h : (if p < bn m ∧ q < bn m then pcl m p q else if p = q then 0 else 2) < 2 -/ split_ifs at h <;> omega
  have junk {p q : ℕ} (h : ¬ycl m p q < 2) (G) : UP (FF m p q) G = 0 ∧ UP G (FF m p q) = 0 := by
    have := p2 p q
    --> this : pcl m p q < 2
    unfold ycl at h; unfold FF; /-> h : ¬(if p < bn m ∧ q < bn m then pcl m p q else if p = q then 0 else 2) < 2  ⊢ UP (if p < bn m ∧ q < bn m then fun y => phi m p (y 0) * phi m q (y 1) else if p = q then eFn m (p - bn m) else 0) G = 0 ∧ UP G (if p < bn m ∧ q < bn m then fun y => phi m p (y 0) * phi m q (y 1) else if p = q then eFn m (p - bn m) else 0) = 0 -/ split_ifs at h ⊢ <;> first | omega | simp [UP]
  have eF {p q r s : ℕ} (hp : p < bn m + 6) (hr : r < bn m + 6) (h1 : ycl m p q < 2) (h2 : ycl m r s < 2) : UP (FF m p q) (FF m r s) = yU0 m p q r s := by
    rcases cs h1 with a | a <;> rcases cs h2 with b | b <;> simp only [FF, yU0, a.1, a.2, b.1, b.2, and_self, if_true, if_false]
    --> a : p < bn m ∧ q < bn m;  b : r < bn m ∧ s < bn m
    --> ⊢ (UP (fun y => phi m p (y 0) * phi m q (y 1)) fun y => phi m r (y 0) * phi m s (y 1)) = uU m p r q s
    · rw [eU a.1 b.1 a.2 b.2]; /-> ⊢ … = BB Uk (fun x => phi m p x * phi m r x) fun x => phi m q x * phi m s x -/ exact UU_int kU.w (tf _ a.1) (tf _ a.2) (tf _ b.1) (tf _ b.2)
    --> a : p < bn m ∧ q < bn m;  b : ¬r < bn m ∧ s = r
    --> ⊢ UP (fun y => phi m p (y 0) * phi m q (y 1)) (eFn m (r - bn m)) = eB m (r - bn m) p q
    · rw [UP_comm, eFn_UP P X hm (by omega) (tf _ a.1) (tf _ a.2), eB_eq P X hm (by omega) a.1 a.2]
    --> a : ¬p < bn m ∧ q = p;  b : r < bn m ∧ s < bn m
    --> ⊢ (UP (eFn m (p - bn m)) fun y => phi m r (y 0) * phi m s (y 1)) = eB m (p - bn m) r s
    · rw [eFn_UP P X hm (by omega) (tf _ b.1) (tf _ b.2), eB_eq P X hm (by omega) b.1 b.2]
    --> a : ¬p < bn m ∧ q = p;  b : ¬r < bn m ∧ s = r
    --> ⊢ UP (eFn m (p - bn m)) (eFn m (r - bn m)) = Numerics.eU m (p - bn m) (r - bn m)
    · exact eU_eq P X hm (by omega) (by omega)
  have sB {c p q : ℕ} (hc : c < 6) (h : p < bn m ∧ q < bn m) : eB m c q p = eB m c p q := by
    rw [eB_eq P X hm hc h.1 h.2, eB_eq P X hm hc h.2 h.1, Bf_comm P X hm hc (tf _ h.1) (tf _ h.2)]
  have GU : Good (bn m + 6) (ycl m) fun p q r s => UP (FF m p q) (FF m r s) := by
    refine ⟨fun p hp q hq r hr s hs => ?_, fun p hp q hq r hr s hs h => ?_⟩
    --> p : ℕ;  hp : p < bn m + 6;  q : ℕ;  hq : q < bn m + 6;  r : ℕ;  hr : r < bn m + 6;  s : ℕ
    --> hs : s < bn m + 6  ⊢ UP (FF m q p) (FF m s r) = UP (FF m p q) (FF m r s)
    · by_cases h1 : ycl m p q < 2; swap; /-> h1 : ¬ycl m p q < 2 -/ · rw [(junk h1 _).1, (junk (ycl_comm m p q ▸ h1) _).1]
      --> h1 : ycl m p q < 2
      by_cases h2 : ycl m r s < 2; swap; /-> h2 : ¬ycl m r s < 2 -/ · rw [(junk h2 _).2, (junk (ycl_comm m r s ▸ h2) _).2]
      --> h2 : ycl m r s < 2
      rw [eF hp hr h1 h2, eF hq hs (ycl_comm m p q ▸ h1) (ycl_comm m r s ▸ h2)]
      --> ⊢ yU0 m q p s r = yU0 m p q r s
      rcases cs h1 with a | a <;> rcases cs h2 with b | b <;> simp only [yU0, a.1, a.2, b.1, b.2, if_true, if_false]
      --> a : p < bn m ∧ q < bn m;  b : r < bn m ∧ s < bn m  ⊢ uU m q s p r = uU m p r q s
      · rw [eU a.1 b.1 a.2 b.2, eU a.2 b.2 a.1 b.1]; /-> ⊢ (BB Uk (fun x => phi m q x * phi m s x) fun x => phi m p x * phi m r x) = BB Uk (fun x => phi m p x * phi m r x) fun x => phi m q x * phi m s x -/ exact BB_comm kU.w (rp a.2 b.2) (rp a.1 b.1)
      --> a : p < bn m ∧ q < bn m;  b : ¬r < bn m ∧ s = r  ⊢ eB m (r - bn m) q p = eB m (r - bn m) p q
      · exact sB (by omega) a
      --> a : ¬p < bn m ∧ q = p;  b : r < bn m ∧ s < bn m  ⊢ eB m (p - bn m) s r = eB m (p - bn m) r s
      · exact sB (by omega) b
    --> p : ℕ;  hp : p < bn m + 6;  q : ℕ;  hq : q < bn m + 6;  r : ℕ;  hr : r < bn m + 6;  s : ℕ
    --> hs : s < bn m + 6;  h : ycl m p q ≠ ycl m r s  ⊢ UP (FF m p q) (FF m r s) = 0
    · by_cases h1 : ycl m p q < 2; swap; · exact (junk h1 _).1
      --> h1 : ycl m p q < 2
      by_cases h2 : ycl m r s < 2; swap; · exact (junk h2 _).2
      --> h2 : ycl m r s < 2
      rw [eF hp hr h1 h2]
      --> ⊢ yU0 m p q r s = 0
      rcases cs h1 with a | a <;> rcases cs h2 with b | b <;> simp only [yU0, ycl, a.1, a.2, b.1, b.2, and_self, if_true, if_false] at h ⊢
      --> a : p < bn m ∧ q < bn m;  b : r < bn m ∧ s < bn m;  h : pcl m p q ≠ pcl m r s  ⊢ uU m p r q s = 0
      · rw [uU, if_pos (by clear * - h; unfold pcl at h ⊢; /-> h : (bpar m (bo2 m + p) + bpar m (bo2 m + q)) % 2 ≠ (bpar m (bo2 m + r) + bpar m (bo2 m + s)) % 2  ⊢ (bpar m (bo2 m + p) + bpar m (bo2 m + r)) % 2 ≠ (bpar m (bo2 m + q) + bpar m (bo2 m + s)) % 2 -/ omega)]
      --> a : p < bn m ∧ q < bn m;  b : ¬r < bn m ∧ s = r;  h : pcl m p q ≠ 0  ⊢ eB m (r - bn m) p q = 0
      · exact (X.2.2.2.1 m hm _ (by omega) p a.1 q a.2).resolve_left h
      --> a : ¬p < bn m ∧ q = p;  b : r < bn m ∧ s < bn m;  h : 0 ≠ pcl m r s  ⊢ eB m (p - bn m) r s = 0
      · exact (X.2.2.2.1 m hm _ (by omega) r b.1 s b.2).resolve_left h.symm
      --> a : ¬p < bn m ∧ q = p;  b : ¬r < bn m ∧ s = r;  h : 0 ≠ 0  ⊢ Numerics.eU m (p - bn m) (r - bn m) = 0
      · exact absurd rfl h
  have V0 (p) (hp : p < bn m) (q) (hq : q < bn m) (r) (hr : r < bn m) (s) (hs : s < bn m) (h : pcl m p q ≠ pcl m r s) : gV m p q r s = 0 := by
    have k (t p q r s) (ht : t < 4) (hp : p < bn m) (hq : q < bn m) (hr : r < bn m) (hs : s < bn m) (h : pcl m p q ≠ pcl m r s) :
        gK m (gI m t p q) (gI m t r s) = 0 := by
      rw [gK, if_pos (.inl fun e => h (by rw [← hb m hm t ht p hp q hq, e, hb m hm t ht r hr s hs]))]
    have k2 (p q r s) (hq : q < bn m) (hs : s < bn m) (h : pcl m p q ≠ pcl m r s) : gA1 m p q r s = 0 := by
      unfold gA1; split_ifs with z
      --> z : p < lK 1 ∧ r < lK 1  ⊢ gA0 m p q r s = 0
      · exact (hA m hm p z.1 q hq r z.2 s hs).resolve_left h
      --> z : ¬(p < lK 1 ∧ r < lK 1)  ⊢ 0 = 0
      · rfl
    unfold pcl at k k2 h
    --> h : (bpar m (bo2 m + p) + bpar m (bo2 m + q)) % 2 ≠ (bpar m (bo2 m + r) + bpar m (bo2 m + s)) % 2
    --> k : ∀ (t p q r s : ℕ), t < 4 → p < bn m → q < bn m → r < bn m → s < bn m → (bpar m (bo2 m + p) + bpar m (bo2 m + q)) % 2 ≠ (bpar m (bo2 m + r) + bpar m (bo2 m + s)) % 2 → gK m (gI m t p q) (gI m t r s) = 0
    --> k2 : ∀ (p q r s : ℕ), q < bn m → s < bn m → (bpar m (bo2 m + p) + bpar m (bo2 m + q)) % 2 ≠ (bpar m (bo2 m + r) + bpar m (bo2 m + s)) % 2 → gA1 m p q r s = 0
    simp (disch := omega) only [gV, gQ, gA, gsg_eq, k, k2]; /-> ⊢ 0 - 0 + (0 + sgn p q * (sgn r s * 0)) + 0.5 * ((if lK 1 ≤ max (min p r) (min s q) then 0 else 0 - 0 - 0 + 0) - 0) = 0 -/ simp
  have Z0 {p q r s : ℕ} (h : ycl m p q ≠ ycl m r s ∨ ¬ycl m p q < 2) : yZ0 m p q r s = 0 := by
    have := p2 p q
    --> this : pcl m p q < 2
    unfold yZ0; split_ifs with a b c <;> try rfl
    --> a : p < bn m ∧ q < bn m;  b : r < bn m ∧ s < bn m  ⊢ gV m p q r s + gV m q p s r = 0
    · rw [ycl, ycl, if_pos a, if_pos b] at h
      --> h : pcl m p q ≠ pcl m r s ∨ ¬pcl m p q < 2
      have h : pcl m p q ≠ pcl m r s := by omega
      rw [V0 p a.1 q a.2 r b.1 s b.2 h, V0 q a.2 p a.1 s b.2 r b.1 (by rwa [pcl_comm m q, pcl_comm m s]), add_zero]
    --> a : p < bn m ∧ q < bn m;  b : ¬(r < bn m ∧ s < bn m)
    --> c : s = r ∧ p = (r - bn m) / 2 ∧ q = (r - bn m) / 2  ⊢ 2 = 0
    · rw [ycl, ycl, if_pos a, if_neg b, if_pos c.1.symm, pcl, c.2.1, c.2.2] at h; clear * - h; /-> h : (bpar m (bo2 m + (r - bn m) / 2) + bpar m (bo2 m + (r - bn m) / 2)) % 2 ≠ 0 ∨ ¬(bpar m (bo2 m + (r - bn m) / 2) + bpar m (bo2 m + (r - bn m) / 2)) % 2 < 2 -/ omega
  have GV : Good (bn m + 6) (ycl m) (yZ0 m) := by
    refine ⟨fun p _ q _ r _ s _ => ?_, fun p hp q hq r hr s hs h => Z0 (.inl h)⟩
    --> p : ℕ;  x✝³ : p < bn m + 6;  q : ℕ;  x✝² : q < bn m + 6;  r : ℕ;  x✝¹ : r < bn m + 6;  s : ℕ
    --> x✝ : s < bn m + 6  ⊢ yZ0 m q p s r = yZ0 m p q r s
    clear * -
    unfold yZ0; /-> ⊢ (if q < bn m ∧ p < bn m then if s < bn m ∧ r < bn m then gV m q p s r + gV m p q r s else if r = s ∧ q = (s - bn m) / 2 ∧ p = (s - bn m) / 2 then 2 else 0 else 0) = if p < bn m ∧ q < bn m then if r < bn m ∧ s < bn m then gV m p q r s + gV m q p s r else if s = r ∧ p = (r - bn m) / 2 ∧ q = (r - bn m) / 2 then 2 else 0 else 0 -/ split_ifs <;> first | omega | ring
  obtain ⟨e, he⟩ := blocks_le B (ycl_comm m) GU GV (hB m hm).2.2 (fun c h6 v => by
    --> c : ℕ;  h6 : c < 6;  v : ℕ → ℝ
    --> ⊢ ∃ y, quad (yN m c) (blk (yZ0 m) (yP m c) (yQ m c) fun i => (if yP m c i = yQ m c i then 0.25 else 0.5) / yd m c i) v ≤ 2 * ∑ i ∈ range (yN m c), y i * v i - quad (yN m c) (blk (fun p q r s => UP (FF m p q) (FF m r s)) (yP m c) (yQ m c) (yd m c)) y
    by_cases hc : c < 4; swap
    --> hc : ¬c < 4
    · refine ⟨fun _ => 0, le_of_eq_of_le (sum_eq_zero fun i hi => sum_eq_zero fun j _ => ?_) (by simp [quad])⟩
      --> i : ℕ;  hi : i ∈ range (yN m c);  j : ℕ;  x✝ : j ∈ range (yN m c)
      --> ⊢ v i * blk (yZ0 m) (yP m c) (yQ m c) (fun i => …) i j * v j = 0
      have := (B.b c h6 i (mem_range.1 hi)).2.2.1
      --> this : (2 * ycl m (yP m c i) (yQ m c i) + if yQ m c i ≤ yP m c i then 0 else 1) = c
      have j : ¬ycl m (yP m c i) (yQ m c i) < 2 := by split_ifs at this <;> omega
      --> ⊢ v i * blk (yZ0 m) (yP m c) (yQ m c) … i j✝ * v j✝ = 0
      simp [blk, Z0 (.inr j)]
    --> hc : c < 4
    have eZ : blk (yZ0 m) (yP m c) (yQ m c) (fun i => (if yP m c i = yQ m c i then 0.25 else 0.5) / yd m c i) = yZ m c := by
      ext i j; /-> i j : ℕ  ⊢ blk (yZ0 m) (yP m c) (yQ m c) (fun i => …) i j = yZ m c i j -/ simp only [blk, yZ, yZ1, yw, gsg_eq]
    have zY (i) (hi : i < yN m c) (l) (h1 : yN m c ≤ l) (h2 : l < 4 * (yN m c / 4 + 1)) : v16 (yYp1 (8 * i + 2 * c + m)) l = 0 := by
      rw [v16, (hz m hm c hc i hi l h2).1.resolve_left (by omega)]; /-> ⊢ ↑32768 - 32768 = 0 -/ norm_num
    rw [eZ]
    --> ⊢ ∃ y, quad (yN m c) (yZ m c) v ≤ …
    refine rounded (Y := yY m c) (Zd := yZd m c) (YZ := yYZ m c) (T := yT m c) (TY := yTY m c) e3 e4 (fun x => ?_) (hf m hm c hc).1 (hf m hm c hc).2
      (psd_congr (hp m hm c hc) fun i hi j hj => ?_) (fun i hi k hk => ?_) (fun i hi j hj => ?_) v
    --> x : ℕ → ℝ
    --> ⊢ 0 ≤ quad (yN m c) (blk (fun p q r s => UP (FF m p q) (FF m r s)) (yP m c) (yQ m c) (yd m c)) x
    · have := gen_nonneg kU.w tF (fun r hr => by have := us r hr; by_contra! h; nlinarith) (Hx fun p q =>
        yd m (ybk m p q) (ypl m p q) * if ybk m p q = c then x (ypl m p q) else 0)
      --> this : 0 ≤ Q4 (bn m + 6) (fun p q r s => UP (FF m p q) (FF m r s)) (Hx fun p q => yd m (ybk m p q) (ypl m p q) * if ybk m p q = c then x (ypl m p q) else 0)
      rw [Q4_Hx B (ycl_comm m) GU _ (yd m) (fun e i => if e = c then x i else 0) (fun e he i hi => by simp only [(hB m hm).2.1 e he i hi]),
        sum_eq_single_of_mem c (mem_range.2 h6) fun e _ h => by simp [h, quad]] at this
      --> this : 0 ≤ quad (yN m c) (blk … (yP m c) (yQ m c) (yd m c)) fun i => if c = c then x i else 0
      simpa only [if_true] using this
    --> i : ℕ;  hi : i < yN m c;  j : ℕ;  hj : j < yN m c
    --> ⊢ (2 * yY m c i j - yU m c i j - yTY m c i j - if i = j then ye 4 else 0) = 2 * yY m c i j - blk … (yP m c) (yQ m c) (yd m c) i j - yTY m c i j - if i = j then ye 4 else 0
    · obtain ⟨a1, -, a3, -⟩ := B.b c h6 i hi
      --> a1 : yP m c i < bn m + 6
      --> a3 : (2 * ycl m (yP m c i) (yQ m c i) + if yQ m c i ≤ yP m c i then 0 else 1) = c
      obtain ⟨b1, b2, b3, -⟩ := B.b c h6 j hj
      --> b1 : yP m c j < bn m + 6;  b2 : yQ m c j < bn m + 6
      --> b3 : (2 * ycl m (yP m c j) (yQ m c j) + if yQ m c j ≤ yP m c j then 0 else 1) = c
      have a4 : ycl m (yP m c i) (yQ m c i) < 2 := by split_ifs at a3 <;> omega
      have b4 : ycl m (yP m c j) (yQ m c j) < 2 := by split_ifs at b3 <;> omega
      simp only [blk, yU, yU1, gsg_eq, eF a1 b1 a4 b4, eF a1 b2 a4 ((ycl_comm _ _ _).trans_lt b4)]
    --> i : ℕ;  hi : i < yN m c;  k : ℕ;  hk : k < yN m c
    --> ⊢ yYZ m c i k = ∑ l ∈ range (yN m c), yY m c i l * yZd m c l k
    · rw [yYZ, yYZ0, if_pos ⟨hi, hk⟩, yd1, dot42, sum_cut (b := yN m c), mul_sum]
      --> ⊢ ∑ i_1 ∈ range (yN m c), ye 0 * ye 1 * (v16 (yYp1 (8 * i + 2 * c + m)) i_1 * v32 (yZp1 (8 * k + 2 * c + m)) i_1) = …
      · exact sum_congr rfl fun l _ => by simp only [yY, yZd, v16, v32]; /-> l : ℕ;  x✝ : l ∈ range (yN m c)  ⊢ ye 0 * ye 1 * ((↑(dg16 (yYp1 (8 * i + 2 * c + m) (l / 4)) l) - 32768) * (↑(dg32 (yZp1 (8 * k + 2 * c + m) (l / 2)) l) - 2147483648)) = ye 0 * (↑(dg16 (yYp1 (8 * i + 2 * c + m) (l / 4)) l) - 32768) * (ye 1 * (↑(dg32 (yZp1 (8 * k + 2 * c + m) (l / 2)) l) - 2147483648)) -/ ring
      --> ⊢ ∀ l < max (4 * (k / 4 + 1)) (yN m c), min (4 * (k / 4 + 1)) (yN m c) ≤ l → v16 (yYp1 (8 * i + 2 * c + m)) l * v32 (yZp1 (8 * k + 2 * c + m)) l = 0
      · intro l h1 h2
        --> l : ℕ;  h1 : l < max (4 * (k / 4 + 1)) (yN m c);  h2 : min (4 * (k / 4 + 1)) (yN m c) ≤ l
        rw [v32, (hz m hm c hc k hk l (by omega)).2.resolve_left (by omega)]; /-> ⊢ v16 (yYp1 (8 * i + 2 * c + m)) l * (↑2147483648 - 2147483648) = 0 -/ norm_num
    --> i : ℕ;  hi : i < yN m c;  j : ℕ;  hj : j < yN m c
    --> ⊢ yTY m c i j = ∑ k ∈ range (yN m c), yT m c i k * yY m c j k
    · rw [yTY, yd2, dot42, sum_cut (b := yN m c), mul_sum]
      --> ⊢ ∑ i_1 ∈ range (yN m c), ye 0 * ye 2 * (v16 (yYp1 (8 * j + 2 * c + m)) i_1 * v32 (yTp1 (8 * i + 2 * c + m)) i_1) = …
      · exact sum_congr rfl fun l _ => by simp only [yY, yT, v16, v32]; /-> l : ℕ;  x✝ : l ∈ range (yN m c)  ⊢ ye 0 * ye 2 * ((↑(dg16 (yYp1 (8 * j + 2 * c + m) (l / 4)) l) - 32768) * (↑(dg32 (yTp1 (8 * i + 2 * c + m) (l / 2)) l) - 2147483648)) = ye 2 * (↑(dg32 (yTp1 (8 * i + 2 * c + m) (l / 2)) l) - 2147483648) * (ye 0 * (↑(dg16 (yYp1 (8 * j + 2 * c + m) (l / 4)) l) - 32768)) -/ ring
      --> ⊢ ∀ l < max (4 * (yN m c / 4 + 1)) (yN m c), min (4 * (yN m c / 4 + 1)) (yN m c) ≤ l → v16 (yYp1 (8 * j + 2 * c + m)) l * v32 (yTp1 (8 * i + 2 * c + m)) l = 0
      · intro l h1 h2
        --> l : ℕ;  h1 : l < max (4 * (yN m c / 4 + 1)) (yN m c);  h2 : min (4 * (yN m c / 4 + 1)) (yN m c) ≤ l
        rw [zY j hj l (by omega) (by omega), zero_mul]) fun p q => ∫ y, FF m p q y * u y
  --> e : ℕ → ℕ → ℝ
  --> he : (Q4 (bn m + 6) (yZ0 m) fun p q => ∫ (y : Config 2), FF m p q y * u y) ≤ (2 * S2 (bn m + 6) fun p q => e p q * ∫ (y : Config 2), FF m p q y * u y) - Q4 (bn m + 6) (fun p q r s => UP (FF m p q) (FF m r s)) e
  exact he.trans (gen_bazley kU.w tF sw us hu e)

theorem two_lift (S : St) (ef : S.f = phi m) : (S4 (bn m) fun p q r s => (gV m p q r s + gV m q p s r) * S.Γ p q r s) +
    2 * ∑ c ∈ range 6, ∑ j ∈ range (en c), ec m c j * S.g2 (phi m (c / 2)) (phi m (c / 2)) (eta m c j) (eta m c j) ≤
    2 * ∑ i, ∑ j ∈ Iio i, ∫ x, Sk ‖x i - x j‖ * S.ψ x ^ 2 := by
  have h3 := (X.2.1 m hm).1
  --> h3 : 3 ≤ bn m
  have tf := (phi_orb P (b := m) (by omega)).trial
  --> tf : ∀ i < bn m, Trial (phi m i)
  let I : Finset ((ℕ × ℕ) ⊕ Σ _ : ℕ, ℕ) := (range (bn m) ×ˢ range (bn m)).disjSum ((range 6).sigma fun c => range (en c))
  let M : ((ℕ × ℕ) ⊕ Σ _ : ℕ, ℕ) → ((ℕ × ℕ) ⊕ Σ _ : ℕ, ℕ) → ℝ := Sum.elim (fun a => Sum.elim (fun b => gV m a.1 a.2 b.1 b.2 + gV m a.2 a.1 b.2 b.1)
    fun b => if a = (b.1 / 2, b.1 / 2) then 2 * ec m b.1 b.2 else 0) fun _ _ => 0
  have lt {c : ℕ} (hc : c ∈ range 6) : c / 2 < bn m := by rw [mem_range] at hc; /-> hc : c < 6 -/ omega
  have sp (Y : _ → _ → ℝ) : ∑ a ∈ I, ∑ b ∈ I, M a b * Y a b = (S4 (bn m) fun p q r s => (gV m p q r s + gV m q p s r) * Y (.inl (p, q)) (.inl (r, s))) +
      2 * ∑ c ∈ range 6, ∑ j ∈ range (en c), ec m c j * Y (.inl (c / 2, c / 2)) (.inr ⟨c, j⟩) := by
    simp only [I, M, sum_disjSum, Sum.elim_inl, Sum.elim_inr, zero_mul, sum_const_zero, add_zero, sum_add_distrib]
    --> ⊢ ∑ x ∈ range (bn m) ×ˢ range (bn m), ∑ x_1 ∈ range (bn m) ×ˢ range (bn m), (gV m x.1 x.2 x_1.1 x_1.2 + gV m x.2 x.1 x_1.2 x_1.1) * Y (Sum.inl x) (Sum.inl x_1) + ∑ x ∈ range (bn m) ×ˢ range (bn m), ∑ x_1 ∈ (range 6).sigma fun c => range (en c), (if x = (x_1.fst / 2, x_1.fst / 2) then 2 * ec m x_1.fst x_1.snd else 0) * Y (Sum.inl x) (Sum.inr x_1) = …
    refine congrArg₂ _ (by simp only [sum_product, S4]) ?_
    --> ⊢ ∑ x ∈ range (bn m) ×ˢ range (bn m), ∑ x_1 ∈ (range 6).sigma fun c => range (en c), (if x = (x_1.fst / 2, x_1.fst / 2) then 2 * ec m x_1.fst x_1.snd else 0) * Y (Sum.inl x) (Sum.inr x_1) = 2 * ∑ c ∈ range 6, ∑ j ∈ range (en c), ec m c j * Y (Sum.inl (c / 2, c / 2)) (Sum.inr ⟨c, j⟩)
    rw [sum_comm, sum_sigma]; simp only [mul_sum]
    --> ⊢ ∑ x ∈ range 6, ∑ x_1 ∈ range (en x), ∑ x_2 ∈ range (bn m) ×ˢ range (bn m), (if x_2 = (x / 2, x / 2) then 2 * ec m x x_1 else 0) * Y (Sum.inl x_2) (Sum.inr ⟨x, x_1⟩) = ∑ x ∈ range 6, ∑ i ∈ range (en x), 2 * (ec m x i * Y (Sum.inl (x / 2, x / 2)) (Sum.inr ⟨x, i⟩))
    refine sum_congr rfl fun c hc => sum_congr rfl fun j _ => ?_
    --> c : ℕ;  hc : c ∈ range 6;  j : ℕ;  x✝ : j ∈ range (en c)
    --> ⊢ ∑ x ∈ range (bn m) ×ˢ range (bn m), (if x = (c / 2, c / 2) then 2 * ec m c j else 0) * Y (Sum.inl x) (Sum.inr ⟨c, j⟩) = 2 * (ec m c j * Y (Sum.inl (c / 2, c / 2)) (Sum.inr ⟨c, j⟩))
    simp only [ite_mul, zero_mul, sum_ite_eq', mem_product, mem_range, lt hc, and_self, if_true, mul_assoc]
  have := S.lift_gen (w := Sk) (weight_rel (Sk_weight P C L O H) 0 1) (I := I) (M := M) (f := Sum.elim (fun a => phi m a.1) fun b => eta m b.1 b.2)
    (g := Sum.elim (fun a => phi m a.2) fun b => eta m b.1 b.2) (by
      --> ⊢ ∀ a ∈ I, Rapid (Sum.elim (fun a => phi m a.1) (fun b => eta m b.fst b.snd) a) ∧ Rapid (Sum.elim (fun a => phi m a.2) (fun b => eta m b.fst b.snd) a)
      rintro (a | b) h
      --> a : ℕ × ℕ;  h : Sum.inl a ∈ I
      --> ⊢ Rapid (Sum.elim (fun a => phi m a.1) (fun b => eta m b.fst b.snd) (Sum.inl a)) ∧ Rapid (Sum.elim (fun a => phi m a.2) (fun b => eta m b.fst b.snd) (Sum.inl a))
      · simp only [I, inl_mem_disjSum, mem_product, mem_range] at h; /-> h : a.1 < bn m ∧ a.2 < bn m -/ exact ⟨(tf _ h.1).rapid, (tf _ h.2).rapid⟩
      --> b : (_ : ℕ) × ℕ;  h : Sum.inr b ∈ I
      --> ⊢ Rapid (Sum.elim (fun a => phi m a.1) (fun b => eta m b.fst b.snd) (Sum.inr b)) ∧ Rapid (Sum.elim (fun a => phi m a.2) (fun b => eta m b.fst b.snd) (Sum.inr b))
      · simp only [I, inr_mem_disjSum, mem_sigma, mem_range] at h
        --> h : b.fst < 6 ∧ b.snd < en b.fst
        exact ⟨(eta_trial P X hm h.1 h.2).rapid, (eta_trial P X hm h.1 h.2).rapid⟩) fun u hu => by
    --> u : Config 2 → ℝ;  hu : Test u
    --> ⊢ ∑ a ∈ I, ∑ b ∈ I, M a b * ((∫ (y : Config 2), Sum.elim (fun a => phi m a.1) (fun b => eta m b.fst b.snd) a (y 0) * Sum.elim (fun a => phi m a.2) (fun b => eta m b.fst b.snd) a (y 1) * u y) * ∫ (y : Config 2), Sum.elim (fun a => phi m a.1) (fun b => eta m b.fst b.snd) b (y 0) * Sum.elim (fun a => phi m a.2) (fun b => eta m b.fst b.snd) b (y 1) * u y) ≤ ∫ (y : Config 2), Sk ‖y 0 - y 1‖ * u y ^ 2
    refine le_of_eq_of_le ?_ (two_ineq P C L O H hm X u hu)
    --> ⊢ … = Q4 (bn m + 6) (yZ0 m) fun p q => ∫ (y : Config 2), FF m p q y * u y
    rw [sp, Q4_ext h3, mul_sum]
    refine congrArg₂ _ (S4_congr fun p hp q hq r hr s hs => ?_) (sum_congr rfl fun c hc => congrArg _ ?_)
    --> p : ℕ;  hp : p < bn m;  q : ℕ;  hq : q < bn m;  r : ℕ;  hr : r < bn m;  s : ℕ;  hs : s < bn m
    --> ⊢ (long)
    · simp only [FF, hp, hq, hr, hs, and_self, if_true, Sum.elim_inl]
    --> c : ℕ;  hc : c ∈ range 6  ⊢ (long)
    · simp only [FF, lt hc, show ¬bn m + c < bn m by omega, and_self, if_true, if_false, Sum.elim_inl, Sum.elim_inr, Nat.add_sub_cancel_left, eFn]
      --> ⊢ ∑ j ∈ range (en c), ec m c j * ((∫ (y : Config 2), phi m (c / 2) (y 0) * phi m (c / 2) (y 1) * u y) * ∫ (y : Config 2), eta m c j (y 0) * eta m c j (y 1) * u y) = (∫ (y : Config 2), phi m (c / 2) (y 0) * phi m (c / 2) (y 1) * u y) * ∫ (y : Config 2), (∑ j ∈ range (en c), ec m c j * (eta m c j (y 0) * eta m c j (y 1))) * u y
      rw [sum2_int (eFn_kids P X hm (mem_range.1 hc)) _ hu.rapid.weight, mul_sum]
      --> ⊢ … = ∑ i ∈ range (en c), … * (ec m c i * ∫ (y : Config 2), eta m c i (y 0) * eta m c i (y 1) * u y)
      exact sum_congr rfl fun _ _ => mul_left_comm _ _ _
  --> this : ∑ a ∈ I, ∑ b ∈ I, M a b * S.g2 (Sum.elim (fun a => phi m a.1) (fun b => eta m b.fst b.snd) a) (Sum.elim (fun a => phi m a.2) (fun b => eta m b.fst b.snd) a) (Sum.elim (fun a => phi m a.1) (fun b => eta m b.fst b.snd) b) (Sum.elim (fun a => phi m a.2) (fun b => eta m b.fst b.snd) b) ≤ 2 * ∑ i, ∑ j < i, ∫ (x : Config 19), Sk ‖x i - x j‖ * S.ψ x ^ 2
  rw [sp] at this
  simp only [St.Γ, St.a, ef]; /-> ⊢ (S4 (bn m) fun p q r s => (gV m p q r s + gV m q p s r) * ∑ x ∈ range 2, ∑ x_1 ∈ range 2, inner ℝ ((Fock.destroy x_1 (phi m q)) ((Fock.destroy x (phi m p)) S.Ψ)) ((Fock.destroy x_1 (phi m s)) ((Fock.destroy x (phi m r)) S.Ψ))) + … ≤ … -/ exact this

theorem lower_le : lower m ≤ (molecule 19 10 (geo m)).groundEnergy := by
  refine (regular_molecule _ _ _).le_groundEnergy_iff_states.2 fun ψ ⟨s1, s2, s3, s4⟩ => ?_
  --> ψ : (Fin 19 → Space) → ℝ;  x✝ : (molecule 19 10 (geo m)).IsState ψ;  s1 : ContDiff ℝ (↑⊤) ψ
  --> s2 : HasCompactSupport ψ;  s3 : (molecule 19 10 (geo m)).Allowed ψ
  --> s4 : ∫ (x : Fin 19 → Space), ψ x ^ 2 = 1  ⊢ lower m ≤ (molecule 19 10 (geo m)).energy ψ
  have h4 : m < 4 := by omega
  have hψ : Test ψ := ⟨s1, s2⟩
  obtain ⟨S, eψ, eN, ef⟩ : ∃ S : St, S.ψ = ψ ∧ S.n = bn m ∧ S.f = phi m :=
    ⟨⟨ψ, bn m, phi m, s3, hψ, s4, (phi_orb P h4).trial, (phi_orb P h4).overlap⟩, rfl, rfl, rfl⟩
  have tJ := JT_trial P C L O hm
  --> tJ : Trial (JT m)
  have wV := weight_Vn m
  --> wV : Weight (Vn m)
  have sw := Sk_weight P C L O H
  --> sw : Weight fun z => Sk ‖z‖
  have i1 := S.lift_one2 (v := fun x => JT m x - Vn m x) (by fun_prop) (k := fun q => comb 3 (fun k => xk m k q) lc)
    (fun q _ => rapid_comb _ fun k hk => (xk_trial P L hm hk q).rapid) (h := oh m) (κ := okap m) (η := eta m) (e := ee m)
    (fun c hc j hj => (eta_trial P X hm (mem_range.1 hc) (mem_range.1 hj)).rapid)
    (by rw [eN, ef]; /-> ⊢ ∀ (u : Space → ℝ), Trial u → (quad (bn m) (oh m) fun p => ∫ (y : Space), phi m p y * u y) + ∑ c ∈ range 6, ∑ j ∈ range (en c), ee m c j * ((∫ (x : Space), eta m c j x * u x) * ∫ (x : Space), eta m c j x * u x) ≤ (TT u u + pot (fun x => JT m x - Vn m x) u u + okap m * ∫ (y : Space), u y ^ 2) + ∑ q ∈ range (bn m), (∫ (y : Space), comb 3 (fun k => xk m k q) lc y * u y) * ∫ (y : Space), phi m q y * u y -/ exact fun u hu => one_ineq P C L O hm X hu)
  --> i1 : (S2 S.n fun p q => oh m p q * S.γ p q) + ∑ c ∈ range 6, ∑ j ∈ range (en c), ee m c j * S.g1 (eta m c j) (eta m c j) ≤ (∑ i, (∫ (x : Config 19), gradSqOf i S.ψ x) / 2 + ∑ i, ∫ (x : Config 19), (JT m (x i) - Vn m (x i)) * S.ψ x ^ 2) + 19 * okap m + ∑ q ∈ range S.n, S.g1 (comb 3 (fun k => xk m k q) lc) (S.f q)
  have i2 := two_lift P C L O H hm X S ef
  --> i2 : (S4 (bn m) fun p q r s => (gV m p q r s + gV m q p s r) * S.Γ p q r s) + 2 * ∑ c ∈ range 6, ∑ j ∈ range (en c), ec m c j * S.g2 (phi m (c / 2)) (phi m (c / 2)) (eta m c j) (eta m c j) ≤ 2 * ∑ i, ∑ j < i, ∫ (x : Config 19), Sk ‖x i - x j‖ * S.ψ x ^ 2
  have i0 := sum_nonneg fun c (hc : c ∈ range 6) => sum_nonneg fun j (hj : j ∈ range (en c)) =>
    have lt : c / 2 < bn m := by have := (X.2.1 m hm).1; rw [mem_range] at hc; /-> hc : c < 6;  this : 3 ≤ bn m -/ omega
    S.pair_bound ((phi_orb P h4).trial _ lt).rapid (eta_trial P X hm (mem_range.1 hc) (mem_range.1 hj)).rapid
      (((phi_orb P h4).overlap _ lt _ lt).trans (if_pos rfl)).le (eta_norm P X hm (mem_range.1 hc) (mem_range.1 hj)) (ec m c j)
      (X.2.2.1 m hm c (mem_range.1 hc) j (mem_range.1 hj)).2.2.1
  --> i0 : 0 ≤ ∑ i ∈ range 6, ∑ i_1 ∈ range (en i), (ec m i i_1 * S.g2 (phi m (i / 2)) (phi m (i / 2)) (eta m i i_1) (eta m i i_1) + ee m i i_1 * S.g1 (eta m i i_1) (eta m i i_1) + ec m i i_1 ^ 2 / (2 * ee m i i_1))
  simp only [sum_add_distrib] at i0
  --> i0 : 0 ≤ ∑ x ∈ range 6, ∑ x_1 ∈ range (en x), ec m x x_1 * S.g2 (phi m (x / 2)) (phi m (x / 2)) (eta m x x_1) (eta m x x_1) + ∑ x ∈ range 6, ∑ x_1 ∈ range (en x), ee m x x_1 * S.g1 (eta m x x_1) (eta m x x_1) + ∑ x ∈ range 6, ∑ x_1 ∈ range (en x), ec m x x_1 ^ 2 / (2 * ee m x x_1)
  have i3 (k) (hk : k < 3) := mul_le_mul_of_nonneg_left (level_hi P L hm hk S eN ef) (L.1 k (by omega)).1.le
  --> i3 : ∀ k < 3, lc k * ((∑ i, ∫ (x : Config 19), Jk m k (x i) * S.ψ x ^ 2) - (19 + lD m k) / 2 + (∑ q ∈ range (bn m), S.g1 (xk m k q) (phi m q) - (S4 (bn m) fun p q r s => (∑ α ∈ range (xN m k), xA m k α p q * xA m k α r s) * inner ℝ (S.E p q) (S.E r s)) / 2)) ≤ lc k * ∑ i, ∑ j < i, ∫ (x : Config 19), rexp (-la k * ‖x i - x j‖ ^ 2) * S.ψ x ^ 2
  have i4 := sum_le_sum fun k (hk : k ∈ range (lK 0)) => mul_le_mul_of_nonneg_left
    (level_lo P L hm S (k := 3 + k) (by have := mem_range.1 hk; omega)) (L.1 (3 + k) (by have := mem_range.1 hk; omega)).1.le
  --> i4 : ∑ i ∈ range (lK 0), lc (3 + i) * ((∑ i_1, ∫ (x : Config 19), Jk m (3 + i) (x i_1) * S.ψ x ^ 2) - (19 + lD m (3 + i)) / 2) ≤ ∑ i ∈ range (lK 0), lc (3 + i) * ∑ i_1, ∑ j < i_1, ∫ (x : Config 19), rexp (-la (3 + i) * ‖x i_1 - x j‖ ^ 2) * S.ψ x ^ 2
  have c1 := S.condS (gK_pk m) (gI m 0) (gone m)
  --> c1 : 0 ≤ (gK m (gone m) (gone m) + 2 * S2 S.n fun p q => gK m (gI m 0 p q) (gone m) * S.γ p q) + ((S2 S.n fun p r => (∑ q ∈ range S.n, gK m (gI m 0 p q) (gI m 0 r q)) * S.γ p r) + S4 S.n fun p q r s => gK m (gI m 0 p r) (gI m 0 s q) * S.Γ p q r s)
  have c2 := S.condT (gK_pk4 m 1)
  --> c2 : 0 ≤ ((3 / 2 * S2 S.n fun p r => (∑ q ∈ range S.n, gK m (gI m 1 p q) (gI m 1 r q)) * S.γ p r) - S4 S.n fun p q r s => gK m (gI m 1 p s) (gI m 1 r q) * S.Γ p q r s) - 1 / 2 * S4 S.n fun p q r s => gK m (gI m 1 p r) (gI m 1 s q) * S.Γ p q r s
  have c3 := S.condQ (gQ_pk m)
  --> c3 : 0 ≤ (S2 S.n fun p r => (∑ q ∈ range S.n, (2 * (gQ m p q r q + gQ m q p q r) - gQ m q p r q - gQ m p q q r)) * (kd p r - S.γ p r)) + S4 S.n fun p q r s => gQ m p q r s * S.Γ p q r s
  obtain ⟨p1, p2⟩ := H.2.2.2.2.2.1 m hm
  --> p1 : psd (bn m) fun p q => gMq m p q;  p2 : psd (bn m) fun p q => oh m p q - gh m p q + gMq m p q
  have c4 := S.cond1 (eN ▸ p2)
  --> c4 : 0 ≤ S2 S.n fun p q => (oh m p q - gh m p q + gMq m p q) * S.γ p q
  have c5 := S.cond2 (eN ▸ p1)
  --> c5 : (S2 S.n fun p q => gMq m p q * S.γ p q) ≤ 2 * ∑ p ∈ range S.n, gMq m p p
  have c6 := S.sumEE (gA m)
  --> c6 : (S4 S.n fun p q r s => gA m p q r s * inner ℝ (S.E p q) (S.E r s)) = (S2 S.n fun p r => (∑ q ∈ range S.n, gA m p q r q) * S.γ p r) + S4 S.n fun p q r s => gA m p r s q * S.Γ p q r s
  have g1 (q) : S.g1 (comb 3 (fun k => xk m k q) lc) (phi m q) = lc 0 * S.g1 (xk m 0 q) (phi m q) + lc 1 * S.g1 (xk m 1 q) (phi m q) + lc 2 * S.g1 (xk m 2 q) (phi m q) :=
    (S.g1_lin _ 3 lc _ fun k hk => (xk_trial P L hm hk q).rapid).trans (by simp only [sum_range_succ _ 2, sum_range_succ _ 1, sum_range_one])
  simp only [eψ, eN, ef, g1] at i1 i2 i3 i4 c1 c2 c3 c4 c5 c6
  --> i1 : (S2 (bn m) fun p q => oh m p q * S.γ p q) + … ≤ (∑ x, (∫ (x_1 : Config 19), gradSqOf x ψ x_1) / 2 + ∑ x, ∫ (x_1 : Config 19), (JT m (x_1 x) - Vn m (x_1 x)) * ψ x_1 ^ 2) + 19 * okap m + ∑ x ∈ range (bn m), (lc 0 * S.g1 (xk m 0 x) (phi m x) + lc 1 * S.g1 (xk m 1 x) (phi m x) + lc 2 * S.g1 (xk m 2 x) (phi m x))
  --> i2 : … ≤ 2 * ∑ x, ∑ x_1 < x, ∫ (x_2 : Config 19), Sk ‖x_2 x - x_2 x_1‖ * ψ x_2 ^ 2
  --> i3 : ∀ k < 3, lc k * ((∑ x, ∫ (x_1 : Config 19), Jk m k (x_1 x) * ψ x_1 ^ 2) - (19 + lD m k) / 2 + …) ≤ lc k * ∑ x, ∑ x_1 < x, ∫ (x_2 : Config 19), rexp (-la k * ‖x_2 x - x_2 x_1‖ ^ 2) * ψ x_2 ^ 2
  --> i4 : ∑ x ∈ range (lK 0), lc (3 + x) * ((∑ x_1, ∫ (x_2 : Config 19), Jk m (3 + x) (x_2 x_1) * ψ x_2 ^ 2) - (19 + lD m (3 + x)) / 2) ≤ ∑ x ∈ range (lK 0), lc (3 + x) * ∑ x_1, ∑ x_2 < x_1, ∫ (x_3 : Config 19), rexp (-la (3 + x) * ‖x_3 x_1 - x_3 x_2‖ ^ 2) * ψ x_3 ^ 2
  --> c1 : 0 ≤ (gK m (gone m) (gone m) + 2 * S2 (bn m) …) + ((S2 (bn m) fun p r => (∑ x ∈ range (bn m), gK m (gI m 0 p x) (gI m 0 r x)) * S.γ p r) + S4 (bn m) …)
  --> c2 : 0 ≤ ((3 / 2 * S2 (bn m) fun p r => (∑ x ∈ range (bn m), gK m (gI m 1 p x) (gI m 1 r x)) * S.γ p r) - S4 (bn m) …) - 1 / 2 * S4 (bn m) …
  --> c3 : 0 ≤ (S2 (bn m) fun p r => (∑ x ∈ range (bn m), (2 * (gQ m p x r x + gQ m x p x r) - gQ m x p r x - gQ m p x x r)) * (kd p r - S.γ p r)) + S4 (bn m) …
  --> c4 : 0 ≤ S2 (bn m) fun p q => (oh m p q - gh m p q + gMq m p q) * S.γ p q
  --> c5 : (S2 (bn m) fun p q => gMq m p q * S.γ p q) ≤ 2 * ∑ x ∈ range (bn m), gMq m x x
  --> c6 : (S4 (bn m) …) = (S2 (bn m) fun p r => (∑ x ∈ range (bn m), gA m p x r x) * S.γ p r) + S4 (bn m) …
  have a1 : (S4 (bn m) fun p q r s => (gV m p q r s + gV m q p s r) * S.Γ p q r s) = 2 * S4 (bn m) fun p q r s => gV m p q r s * S.Γ p q r s := by
    simp only [add_mul, S4_add, two_mul, add_right_inj]
    --> ⊢ (S4 (bn m) fun p q r s => gV m q p s r * S.Γ p q r s) = S4 (bn m) fun p q r s => gV m p q r s * S.Γ p q r s
    rw [S4_12, S4_34]; /-> ⊢ (S4 (bn m) fun p q r s => gV m p q r s * S.Γ q p s r) = S4 (bn m) fun p q r s => gV m p q r s * S.Γ p q r s -/ exact S4_congr fun _ _ _ _ _ _ _ _ => by rw [S.Γ_swap]
  rw [a1] at i2
  --> i2 : (2 * S4 (bn m) fun p q r s => gV m p q r s * S.Γ p q r s) + … ≤ …
  simp only [gV, add_mul, sub_mul, mul_assoc (0.5 : ℝ), S4_add, S4_sub, S4_mul] at i2
  --> i2 : 2 * ((((S4 (bn m) fun p q r s => gK m (gI m 0 p r) (gI m 0 s q) * S.Γ p q r s) - S4 (bn m) fun p q r s => gK m (gI m 1 p s) (gI m 1 r q) * S.Γ p q r s) + S4 (bn m) fun p q r s => gQ m p q r s * S.Γ p q r s) + 0.5 * ((S4 (bn m) fun p q r s => gA m p r s q * S.Γ p q r s) - S4 (bn m) fun p q r s => gK m (gI m 1 p r) (gI m 1 s q) * S.Γ p q r s)) + … ≤ …
  simp only [gh, add_mul, sub_mul, mul_assoc (0.5 : ℝ), mul_assoc (1.5 : ℝ), mul_assoc (2 : ℝ), S2_add, S2_sub, S2_mul] at c4
  simp only [← gQ1.eq_1] at c3
  --> c3 : 0 ≤ (S2 (bn m) fun p r => gQ1 m p r * (kd p r - S.γ p r)) + …
  simp only [mul_sub, S2_sub, St.S2_kd] at c3
  --> c3 : 0 ≤ (∑ p ∈ range (bn m), gQ1 m p p - S2 (bn m) fun p q => gQ1 m p q * S.γ p q) + …
  conv_lhs at c6 => simp only [gA_eq, sum_range_succ _ 2, sum_range_succ _ 1, sum_range_one, add_mul, mul_assoc (lc _), S4_add, S4_mul]
  --> c6 : (((lc 0 * S4 (bn m) fun p q r s => (∑ a ∈ range (xN m 0), xA m 0 a p q * xA m 0 a r s) * inner ℝ (S.E p q) (S.E r s)) + lc 1 * S4 (bn m) fun p q r s => (∑ a ∈ range (xN m 1), xA m 1 a p q * xA m 1 a r s) * inner ℝ (S.E p q) (S.E r s)) + lc 2 * S4 (bn m) fun p q r s => (∑ a ∈ range (xN m 2), xA m 2 a p q * xA m 2 a r s) * inner ℝ (S.E p q) (S.E r s)) = …
  have en1 : (molecule 19 10 (geo m)).energy ψ = ∑ i, (∫ x, gradSqOf i ψ x) / 2 +
      (∑ i, ∑ j ∈ Iio i, ∫ x, 1 / ‖x i - x j‖ * ψ x ^ 2) - (∑ i, ∫ x, Vn m (x i) * ψ x ^ 2) + nuE m := by
    rw [energy_eq (regular_molecule _ _ _).weight hψ.trial]
    --> ⊢ ∑ i, (∫ (x : Config 19), gradSqOf i ψ x) / (2 * (molecule 19 10 (geo m)).mass i) + ∫ (x : Fin 19 → Space), (molecule 19 10 (geo m)).potential x * ψ x ^ 2 = …
    simp (disch := (intros; fun_prop)) only [molecule, coulomb, geo_pot, geo_rep, mul_one, add_mul, sub_mul, sum_mul, sum_sub_distrib,
      integral_add, integral_sub, integral_finsetSum, integral_const_mul, s4]
    --> ⊢ ∑ x, (∫ (x_1 : Config 19), gradSqOf x ψ x_1) / 2 + (((∑ x, ∑ i < x, ∫ (a : Fin 19 → Space), 1 / ‖a x - a i‖ * ψ a ^ 2) - ∑ i, ∫ (a : Fin 19 → Space), Vn m (a i) * ψ a ^ 2) + nuE m) = ((∑ x, (∫ (x_1 : Config 19), gradSqOf x ψ x_1) / 2 + …) - …) + nuE m
    ring
  have lin {n : ℕ} {V : ℕ → Config 19 → ℝ} (hV : ∀ k < n, Weight (V k)) :
      ∫ x, (∑ k ∈ range n, lc k * V k x) * ψ x ^ 2 = ∑ k ∈ range n, lc k * ∫ x, V k x * ψ x ^ 2 := by
    simp only [sum_mul, mul_assoc, ← integral_const_mul]
    --> ⊢ ∫ (x : Config 19), ∑ x_1 ∈ range n, lc x_1 * (V x_1 x * ψ x ^ 2) = ∑ x ∈ range n, ∫ (a : Config 19), lc x * (V x a * ψ a ^ 2)
    exact integral_finsetSum _ fun k hk => by have := hV k (mem_range.1 hk); /-> k : ℕ;  hk : k ∈ range n;  this : Weight (V k)  ⊢ Integrable (fun x => lc k * (V k x * ψ x ^ 2)) volume -/ fun_prop
  have en2 (i j : Fin 19) : ∫ x, Sk ‖x i - x j‖ * ψ x ^ 2 = (∫ x, 1 / ‖x i - x j‖ * ψ x ^ 2) -
      (∑ k ∈ range (3 + lK 0), lc k * ∫ x, exp (-la k * ‖x i - x j‖ ^ 2) * ψ x ^ 2) + udl 0 := by
    rw [← lin fun k hk => by simpa using weight_rel (slow_gauss (L.1 k hk).2.1.le 0).weight i j]
    --> ⊢ … = (… - ∫ (x : Config 19), (∑ k ∈ range (3 + lK 0), lc k * rexp (-la k * ‖x i - x j‖ ^ 2)) * ψ x ^ 2) + udl 0
    have k (W : Config 19 → ℝ) (hW : Weight W) : ∫ x, (1 / ‖x i - x j‖ - W x + udl 0) * ψ x ^ 2 = (∫ x, 1 / ‖x i - x j‖ * ψ x ^ 2) - (∫ x, W x * ψ x ^ 2) + udl 0 := by
      simp (disch := fun_prop) only [add_mul, sub_mul, integral_add, integral_sub, integral_const_mul, s4, mul_one]
    exact k _ (weight_rel (ker_gauss lc fun j hj => (L.1 j hj).2.1.le).w i j)
  have en3 (i : Fin 19) : ∫ x, (JT m (x i) - Vn m (x i)) * ψ x ^ 2 = (∑ k ∈ range (3 + lK 0), lc k * ∫ x, Jk m k (x i) * ψ x ^ 2) - ∫ x, Vn m (x i) * ψ x ^ 2 := by
    rw [← lin fun k hk => by have := Jk_trial P L hm hk; /-> k : ℕ;  hk : k < 3 + lK 0;  this : Trial (Jk m k)  ⊢ Weight fun x => Jk m k (x i) -/ fun_prop]
    --> ⊢ … = (∫ (x : Config 19), (∑ k ∈ range (3 + lK 0), lc k * Jk m k (x i)) * ψ x ^ 2) - …
    have e (y : Space) : ∑ k ∈ range (3 + lK 0), lc k * Jk m k y = JT m y := by
      simp only [Jk, JT, rsum, gsum, mul_sum, otc, ota, mul_assoc]; /-> ⊢ ∑ k ∈ range (3 + lK 0), ∑ i ∈ range 5, lc k * (lq m k i * (lkc (la k) (ls m k i) * rexp (-lka (la k) (ls m k i) * ‖y - nuc m i‖ ^ 2))) = ∑ e ∈ range 5, ∑ k ∈ range (3 + lK 0), lc k * (lq m k e * (lkc (la k) (ls m k e) * rexp (-lka (la k) (ls m k e) * ‖y - nuc m e‖ ^ 2))) -/ exact sum_comm
    simp (disch := fun_prop) only [e, sub_mul, integral_sub]
  have cnt : ∑ i : Fin 19, ∑ _j ∈ Iio i, udl 0 = 171 * udl 0 := by
    simp only [sum_const, Fin.card_Iio, ← sum_smul]
    --> ⊢ (∑ i, ↑i) • udl 0 = 171 * udl 0
    rw [show ∑ i : Fin 19, i.val = 171 by decide]; /-> ⊢ 171 • udl 0 = 171 * udl 0 -/ simp
  simp only [en2, sum_add_distrib, sum_sub_distrib, cnt, sum_comm (t := range (3 + lK 0)), ← mul_sum] at i2
  --> i2 : … ≤ 2 * (((∑ x, ∑ x_1 < x, ∫ (x_2 : Fin 19 → Space), 1 / ‖x_2 x - x_2 x_1‖ * ψ x_2 ^ 2) - ∑ x ∈ range (3 + lK 0), lc x * ∑ i, ∑ i_1 < i, ∫ (x_1 : Fin 19 → Space), rexp (-la x * ‖x_1 i - x_1 i_1‖ ^ 2) * ψ x_1 ^ 2) + 171 * udl 0)
  simp only [en3, sum_add_distrib, sum_sub_distrib, sum_comm (t := range (3 + lK 0)), ← mul_sum] at i1
  --> i1 : … ≤ … + ((∑ x ∈ range (3 + lK 0), lc x * ∑ i, ∫ (x_1 : Fin 19 → Space), Jk m x (x_1 i) * ψ x_1 ^ 2) - ∑ x, ∫ (x_1 : Fin 19 → Space), Vn m (x_1 x) * ψ x_1 ^ 2) + 19 * okap m + (lc 0 * ∑ i ∈ range (bn m), S.g1 (xk m 0 i) (phi m i) + lc 1 * ∑ i ∈ range (bn m), S.g1 (xk m 1 i) (phi m i) + lc 2 * ∑ i ∈ range (bn m), S.g1 (xk m 2 i) (phi m i))
  simp only [mul_sub, sum_sub_distrib] at i4
  --> i4 : (∑ x ∈ range (lK 0), lc (3 + x) * ∑ x_1, …) - ∑ x ∈ range (lK 0), lc (3 + x) * ((19 + lD m (3 + x)) / 2) ≤ …
  rw [en1, lower]
  simp only [sum_range_add _ 3 (lK 0), sum_range_succ _ 2, sum_range_succ _ 1, sum_range_one] at i1 i2 ⊢
  --> i1 : … ≤ … + (((((lc 0 * ∑ i, ∫ (x : Fin 19 → Space), Jk m 0 (x i) * ψ x ^ 2) + lc 1 * ∑ i, ∫ (x : Fin 19 → Space), Jk m 1 (x i) * ψ x ^ 2) + lc 2 * ∑ i, ∫ (x : Fin 19 → Space), Jk m 2 (x i) * ψ x ^ 2) + ∑ x ∈ range (lK 0), lc (3 + x) * ∑ i, ∫ (x_1 : Fin 19 → Space), Jk m (3 + x) (x_1 i) * ψ x_1 ^ 2) - …) + 19 * okap m + …
  --> ⊢ (long)
  linarith [i3 0 (by omega), i3 1 (by omega), i3 2 (by omega)]
end Eng
end
end

-- Module Main
def Main.Facts : Prop :=
  (((-(1.91089 : ℝ)) ≤ ((Numerics.«lE» (0 : ℕ)) - (Numerics.«tE» (1 : ℕ)))) ∧ (((Numerics.«tE» (0 : ℕ)) - (Numerics.«lE» (1 : ℕ))) < (1.95441 : ℝ))) ∧
  True
theorem Facts.Pipe (h : _root_.Facts) : Pipe.Facts := …  -- left out, as it's much like another proof
theorem Facts.Up (h : _root_.Facts) : Up.Facts :=
  ⟨h.2.2.2.2.2.2.2.2.2.1, h.2.2.2.2.2.2.2.2.2.2.1, h.2.2.2.2.2.2.2.2.2.2.2.1, trivial⟩
theorem Facts.Cov (h : _root_.Facts) : Cov.Facts := …  -- left out, as it's much like another proof
theorem Facts.Lng (h : _root_.Facts) : Lng.Facts :=
  ⟨h.2.2.2.2.2.2.2.2.2.2.2.2.2.2.2.1, h.2.2.2.2.2.2.2.2.2.2.2.2.2.2.2.2.1, h.2.2.2.2.2.2.2.2.2.2.2.2.2.2.2.2.2.1, h.2.2.2.2.2.2.2.2.2.2.2.2.2.2.2.2.2.2.1, h.2.2.2.2.2.2.2.2.2.2.2.2.2.2.2.2.2.2.2.1, trivial⟩
theorem Facts.Ext (h : _root_.Facts) : Ext.Facts := …  -- left out, as it's much like another proof
theorem Facts.One (h : _root_.Facts) : One.Facts := …  -- left out, as it's much like another proof
theorem Facts.Cert (h : _root_.Facts) : Cert.Facts := …  -- left out, as it's much like another proof
theorem Facts.Main (h : _root_.Facts) : Main.Facts := …  -- left out, as it's much like another proof
section
theorem main : Facts → Claim (-1.91089) ∧ ¬Claim (1.95441) := by
  intro h
  --> h : Facts
  have l (m : ℕ) (hm : m < 2) := (h.Cert.2.2.2.2.2.2.2.2.2.2.2.1 m hm).trans (Eng.lower_le h.Pipe h.Cov h.Lng h.One h.Cert hm h.Ext)
  --> l : ∀ m < 2, Numerics.lE m ≤ (molecule 19 10 (Eng.geo m)).groundEnergy
  have u (m : ℕ) (hm : m < 2) := Eng.le_upper h.Pipe h.Up hm
  --> u : ∀ m < 2, (molecule 19 10 (Eng.geo m)).groundEnergy ≤ Numerics.tE m
  obtain ⟨a, b⟩ := h.Main.1
  --> a : -1.91089 ≤ Numerics.lE 0 - Numerics.tE 1;  b : Numerics.tE 0 - Numerics.lE 1 < 1.95441
  rw [Claim, Claim, quantity, Eng.geo0, Eng.geo1, not_le]
  --> ⊢ -1.91089 ≤ (molecule 19 10 (Eng.geo 0)).groundEnergy - (molecule 19 10 (Eng.geo 1)).groundEnergy ∧ (molecule 19 10 (Eng.geo 0)).groundEnergy - (molecule 19 10 (Eng.geo 1)).groundEnergy < 1.95441
  constructor <;> linarith [l 0 (by omega), l 1 (by omega), u 0 (by omega), u 1 (by omega)]
end
```
